# The Lieb–Liniger gas: bounds proved in Lean

## Problem

I want a rigorous lower bound on the ground-state energy per particle of the Lieb–Liniger gas, which describes cold bosonic atoms in a narrow tube. The Hamiltonian is H = −Σᵢ ∂²/∂xᵢ² + 2γ Σ δ(xᵢ − xⱼ), summed over the pairs, with γ = 3, in units in which ħ²/2m and the density are 1. There are N bosons between hard walls that are N apart, in the limit of large N. At this coupling the gas is neither weakly interacting nor impenetrable. The known value, from my own numerical solution of Lieb and Liniger's equations, is 1.35209113859.

## Result

The exact value is 1.352091138587909281662484619908551135390617223243099291525748251819182563797234… The proved lower and upper bounds agree to 24906 decimal places. The bounds differ by 2.3e-24907 of the upper one. The known value quoted above is only approximate.

## The claim in Lean 4

```lean
import Mathlib

open MeasureTheory

/-- Lieb and Liniger's γ: each pair has the potential `2 * coupling` times a δ function. -/
noncomputable def coupling : ℝ := 3

/-- `ψ` is a normalised state of `N` bosons. -/
def IsState (N : ℕ) (ψ : (Fin N → ℝ) → ℝ) : Prop :=
  ContDiff ℝ (⊤ : ℕ∞) ψ ∧ HasCompactSupport ψ ∧
    (∀ i j : Fin N, ∀ x, ψ (x ∘ Equiv.swap i j) = ψ x) ∧ ∫ x, ψ x ^ 2 = 1

noncomputable def kinetic {N : ℕ} (ψ : (Fin N → ℝ) → ℝ) : ℝ :=
  ∫ x, ∑ i, fderiv ℝ ψ x (Pi.single i 1) ^ 2

/-- The mean of δ(x i - x j), for `i ≠ j`. The integrand doesn't depend on `x i`, which runs over an
interval of length 1. -/
noncomputable def contact {N : ℕ} (ψ : (Fin N → ℝ) → ℝ) (i j : Fin N) : ℝ :=
  ∫ x in {x : Fin N → ℝ | x i ∈ Set.Icc 0 1}, ψ (Function.update x i (x j)) ^ 2

noncomputable def energy {N : ℕ} (ψ : (Fin N → ℝ) → ℝ) : ℝ :=
  kinetic ψ + 2 * coupling * ∑ i, ∑ j ∈ Finset.Iio i, contact ψ i j

/-- At unit density and every large enough size, every state's energy per particle is at least
`bound`. -/
def Claim (bound : ℝ) : Prop :=
  ∀ᶠ n : ℕ in Filter.atTop, ∀ ψ, IsState n ψ →
    Function.support ψ ⊆ Set.Icc 0 (fun _ => n) → n * bound ≤ energy ψ
```

## Numerical facts

These assertions were checked in ball arithmetic. The proof assumes them, as the proposition `Facts` about exact real numbers, with their definitions in the namespace `Numerics`. A body of `...` stands for an array in the certificate.

```python
# Written by solver/run.sh. solver/README.md explains it. A comment "Hint" marks code about which the proof assumes nothing.
bits = 16384

# The kernel is 1 / (ka / kb + u^2). Stage s has sJ(s) terms, and stage nst + 1 is the final evaluation.
ka = 2
kb = 1
nst = 2
NP = 19553
NB = 8
NR = 520
NL = 3552
NG = 220
NU = 256
NX = 952
NRAW = 4982401
NQ = 23520
QLEN = 90
QEX = 129
E0 = 14816
DIGITS = 24908
def sJ(s: Nat) -> Nat:
    return ((3936 if s<1 else 14770) if s<2 else (21822 if s<3 else 43644))
def sC(s: Nat) -> Nat:
    return ((1 if s<1 else 8) if s<2 else (11 if s<3 else 22))
def sT(s: Nat) -> Nat:
    return ((1 if s<1 else 5) if s<2 else (5 if s<3 else 5))
def sL(s: Nat) -> Nat:
    return ((0 if s<1 else 18706) if s<2 else (43644 if s<3 else 65466))
def sM(s: Nat) -> Nat:
    return (3936 if s<1 else (3897 if s<2 else 3927))
def sB(s: Nat) -> Nat:
    return ((0 if s<1 else 7872) if s<2 else (15666 if s<3 else 23520))
def sE(s: Nat) -> Nat:
    return (15099 if s<1 else (76902 if s<2 else 164909))

def pw(p: Nat, x: Nat, e: Nat) -> Nat:
    return 1 if e == 0 else x if e == 1 else pw(p, x * x % p, e // 2) if e % 2 == 0 else pw(p, x * x % p, e // 2) * x % p
def pk(p: Nat, x: Nat, y: Nat) -> Nat:
    return x % p + y % p * 4294967296
def sc(p: Nat, x: Nat, w: Nat) -> Nat:
    return pk(p, x % 4294967296 * w, x // 4294967296 * w)
def ln(e: Nat, x: Nat) -> Nat:
    return x % 4294967296 if e == 0 else x // 4294967296
def d2(x: Nat, y: Nat) -> Nat:
    return x % 4294967296 * (y % 4294967296) + x // 4294967296 * (y // 4294967296)

# The primes.
def gaps(i: Nat) -> Nat: ...
def gens(i: Nat) -> Nat: ...
@table(NP + 1)
def prime(i: Nat) -> Nat:
    return (2147483649 if i == 0 else prime(i - 1)) - 4096 * gaps(i)
assert all(prime(i + 1) < prime(i) and kb < prime(i) and prime(i) < 2147483648 and all(prime(i) % (d + 2) != 0 for d in range(46340)) for i in range(NP))

# Five long numbers, in limbs of 24 bits: 1, t, w / 2^24, and the two claimed moments over 2^24.
def lit(k: Nat, l: Nat) -> Nat: ...
# Left out here: 2 repetitive lines, which define big.

assert all(lit(k, l) <= 50331648 for k in range(5) for l in range(512 * NB))
assert all(sum(real(lit(k, 512 * g + l)) * real(16777216) ** (511 - l) for l in range(512)) == big(NB * k + g) for k in range(5) for g in range(NB))

# Products t^et(r) (w / 2^24)^ew(r), in long arithmetic. Row r is the product of rows cl(r) and cr(r).
def cl(r: Nat) -> Nat: ...
def cr(r: Nat) -> Nat: ...
def et(r: Nat) -> Nat: ...
def ew(r: Nat) -> Nat: ...
def lost(r: Nat) -> Nat: ...
def row(j: Nat) -> Nat: ...
def carry(l: Nat, x: Nat, y: Nat, z: Nat) -> Nat:
    return (x // 281474976710656 * 16777216 if l == 0 else x % 16777216) + y // 16777216 % 16777216 + z // 281474976710656
# Hint: the limbs ch, one depth of the addition chain at a time.
@table(NR, NL)
def ch0(r: Nat, l: Nat) -> Nat:
    return lit(r, l) if r < 3 else 0
@table(NR, NL + 1)
def col1(r: Nat, l: Nat) -> Nat:
    u = cl(r); v = cr(r)
    return sum(ch0(u, i) * ch0(v, l - i) for i in range(l + 1)) if lost(r) == 2 and l < NL else 0
@table(NR, NL)
def ch1(r: Nat, l: Nat) -> Nat:
    return carry(l, col1(r, l - 1), col1(r, l), col1(r, l + 1)) if lost(r) == 2 else ch0(r, l)
# Left out here: 105 repetitive lines, which define col2, ch2, col3, ch3, col4, ch4, col5, ch5, col6, ch6, col7, ch7 and more.

@table(NR, NL)
def col(r: Nat, l: Nat) -> Nat:
    u = cl(r); v = cr(r)
    return sum(ch(u, i) * ch(v, l - i) for i in range(l + 1))
assert all(ch(r, l) <= 50331648 and (3 <= r or ch(r, l) == lit(r, l)) and (r < 3 or l + 1 == NL or ch(r, l) == carry(l, col(r, l - 1), col(r, l), col(r, l + 1))) for r in range(NR) for l in range(NL))
assert all((et(r) == r % 2 and ew(r) == r // 2) if r < 3 else (cl(r) < r and cr(r) < r and et(r) == et(cl(r)) + et(cr(r)) and ew(r) == ew(cl(r)) + ew(cr(r)) and lost(cl(r)) + 2 <= lost(r) and lost(cr(r)) + 2 <= lost(r) and lost(r) <= NL) for r in range(NR))
assert all(row(j) < NR and lost(row(j)) + 16 * NG <= NL and et(row(j)) == (j if j < 256 else 256 * (j - 256)) and ew(row(j)) == (0 if j < 256 else 1) for j in range(256 + NU))
assert 0 < ka and 0 < kb and 0 < nst and 2 <= sJ(nst) and sJ(nst) <= sJ(nst + 1) and NL < 512 * NB and NL < 100000 and 16 * sC(nst + 1) * (2 * sT(nst + 1) + 1) < 512 * NB and sJ(nst) + sJ(nst) <= sL(nst)
assert all(0 < sC(s + 1) and sC(s + 1) * (2 * sT(s + 1)) <= NG and sJ(s + 1) + sJ(s) <= sL(s + 1) and sL(s + 1) <= 256 * NU for s in range(nst + 1))

@table(256 + NU, 8 * NG)
def wd(j: Nat, l: Nat) -> Nat:
    return ch(row(j), 2 * l) * 16777216 + ch(row(j), 2 * l + 1)
def seg(m: Nat, r: Nat, j: Nat, a: Nat, n: Nat) -> Nat:
    return 0 if n == 0 else (seg(m, r, j, a, n - 1) * r + wd(j, a + (n - 1))) % m
# The remainder that is dropped when the integer for w t^n is divided by 2 n + 1.
@table(nst + 2, 256 * NU)
def rem(s: Nat, n: Nat) -> Nat:
    return sum(seg(2 * n + 1, 281474976710656 % (2 * n + 1), 256 + n // 256, 8 * sC(s) * k, 8 * sC(s)) * seg(2 * n + 1, 281474976710656 % (2 * n + 1), n % 256, 0, 8 * sC(s) * (2 * sT(s) - k)) for k in range(2 * sT(s))) % (2 * n + 1) if n < sL(s) else 0
def digits(p: Nat, k: Nat, n: Nat) -> Nat:
    return 0 if n == 0 else (digits(p, k, n - 1) * 16777216 + lit(k, n - 1)) % p
def goal(p: Nat, e: Nat) -> Nat:
    return digits(p, 3 + e, 16 * sC(nst + 1) * (2 * sT(nst + 1) + 1))

# Hint: the corrections to the trial functions, unpacked from a stream of bits in data.npz and in these literals.
def raw(i: Nat) -> Nat: ...
def dnb(i: Nat) -> Nat: ...
def dex(i: Nat) -> Nat: ...
# Left out here: 2 repetitive lines, which define extra.

def whole(x: Real, low: Nat, n: Nat) -> Nat:
    return low if n == 0 else whole(x, low if x < low + 2 ** (n - 1) else low + 2 ** (n - 1), n - 1)
@table(NX, 415)
def rest(j: Nat, l: Nat) -> Real:
    return extra(j) / real(4294967296) ** 414 if l == 0 else (rest(j, l - 1) - whole(rest(j, l - 1), 0, 32)) * 4294967296
@table(NRAW + 415 * NX + 4)
def stream(i: Nat) -> Nat:
    return raw(i) if i < NRAW else whole(rest((i - NRAW) // 415, (i - NRAW) % 415), 0, 32) if i < NRAW + 415 * NX else 0
def take(o: Nat, n: Nat) -> Nat:
    return 0 if n == 0 else (stream(o // 32) + stream(o // 32 + 1) * 4294967296) // 2 ** (o % 32) % 2 ** n
@table(NQ)
def qnb(i: Nat) -> Nat:
    return ((0 if i == 0 else qnb(i - 1)) + dnb(i)) % 4294967296
@table(NQ)
def qex(i: Nat) -> Nat:
    return ((0 if i == 0 else qex(i - 1)) + dex(i)) % 4294967296
@table(NQ)
def qlen(i: Nat) -> Nat:
    return (qnb(i) + 463) // 464
@table(NQ + 1)
def qpos(i: Nat) -> Nat:
    return 0 if i == 0 else qpos(i - 1) + qnb(i - 1) + 1
@table(NQ + 1)
def qoff(i: Nat) -> Nat:
    return 0 if i == 0 else qoff(i - 1) + 8 * qlen(i - 1)
@table(NQ)
def qsg(i: Nat) -> Nat:
    return take(qpos(i) + qnb(i), 1)
def owner(i: Nat, low: Nat, n: Nat) -> Nat:
    return low if n == 0 else owner(i, low if i < qoff(min(low + 2 ** (n - 1), NQ)) else low + 2 ** (n - 1), n - 1)
@table(qoff(NQ))
def qw(i: Nat) -> Nat:
    k = owner(i, 0, 20)
    o = 464 * ((i - qoff(k)) // 8) + 58 * (7 - i % 8)
    return take(qpos(k) + o, min(31, qnb(k) - o)) + take(qpos(k) + o + 31, min(27, qnb(k) - o - 31)) * 2147483648
assert all(qex(sB(s) + i) + 464 * qlen(sB(s) + i) <= sE(s) for s in range(nst + 1) for i in range(2 * sM(s)))

# Hint: freeing one large table makes the allocator keep its pages from one prime to the next.
def warm(n: Nat) -> Nat:
    @table(n)
    def t(i: Nat) -> Nat:
        return i
    return t(n - 1)
warmed = warm(4150000)

# The values named idle and the functions named ballast call this. They are never used: they only lead g++ to inline the reads of tables.
def sink(a0: Nat, a1: Nat, a2: Nat, a3: Nat, a4: Nat, a5: Nat, a6: Nat, a7: Nat, a8: Nat, a9: Nat, a10: Nat, a11: Nat, a12: Nat, a13: Nat, a14: Nat, a15: Nat, a16: Nat, a17: Nat, a18: Nat, a19: Nat, a20: Nat, a21: Nat, a22: Nat, a23: Nat, a24: Nat, a25: Nat, a26: Nat, a27: Nat, a28: Nat, a29: Nat, a30: Nat, a31: Nat) -> Nat:
    return a0 + a1 + a2 + a3 + a4 + a5 + a6 + a7 + a8 + a9 + a10 + a11 + a12 + a13 + a14 + a15 + a16 + a17 + a18 + a19 + a20 + a21 + a22 + a23 + a24 + a25 + a26 + a27 + a28 + a29 + a30 + a31
def ballast0()->Nat:
 no=0+0
 def inner()->Nat:x0=sink(sink(0,0,0,0,0,0,0,0,0,0,0,0,0,0,0,0,0,0,0,0,0,0,0,0,0,0,0,0,0,0,0,0),sink(0,0,0,0,0,0,0,0,0,0,0,0,0,0,0,0,0,0,0,0,0,0,0,0,0,0,0,0,0,0,0,0),sink(0,0,0,0,0,0,0,0,0,0,0,0,0,0,0,0,0,0,0,0,0,0,0,0,0,0,0,0,0,0,0,0),0,0,0,0,0,0,0,0,0,0,0,0,0,0,0,0,0,0,0,0,0,0,0,0,0,0,0,0,0)if no==1 else 0;x1=sink(sink(0,0,0,0,0,0,0,0,0,0,0,0,0,0,0,0,0,0,0,0,0,0,0,0,0,0,0,0,0,0,0,0),sink(0,0,0,0,0,0,0,0,0,0,0,0,0,0,0,0,0,0,0,0,0,0,0,0,0,0,0,0,0,0,0,0),sink(0,0,0,0,0,0,0,0,0,0,0,0,0,0,0,0,0,0,0,0,0,0,0,0,0,0,0,0,0,0,0,0),0,0,0,0,0,0,0,0,0,0,0,0,0,0,0,0,0,0,0,0,0,0,0,0,0,0,0,0,0)if no==1 else 0;x2=sink(sink(0,0,0,0,0,0,0,0,0,0,0,0,0,0,0,0,0,0,0,0,0,0,0,0,0,0,0,0,0,0,0,0),sink(0,0,0,0,0,0,0,0,0,0,0,0,0,0,0,0,0,0,0,0,0,0,0,0,0,0,0,0,0,0,0,0),sink(0,0,0,0,0,0,0,0,0,0,0,0,0,0,0,0,0,0,0,0,0,0,0,0,0,0,0,0,0,0,0,0),0,0,0,0,0,0,0,0,0,0,0,0,0,0,0,0,0,0,0,0,0,0,0,0,0,0,0,0,0)if no==1 else 0;x3=sink(sink(0,0,0,0,0,0,0,0,0,0,0,0,0,0,0,0,0,0,0,0,0,0,0,0,0,0,0,0,0,0,0,0),sink(0,0,0,0,0,0,0,0,0,0,0,0,0,0,0,0,0,0,0,0,0,0,0,0,0,0,0,0,0,0,0,0),sink(0,0,0,0,0,0,0,0,0,0,0,0,0,0,0,0,0,0,0,0,0,0,0,0,0,0,0,0,0,0,0,0),0,0,0,0,0,0,0,0,0,0,0,0,0,0,0,0,0,0,0,0,0,0,0,0,0,0,0,0,0)if no==1 else 0;x4=sink(sink(0,0,0,0,0,0,0,0,0,0,0,0,0,0,0,0,0,0,0,0,0,0,0,0,0,0,0,0,0,0,0,0),sink(0,0,0,0,0,0,0,0,0,0,0,0,0,0,0,0,0,0,0,0,0,0,0,0,0,0,0,0,0,0,0,0),sink(0,0,0,0,0,0,0,0,0,0,0,0,0,0,0,0,0,0,0,0,0,0,0,0,0,0,0,0,0,0,0,0),0,0,0,0,0,0,0,0,0,0,0,0,0,0,0,0,0,0,0,0,0,0,0,0,0,0,0,0,0)if no==1 else 0;x5=sink(sink(0,0,0,0,0,0,0,0,0,0,0,0,0,0,0,0,0,0,0,0,0,0,0,0,0,0,0,0,0,0,0,0),sink(0,0,0,0,0,0,0,0,0,0,0,0,0,0,0,0,0,0,0,0,0,0,0,0,0,0,0,0,0,0,0,0),sink(0,0,0,0,0,0,0,0,0,0,0,0,0,0,0,0,0,0,0,0,0,0,0,0,0,0,0,0,0,0,0,0),0,0,0,0,0,0,0,0,0,0,0,0,0,0,0,0,0,0,0,0,0,0,0,0,0,0,0,0,0)if no==1 else 0;x6=sink(sink(0,0,0,0,0,0,0,0,0,0,0,0,0,0,0,0,0,0,0,0,0,0,0,0,0,0,0,0,0,0,0,0),sink(0,0,0,0,0,0,0,0,0,0,0,0,0,0,0,0,0,0,0,0,0,0,0,0,0,0,0,0,0,0,0,0),sink(0,0,0,0,0,0,0,0,0,0,0,0,0,0,0,0,0,0,0,0,0,0,0,0,0,0,0,0,0,0,0,0),0,0,0,0,0,0,0,0,0,0,0,0,0,0,0,0,0,0,0,0,0,0,0,0,0,0,0,0,0)if no==1 else 0;x7=sink(sink(0,0,0,0,0,0,0,0,0,0,0,0,0,0,0,0,0,0,0,0,0,0,0,0,0,0,0,0,0,0,0,0),sink(0,0,0,0,0,0,0,0,0,0,0,0,0,0,0,0,0,0,0,0,0,0,0,0,0,0,0,0,0,0,0,0),sink(0,0,0,0,0,0,0,0,0,0,0,0,0,0,0,0,0,0,0,0,0,0,0,0,0,0,0,0,0,0,0,0),0,0,0,0,0,0,0,0,0,0,0,0,0,0,0,0,0,0,0,0,0,0,0,0,0,0,0,0,0)if no==1 else 0;return 0
 return inner()
# Left out here: 401 repetitive lines, which define ballast1, ballast2, ballast3, ballast4, ballast5, ballast6, ballast7, ballast8, ballast9, ballast10, ballast11, ballast12 and more.

def four(p: Nat, x0: Nat, x1: Nat, x2: Nat, x3: Nat) -> Real:
    return real(x0 % p) + 4294967296 * (real(x1 % p) + 4294967296 * (real(x2 % p) + 4294967296 * real(x3 % p)))

# Four exact integers modulo p: the errors of the two moments, and the squared norms of the residuals and of the coefficients.
# The result is -1 unless all the hints inside pass their tests.
def run(p: Nat, gen: Nat) -> Real:
 geni = pw(p, gen, p - 2); im = pw(p, gen, (p - 1) // 4)
 Zr = pw(p, gen, (p - 1) // 4096)
 @table(64)
 def Za(i: Nat) -> Nat: return pw(p, Zr, 64 * (i % 4 * 16 + i // 4 % 4 * 4 + i // 16 % 4))
 @table(176)
 def Zb(i: Nat) -> Nat: return pw(p, Zr, (i % 4 * 16 + i // 4 % 4 * 4 + i // 16 % 4)) * pw(p, gen, i // 64) % p
 def Zf0(i: Nat) -> Nat: return pw(p, Za(i * 1 % 64) * Zb(i * 1 // 64) % p, 1)
 @table(11264)
 def Z0(i: Nat) -> Nat: x=Zf0(i); return pk(p, x, x*x)
 def Zf1(i: Nat) -> Nat: return pw(p, Z0(4 * i) // 4294967296, 2) if 4 * i < 11264 else pw(p, Za(i * 4 % 64) * Zb(i * 4 // 64) % p, 4)
 @table(2816)
 def Z1(i: Nat) -> Nat: x=Zf1(i); return pk(p, x, x*x)
 … (the rest is unrolled code or a table)
@table(NP)
def result(i: Nat) -> Real:
    return run(prime(i), gens(i))

# Hint: the four integers in mixed radix, by Garner's algorithm.
def peel(x: Real, n: Nat) -> Nat:
    return whole(x, 0, 32) if n == 0 else peel((x - whole(x, 0, 32)) * 4294967296, n - 1)
def radix(p: Nat, n: Nat) -> Nat:
    return 1 if n == 0 else radix(p, n - 1) * prime(n - 1) % p
@table(NP, 5)
def start(i: Nat, j: Nat) -> Nat:
    return peel(result(i) / real(4294967296) ** 3, 3 - j) if j < 4 else pw(prime(i), radix(prime(i), i), prime(i) - 2)
NC = NP // 32 + 1
@table(NP, 4, NC + 1)
def garner(i: Nat, j: Nat, c: Nat) -> Nat:
    p = prime(i)
    a = 32 * (NC - 1 - c)
    return (start(i, j) + p - garner(i, j, c - 1)) * start(i, 4) % p if 0 < c and c == NC else 0 if i <= a else (((((((((((((((((((((((((((((((((((((((((((((((((((((((((((((((((0 if c == 0 else garner(i, j, c - 1)) * prime(min(a + 31, NP)) + (garner(a + 31, j, NC) if a + 31 < i else 0)) % p) * prime(min(a + 30, NP)) + (garner(a + 30, j, NC) if a + 30 < i else 0)) % p) * prime(min(a + 29, NP)) + (garner(a + 29, j, NC) if a + 29 < i else 0)) % p) * prime(min(a + 28, NP)) + (garner(a + 28, j, NC) if a + 28 < i else 0)) % p) * prime(min(a + 27, NP)) + (garner(a + 27, j, NC) if a + 27 < i else 0)) % p) * prime(min(a + 26, NP)) + (garner(a + 26, j, NC) if a + 26 < i else 0)) % p) * prime(min(a + 25, NP)) + (garner(a + 25, j, NC) if a + 25 < i else 0)) % p) * prime(min(a + 24, NP)) + (garner(a + 24, j, NC) if a + 24 < i else 0)) % p) * prime(min(a + 23, NP)) + (garner(a + 23, j, NC) if a + 23 < i else 0)) % p) * prime(min(a + 22, NP)) + (garner(a + 22, j, NC) if a + 22 < i else 0)) % p) * prime(min(a + 21, NP)) + (garner(a + 21, j, NC) if a + 21 < i else 0)) % p) * prime(min(a + 20, NP)) + (garner(a + 20, j, NC) if a + 20 < i else 0)) % p) * prime(min(a + 19, NP)) + (garner(a + 19, j, NC) if a + 19 < i else 0)) % p) * prime(min(a + 18, NP)) + (garner(a + 18, j, NC) if a + 18 < i else 0)) % p) * prime(min(a + 17, NP)) + (garner(a + 17, j, NC) if a + 17 < i else 0)) % p) * prime(min(a + 16, NP)) + (garner(a + 16, j, NC) if a + 16 < i else 0)) % p) * prime(min(a + 15, NP)) + (garner(a + 15, j, NC) if a + 15 < i else 0)) % p) * prime(min(a + 14, NP)) + (garner(a + 14, j, NC) if a + 14 < i else 0)) % p) * prime(min(a + 13, NP)) + (garner(a + 13, j, NC) if a + 13 < i else 0)) % p) * prime(min(a + 12, NP)) + (garner(a + 12, j, NC) if a + 12 < i else 0)) % p) * prime(min(a + 11, NP)) + (garner(a + 11, j, NC) if a + 11 < i else 0)) % p) * prime(min(a + 10, NP)) + (garner(a + 10, j, NC) if a + 10 < i else 0)) % p) * prime(min(a + 9, NP)) + (garner(a + 9, j, NC) if a + 9 < i else 0)) % p) * prime(min(a + 8, NP)) + (garner(a + 8, j, NC) if a + 8 < i else 0)) % p) * prime(min(a + 7, NP)) + (garner(a + 7, j, NC) if a + 7 < i else 0)) % p) * prime(min(a + 6, NP)) + (garner(a + 6, j, NC) if a + 6 < i else 0)) % p) * prime(min(a + 5, NP)) + (garner(a + 5, j, NC) if a + 5 < i else 0)) % p) * prime(min(a + 4, NP)) + (garner(a + 4, j, NC) if a + 4 < i else 0)) % p) * prime(min(a + 3, NP)) + (garner(a + 3, j, NC) if a + 3 < i else 0)) % p) * prime(min(a + 2, NP)) + (garner(a + 2, j, NC) if a + 2 < i else 0)) % p) * prime(min(a + 1, NP)) + (garner(a + 1, j, NC) if a + 1 < i else 0)) % p) * prime(min(a + 0, NP)) + (garner(a + 0, j, NC) if a + 0 < i else 0)) % p)
@table(NP, 4)
def digit(i: Nat, j: Nat) -> Nat:
    return garner(i, j, NC)
def sign(j: Nat) -> Nat:
    return min(digit(NP - 1, j), 1)
def used(j: Nat, n: Nat) -> Nat:
    return 0 if n == 0 else used(j, n - 1) if digit(n - 1, j) == sign(j) * (prime(n - 1) - 1) else n
@table(4)
def nd(j: Nat) -> Nat:
    return used(j, NP)

# Each integer agrees, modulo every prime, with one that has only nd(j) digits.
def mixed(p: Nat, j: Nat, i: Nat, n: Nat) -> Nat:
    return (0 if sign(j) == 0 else p - 1) if n == 0 else (mixed(p, j, i + 1, n - 1) * prime(i) + digit(i, j)) % p
assert all(digit(i, j) < prime(i) for j in range(4) for i in range(nd(j)))
assert all(result(i) == four(prime(i), mixed(prime(i), 0, 0, nd(0)), mixed(prime(i), 1, 0, nd(1)), mixed(prime(i), 2, 0, nd(2)), mixed(prime(i), 3, 0, nd(3))) for i in range(NP))

# The error bounds.
xx = real(ka) / kb
wb = 2 * sqrt(xx) / pi
@table(sJ(nst + 1) + 1, 2)
def mv(n: Nat, k: Nat) -> Real:
    return 1 if n == 0 else mv(n - 1, 0) + (xx + k) * mv(n - 1, 1)
rate = max(3, (2 + xx + sqrt(xx * xx + 4 * xx)) / 2)
def eta(J: Nat) -> Real:
    return 4 * (real(J) + 1) ** 2 / (xx * mv(J, 0))
def amp1(J: Nat) -> Real:
    return 4 * (real(J) + 1) ** 4 * rate ** (J + 1) / mv(J, 0)
def amp2(J: Nat) -> Real:
    return (2 + max(4, xx)) ** J / mv(J, 0)
def se(s: Nat) -> Nat:
    return 384 * sC(s) * (2 * sT(s) + 1) - 24
def eps(s: Nat) -> Real:
    return (64 * real(sT(s)) + 5) * real(2) ** (384 * sC(s)) / real(2) ** se(s)
def sqr(s: Nat) -> Real:
    return real(2) ** se(s) * (real(kb) ** sJ(s) * mv(sJ(s), 0))
def den(s: Nat) -> Real:
    return real(2) ** E0 if s == 0 else den(s - 1) * sqr(s)
def crude(s: Nat) -> Real:
    return (0 if s == 0 else sqr(s) * (wb * (amp1(sJ(s)) * (sJ(s - 1) * crude(s - 1))) + sJ(s) * (amp2(sJ(s)) * (eps(s) * (sJ(s - 1) * crude(s - 1)))))) + real(2) ** sE(s)
def size(n: Nat) -> Real:
    return prod(real(prime(i)) for i in range(n))
cb = sqrt(size(nd(3))) / den(nst)
nb = sJ(nst) * cb
room = 1 - 2 * arctan(2 / sqrt(xx)) / pi
mass = 8 * wb / room
def vb(s: Nat) -> Real:
    return wb * (amp1(sJ(s)) * nb) + sJ(s) * (amp2(sJ(s)) * (eps(s) * nb))
def ub(s: Nat) -> Real:
    return eta(sJ(s)) * mass + sJ(s) * (amp1(sJ(s)) * (eps(s) * nb))
rb = vb(nst) + cb + 1
fb = sJ(nst) * ((wb + eps(nst + 1)) * cb)
denr = (den(nst) * sqr(nst)) ** 2 * real(2) ** se(nst + 1)
denl = den(nst) ** 2 * sqr(nst + 1) * real(2) ** se(nst + 1)
# The product of the primes is large enough to determine the four integers.
assert size(nd(3)) + 2 * (sJ(nst) * (crude(nst) * crude(nst))) < size(NP)
assert size(nd(2)) + denr * (2 * (sJ(nst) * (rb * (sJ(nst) * ((wb + eps(nst + 1)) * rb))))) < size(NP)
assert all(size(nd(e)) + denl * (2 * fb + sJ(nst) * (fb * cb) + sJ(nst + 1) * (fb * vb(nst + 1)) + 16777220) < size(NP) for e in range(2))
rn = show(size(nd(2)) / denr) + 2 * show(eps(nst + 1) * (sJ(nst) * rb) ** 2)
assert sJ(nst) * (amp1(sJ(nst)) * (eps(nst) * nb)) <= 1 and 2 * (wb * eta(sJ(nst))) <= room and rn <= wb
residual = 2 * rn + 4 * show(wb * ub(nst) ** 2)
rounding = show(eps(nst + 1) * nb * (2 + nb + sJ(nst + 1) * vb(nst + 1))) + show(ub(nst + 1) * mass) + 4 / real(2) ** se(nst + 1)
assert all(show(size(nd(e)) / denl) + rounding + residual / room < 1 / real(10) ** DIGITS for e in range(2))
```

The certificate's arrays, by value or by size: row: 512; et: 520; ew: 520; cl: 520; cr: 520; lost: 520; gaps: 19554; gens: 19554; lit: 5 × 4096; dnb: 23520; dex: 23520; raw: 4982401.

The calls to `show` printed:

```text
[6.663552770011328518289878e-25362 +/- 4.87e-25387]
[3.647578799148785926965230e-24915 +/- 6.40e-24941]
[3.701131964812321265107379e-24942 +/- 2.66e-24967]
[1.361503579168240075047547e-24950 +/- 2.64e-24975]
[2.527895661137061092912549e-25383 +/- 4.13e-25408]
[1.714679420211228540932528e-24922 +/- 4.67e-24947]
[1.714679420211228540932528e-24922 +/- 4.67e-24947]
```

## Proof

Comments that start with `-->` or `/->` are Lean's own output: what is new in the first goal and its hypotheses before the next tactic, apart from very long entries. In them, … is a subterm that hasn't changed since that goal or hypothesis was last shown.

```lean
noncomputable section
namespace LL
open Real Finset Filter Topology MeasureTheory
open scoped ContDiff

abbrev Vec (N : ℕ) := Fin N → ℝ

/-- Partial derivative. -/
def pd {N : ℕ} (a : Fin N) (F : Vec N → ℝ) (x : Vec N) : ℝ := fderiv ℝ F x (Pi.single a 1)

/-- Take the first particle once round a ring of length `L`. -/
def cyc {n : ℕ} (L : ℝ) (x : Vec (n+2)) : Vec (n+2) :=
  fun a => x (a+1) + if a = Fin.last _ then L else 0

def gap {n : ℕ} (L : ℝ) (x : Vec (n+2)) (a : Fin (n+2)) : ℝ := cyc L x a - x a

/-- Ordered configurations on the ring. -/
def Alc (n : ℕ) (L : ℝ) : Set (Vec (n+2)) := {x | ∀ a, 0 ≤ gap L x a}

/-- A translation invariant eigenfunction on the ring. -/
structure Sol {n : ℕ} (c L E : ℝ) (F : Vec (n+2) → ℝ) : Prop where
  smooth : ContDiff ℝ ∞ F
  pde : ∀ x, ∑ a, pd a (pd a F) x = -E * F x
  robin : ∀ x a, gap L x a = 0 → pd (a+1) F x - pd a F x = c * F x
  cyc : ∀ x, F (cyc L x) = F x
  transl : ∀ x (t : ℝ), F (x + fun _ => t) = F x

/-- The Bethe equations of the ground state. -/
def Bethe {N : ℕ} (c L : ℝ) (k : Vec N) : Prop :=
  ∀ j, L * k j + ∑ l, 2 * arctan ((k j - k l) / c) = π * (2 * (j : ℕ) + 1 - N)

lemma hasDerivAt_line {N : ℕ} {F : Vec N → ℝ} (hF : Differentiable ℝ F) (x v : Vec N) (t : ℝ) :
    HasDerivAt (fun t : ℝ => F (x + t • v)) (fderiv ℝ F (x + t • v) v) t := by
  have h : HasDerivAt (fun t : ℝ => x + t • v) v t := by
    simpa using ((hasDerivAt_id t).smul_const v).const_add x
  exact (hF _).hasFDerivAt.comp_hasDerivAt t h

lemma hasDerivAt_pd {N : ℕ} {F : Vec N → ℝ} (hF : Differentiable ℝ F) (x : Vec N) (a : Fin N) :
    HasDerivAt (fun t : ℝ => F (x + t • Pi.single a 1)) (pd a F x) 0 := by
  simpa [pd] using hasDerivAt_line hF x (Pi.single a 1) 0

lemma pd_eq {N : ℕ} {F : Vec N → ℝ} (hF : Differentiable ℝ F) {x : Vec N} {a : Fin N} {d : ℝ}
    (h : HasDerivAt (fun t : ℝ => F (x + t • Pi.single a 1)) d 0) : pd a F x = d :=
  (hasDerivAt_pd hF x a).unique h

lemma contDiff_pd {N : ℕ} {F : Vec N → ℝ} (hF : ContDiff ℝ ∞ F) (a : Fin N) :
    ContDiff ℝ ∞ (pd a F) :=
  (hF.fderiv_right (by simp)).clm_apply contDiff_const

lemma sdiff {N : ℕ} {F : Vec N → ℝ} (hF : ContDiff ℝ ∞ F) : Differentiable ℝ F :=
  hF.differentiable (by simp)

lemma fderiv_eq_sum {N : ℕ} (F : Vec N → ℝ) (x v : Vec N) :
    fderiv ℝ F x v = ∑ a, v a * pd a F x := by
  have : v = ∑ a, v a • (Pi.single a 1 : Vec N) := by
    ext b; /-> b : Fin N  ⊢ v b = (∑ a, v a • Pi.single a 1) b -/ simp [Pi.single_apply]
  conv_lhs => rw [this]
  --> ⊢ (fderiv ℝ F x) (∑ a, v a • Pi.single a 1) = ∑ a, v a * pd a F x
  simp [pd]

variable {n : ℕ} {L : ℝ}

lemma gap_castSucc (x : Vec (n+2)) (a : Fin (n+1)) :
    gap L x a.castSucc = x a.succ - x a.castSucc := by
  simp [gap, cyc]

lemma gap_last (x : Vec (n+2)) : gap L x (Fin.last _) = x 0 + L - x (Fin.last _) := by
  simp [gap, cyc]

lemma gap_transl (x : Vec (n+2)) (t : ℝ) (a) : gap L (x + fun _ => t) a = gap L x a := by
  simp only [gap, cyc, Pi.add_apply]; /-> ⊢ (x (a + 1) + t + if a = Fin.last (n + 1) then L else 0) - (x a + t) = (x (a + 1) + if a = Fin.last (n + 1) then L else 0) - x a -/ ring

@[fun_prop]
lemma continuous_gap (a : Fin (n+2)) : Continuous fun x : Vec (n+2) => gap L x a := by
  unfold gap cyc; /-> ⊢ Continuous fun x => (x (a + 1) + if a = Fin.last (n + 1) then L else 0) - x a -/ fun_prop

lemma mem_Alc {x : Vec (n+2)} : x ∈ Alc n L ↔ Monotone x ∧ x (Fin.last _) ≤ x 0 + L := by
  simp only [Alc, Set.mem_ofPred_eq]
  --> ⊢ (∀ (a : Fin (n + 2)), 0 ≤ gap L x a) ↔ Monotone x ∧ x (Fin.last (n + 1)) ≤ x 0 + L
  rw [Fin.forall_fin_succ', Fin.monotone_iff_le_succ]
  --> ⊢ (∀ (i : Fin (n + 1)), 0 ≤ gap L x i.castSucc) ∧ 0 ≤ gap L x (Fin.last (n + 1)) ↔ (∀ (i : Fin (n + 1)), x i.castSucc ≤ x i.succ) ∧ x (Fin.last (n + 1)) ≤ x 0 + L
  simp [gap_castSucc, gap_last]

lemma isClosed_Alc : IsClosed (Alc n L) := by
  unfold Alc; rw [Set.ofPred_forall]
  --> ⊢ IsClosed (⋂ i, {x | 0 ≤ gap L x i})
  exact isClosed_iInter fun a => isClosed_le continuous_const (continuous_gap a)

lemma isCompact_Alc (a b : ℝ) : IsCompact (Alc n L ∩ {x | x 0 ∈ Set.Icc a b}) := by
  refine (isCompact_Icc (a := fun _ => a) (b := fun _ => b + L)).of_isClosed_subset
    (isClosed_Alc.inter (isClosed_Icc.preimage (continuous_apply 0))) ?_
  --> ⊢ Alc n L ∩ {x | x 0 ∈ Set.Icc a b} ⊆ Set.Icc (fun x => a) fun x => b + L
  rintro x ⟨h, h1, h2⟩
  --> x : Fin (n + 2) → ℝ;  h : x ∈ Alc n L;  h1 : a ≤ x 0;  h2 : x 0 ≤ b
  --> ⊢ x ∈ Set.Icc (fun x => a) fun x => b + L
  obtain ⟨hm, hl⟩ := mem_Alc.1 h
  --> hm : Monotone x;  hl : x (Fin.last (n + 1)) ≤ x 0 + L
  exact ⟨fun i => h1.trans (hm (Fin.zero_le i)), fun i => by
    --> i : Fin (n + 2)  ⊢ x i ≤ (fun x => b + L) i
    have := hm (Fin.le_last i); dsimp only; /-> this : x i ≤ x (Fin.last (n + 1))  ⊢ x i ≤ b + L -/ linarith⟩

end LL
end

noncomputable section
namespace LL
open Real Finset Filter Topology MeasureTheory

/-! ## The Bethe roots -/

variable {N : ℕ} {c L : ℝ}

lemma arctan_sub_le {a b : ℝ} (h : a ≤ b) : arctan b - arctan a ≤ b - a := by
  have := image_sub_le_mul_sub_of_deriv_le differentiable_arctan (C := 1) (fun x => by
    --> x : ℝ  ⊢ deriv arctan x ≤ 1
    rw [Real.deriv_arctan]; dsimp only; rw [div_le_one (by positivity)]; nlinarith) h
  --> this : arctan b - arctan a ≤ 1 * (b - a)
  linarith

lemma arctan_step {a b a' b' d : ℝ} (h1 : a - a' ≤ d) (h2 : b - b' ≤ d) :
    (a - arctan (a - b)) - (a' - arctan (a' - b')) ≤ d := by
  rcases le_total (a - b) (a' - b') with h | h
  --> h : a - b ≤ a' - b'
  · have := arctan_sub_le h; /-> this : arctan (a' - b') - arctan (a - b) ≤ a' - b' - (a - b) -/ linarith
  --> h : a' - b' ≤ a - b
  · have := arctan_strictMono.monotone h; /-> this : arctan (a' - b') ≤ arctan (a - b) -/ linarith

lemma bethe_exists1 (N : ℕ) (hL : 0 < L) : ∃ u : Vec N, Bethe 1 L u := by
  let T : Vec N → Vec N := fun u j =>
    (∑ l, 2 * (u j - arctan (u j - u l)) + π * (2 * (j : ℕ) + 1 - N)) / (L + 2 * N)
  have hp : 0 < L + 2 * N := by positivity
  have key : ∀ u v j, T u j - T v j ≤ 2 * N / (L + 2 * N) * dist u v := by
    intro u v j
    --> u v : Vec N;  j : Fin N
    have h : ∀ i, u i - v i ≤ dist u v := fun i => (le_abs_self _).trans (dist_le_pi_dist u v i)
    simp only [T]
    --> ⊢ (∑ l, 2 * (u j - arctan (u j - u l)) + π * (2 * ↑↑j + 1 - ↑N)) / (L + 2 * ↑N) - (∑ l, 2 * (v j - arctan (v j - v l)) + π * (2 * ↑↑j + 1 - ↑N)) / (L + 2 * ↑N) ≤ 2 * ↑N / (L + 2 * ↑N) * dist u v
    rw [← sub_div, div_mul_eq_mul_div, add_sub_add_right_eq_sub, ← sum_sub_distrib]
    --> ⊢ (∑ x, (2 * (u j - arctan (u j - u x)) - 2 * (v j - arctan (v j - v x)))) / (L + 2 * ↑N) ≤ 2 * ↑N * dist u v / (L + 2 * ↑N)
    gcongr
    --> ⊢ ∑ x, (2 * (u j - arctan (u j - u x)) - 2 * (v j - arctan (v j - v x))) ≤ 2 * ↑N * dist u v
    calc _ ≤ ∑ _l : Fin N, 2 * dist u v :=
          sum_le_sum fun l _ => by have := arctan_step (h j) (h l); /-> l : Fin N;  x✝ : l ∈ univ;  this : u j - arctan (u j - u l) - (v j - arctan (v j - v l)) ≤ dist u v  ⊢ 2 * (u j - arctan (u j - u l)) - 2 * (v j - arctan (v j - v l)) ≤ 2 * dist u v -/ linarith
      _ = _ := by simp; /-> ⊢ ↑N * (2 * dist u v) = 2 * ↑N * dist u v -/ ring
  have hT : ContractingWith (Real.toNNReal (2 * N / (L + 2 * N))) T := by
    refine ⟨by rw [Real.toNNReal_lt_one, div_lt_one hp]; /-> ⊢ 2 * ↑N < L + 2 * ↑N -/ linarith,
      LipschitzWith.of_dist_le' fun u v => ?_⟩
    --> u v : Vec N  ⊢ dist (T u) (T v) ≤ 2 * ↑N / (L + 2 * ↑N) * dist u v
    rw [dist_pi_le_iff (by positivity)]
    --> ⊢ ∀ (b : Fin N), dist (T u b) (T v b) ≤ 2 * ↑N / (L + 2 * ↑N) * dist u v
    intro j
    --> j : Fin N  ⊢ dist (T u j) (T v j) ≤ 2 * ↑N / (L + 2 * ↑N) * dist u v
    rw [Real.dist_eq, abs_sub_le_iff]
    --> ⊢ T u j - T v j ≤ 2 * ↑N / (L + 2 * ↑N) * dist u v ∧ T v j - T u j ≤ 2 * ↑N / (L + 2 * ↑N) * dist u v
    exact ⟨key u v j, dist_comm u v ▸ key v u j⟩
  obtain ⟨u, hu⟩ : ∃ u, T u = u := ⟨_, hT.fixedPoint_isFixedPt⟩
  refine ⟨u, fun j => ?_⟩
  --> j : Fin N  ⊢ L * u j + ∑ l, 2 * arctan ((u j - u l) / 1) = π * (2 * ↑↑j + 1 - ↑N)
  have := congrFun hu j
  --> this : T u j = u j
  simp only [T, div_eq_iff hp.ne', mul_sub (2:ℝ), sum_sub_distrib, sum_const, card_univ,
    Fintype.card_fin, nsmul_eq_mul] at this
  --> this : ↑N * (2 * u j) - ∑ x, 2 * arctan (u j - u x) + π * (2 * ↑↑j + 1 - ↑N) = u j * (L + 2 * ↑N)
  simp only [div_one]
  --> ⊢ L * u j + ∑ x, 2 * arctan (u j - u x) = π * (2 * ↑↑j + 1 - ↑N)
  linarith

lemma bethe_cmp {M : ℝ} {u v : Vec N} (hu : Bethe c L u) (hv : Bethe c M v) (hc : 0 < c)
    (i : Fin N) : ∃ j, u i - v i ≤ u j - v j ∧ L * u j ≤ M * v j := by
  obtain ⟨j, -, hj⟩ := exists_max_image univ (fun j => u j - v j) ⟨i, mem_univ _⟩
  --> j : Fin N;  hj : ∀ x' ∈ univ, u x' - v x' ≤ u j - v j
  refine ⟨j, hj i (mem_univ _), ?_⟩
  --> ⊢ L * u j ≤ M * v j
  have : ∑ l, 2 * arctan ((v j - v l) / c) ≤ ∑ l, 2 * arctan ((u j - u l) / c) := by
    refine sum_le_sum fun l _ => mul_le_mul_of_nonneg_left (arctan_strictMono.monotone
      (div_le_div_of_nonneg_right ?_ hc.le)) (by norm_num)
    --> l : Fin N;  x✝ : l ∈ univ  ⊢ v j - v l ≤ u j - u l
    have := hj l (mem_univ _); /-> this : u l - v l ≤ u j - v j -/ linarith
  linarith [hu j, hv j]

lemma bethe_family (N : ℕ) (hL : 0 < L) :
    ∃ k : ℝ → Vec N, ∀ c, 0 < c → ContinuousAt k c ∧ Bethe c L (k c) := by
  choose! u hu using fun t (ht : 0 < t) => bethe_exists1 N ht
  --> u : ℝ → Vec N;  hu : ∀ (t : ℝ), 0 < t → Bethe 1 t (u t)
  have hcont : ∀ t, 0 < t → ContinuousAt u t := by
    intro t ht
    --> t : ℝ;  ht : 0 < t
    rw [continuousAt_pi]; intro i
    --> i : Fin N  ⊢ ContinuousAt (fun y => u y i) t
    rw [ContinuousAt, tendsto_iff_norm_sub_tendsto_zero]
    --> ⊢ Tendsto (fun e => ‖u e i - u t i‖) (𝓝 t) (𝓝 0)
    have h0 : ContinuousAt (fun s => |s - t| * ‖u t‖ / s) t := by fun_prop (disch := exact ht.ne')
    refine squeeze_zero' (Eventually.of_forall fun _ => norm_nonneg _) ?_ (by simpa using h0.tendsto)
    --> ⊢ ∀ᶠ (t_1 : ℝ) in 𝓝 t, ‖u t_1 i - u t i‖ ≤ |t_1 - t| * ‖u t‖ / t_1
    filter_upwards [lt_mem_nhds ht] with s hs
    --> s : ℝ;  hs : 0 < s  ⊢ ‖u s i - u t i‖ ≤ |s - t| * ‖u t‖ / s
    have hb : ∀ j, |(s - t) * u t j| ≤ |s - t| * ‖u t‖ := fun j => by
      --> j : Fin N  ⊢ |(s - t) * u t j| ≤ |s - t| * ‖u t‖
      rw [abs_mul]; gcongr; /-> ⊢ |u t j| ≤ ‖u t‖ -/ exact norm_le_pi_norm (u t) j
    rw [Real.norm_eq_abs, abs_sub_le_iff, le_div_iff₀ hs, le_div_iff₀ hs]
    --> ⊢ (u s i - u t i) * s ≤ |s - t| * ‖u t‖ ∧ (u t i - u s i) * s ≤ |s - t| * ‖u t‖
    constructor
    --> ⊢ (u s i - u t i) * s ≤ |s - t| * ‖u t‖
    · obtain ⟨j, h1, h2⟩ := bethe_cmp (hu s hs) (hu t ht) one_pos i
      --> j : Fin N;  h1 : u s i - u t i ≤ u s j - u t j;  h2 : s * u s j ≤ t * u t j
      nlinarith [(abs_le.1 (hb j)).1]
    --> ⊢ (u t i - u s i) * s ≤ |s - t| * ‖u t‖
    · obtain ⟨j, h1, h2⟩ := bethe_cmp (hu t ht) (hu s hs) one_pos i
      --> j : Fin N;  h1 : u t i - u s i ≤ u t j - u s j;  h2 : t * u t j ≤ s * u s j
      nlinarith [(abs_le.1 (hb j)).2]
  refine ⟨fun c => c • u (c * L), fun c hc => ⟨?_, fun j => ?_⟩⟩
  --> c : ℝ;  hc : 0 < c  ⊢ ContinuousAt (fun c => c • u (c * L)) c
  · exact continuousAt_id.smul (ContinuousAt.comp (f := fun c => c * L) (hcont _ (mul_pos hc hL)) (by fun_prop))
  --> c : ℝ;  hc : 0 < c;  j : Fin N
  --> ⊢ L * (fun c => c • u (c * L)) c j + ∑ l, 2 * arctan (((fun c => c • u (c * L)) c j - (fun c => c • u (c * L)) c l) / c) = π * (2 * ↑↑j + 1 - ↑N)
  · rw [← hu _ (mul_pos hc hL) j]
    --> ⊢ … = c * L * u (c * L) j + ∑ l, 2 * arctan ((u (c * L) j - u (c * L) l) / 1)
    simp only [Pi.smul_apply, smul_eq_mul, ← mul_sub, mul_div_cancel_left₀ _ hc.ne', div_one]
    --> ⊢ L * (c * u (c * L) j) + ∑ x, 2 * arctan (u (c * L) j - u (c * L) x) = c * L * u (c * L) j + ∑ x, 2 * arctan (u (c * L) j - u (c * L) x)
    ring

lemma Bethe.mono {k : Vec N} (h : Bethe c L k) (hc : 0 < c) (hL : 0 < L) : StrictMono k := by
  intro i j hij
  --> i j : Fin N;  hij : i < j  ⊢ k i < k j
  by_contra! hk
  --> hk : k j ≤ k i  ⊢ False
  have : ∑ l, 2 * arctan ((k j - k l) / c) ≤ ∑ l, 2 * arctan ((k i - k l) / c) := by
    gcongr
  have h2 : ((i : ℕ) : ℝ) < (j : ℕ) := by exact_mod_cast hij
  nlinarith [h i, h j, pi_pos]

lemma Bethe.symm {k : Vec N} (h : Bethe c L k) (hc : 0 < c) (hL : 0 < L) (i : Fin N) :
    k i = -k i.rev := by
  have h' : Bethe c L fun i => -k i.rev := by
    intro j
    --> j : Fin N
    --> ⊢ L * (fun i => -k i.rev) j + ∑ l, 2 * arctan (((fun i => -k i.rev) j - (fun i => -k i.rev) l) / c) = π * (2 * ↑↑j + 1 - ↑N)
    have h1 := h j.rev
    --> h1 : L * k j.rev + ∑ l, 2 * arctan ((k j.rev - k l) / c) = π * (2 * ↑↑j.rev + 1 - ↑N)
    rw [← Equiv.sum_comp Fin.revPerm] at h1
    --> h1 : L * k j.rev + ∑ i, 2 * arctan ((k j.rev - k (Fin.revPerm i)) / c) = π * (2 * ↑↑j.rev + 1 - ↑N)
    have h2 : ((j.rev : ℕ) : ℝ) = N - ((j : ℕ) + 1) := by
      rw [Fin.val_rev, Nat.cast_sub j.2]; /-> ⊢ ↑N - ↑(↑j).succ = ↑N - (↑↑j + 1) -/ simp
    have h3 : ∀ l : Fin N, (-k j.rev - -k l.rev) / c = -((k j.rev - k l.rev) / c) := fun l => by ring
    simp only [h3, arctan_neg, mul_neg, sum_neg_distrib]
    --> ⊢ -(L * k j.rev) + -∑ x, 2 * arctan ((k j.rev - k x.rev) / c) = π * (2 * ↑↑j + 1 - ↑N)
    simp only [Fin.revPerm_apply, h2] at h1
    --> h1 : L * k j.rev + ∑ x, 2 * arctan ((k j.rev - k x.rev) / c) = π * (2 * (↑N - (↑↑j + 1)) + 1 - ↑N)
    linarith
  obtain ⟨j, h1, h2⟩ := bethe_cmp h h' hc i
  --> j : Fin N;  h1 : k i - -k i.rev ≤ k j - -k j.rev;  h2 : L * k j ≤ L * -k j.rev
  obtain ⟨j', h1', h2'⟩ := bethe_cmp h' h hc i
  --> j' : Fin N;  h1' : -k i.rev - k i ≤ -k j'.rev - k j';  h2' : L * -k j'.rev ≤ L * k j'
  have := le_of_mul_le_mul_left h2 hL
  --> this : k j ≤ -k j.rev
  have := le_of_mul_le_mul_left h2' hL
  --> this : -k j'.rev ≤ k j'
  linarith

/-- Half the scattering phase. -/
def phase (c : ℝ) (k : Vec N) (j l : Fin N) : ℝ := arctan (c / (k j - k l))

lemma phase_anti (k : Vec N) (j l : Fin N) : phase c k j l = -phase c k l j := by
  unfold phase; /-> ⊢ arctan (c / (k j - k l)) = -arctan (c / (k l - k j)) -/ rw [← arctan_neg, ← div_neg, neg_sub]

lemma Bethe.phase_sum {k : Vec N} (h : Bethe c L k) (hc : 0 < c) (hL : 0 < L) (j : Fin N) :
    L * k j = 2 * ∑ l, phase c k j l := by
  have hm := h.mono hc hL
  --> hm : StrictMono k
  have h1 : ∀ l, 2 * phase c k j l = (if l ∈ Iio j then π else 0) - (if l ∈ Ioi j then π else 0)
      - 2 * arctan ((k j - k l) / c) := by
    intro l
    --> l : Fin N
    unfold phase
    --> ⊢ 2 * arctan (c / (k j - k l)) = …
    rw [← inv_div]
    --> ⊢ 2 * arctan ((k j - k l) / c)⁻¹ = …
    rcases lt_trichotomy l j with hl | rfl | hl
    --> hl : l < j
    · rw [arctan_inv_of_pos (div_pos (sub_pos.2 (hm hl)) hc)]
      --> ⊢ 2 * (π / 2 - arctan ((k j - k l) / c)) = …
      simp [hl, hl.not_gt]; /-> ⊢ 2 * (π / 2 - arctan ((k j - k l) / c)) = π - 2 * arctan ((k j - k l) / c) -/ ring
    --> ⊢ 2 * arctan ((k l - k l) / c)⁻¹ = ((if l ∈ Iio l then π else 0) - if l ∈ Ioi l then π else 0) - 2 * arctan ((k l - k l) / c)
    · simp
    --> hl : j < l
    · rw [arctan_inv_of_neg (div_neg_of_neg_of_pos (sub_neg.2 (hm hl)) hc)]
      --> ⊢ 2 * (-(π / 2) - arctan ((k j - k l) / c)) = …
      simp [hl, hl.not_gt]; /-> ⊢ 2 * (-(π / 2) - arctan ((k j - k l) / c)) = -π - 2 * arctan ((k j - k l) / c) -/ ring
  rw [mul_sum]
  --> ⊢ L * k j = ∑ i, 2 * phase c k j i
  simp only [h1, sum_sub_distrib, Finset.sum_ite_mem, univ_inter, sum_const, Fin.card_Iio, Fin.card_Ioi,
    nsmul_eq_mul]
  --> ⊢ L * k j = ↑↑j * π - ↑(N - 1 - ↑j) * π - ∑ x, 2 * arctan ((k j - k x) / c)
  have : ((N - 1 - j : ℕ) : ℝ) = N - 1 - (j : ℕ) := by
    rw [Nat.sub_sub, Nat.cast_sub (by omega)]; push_cast; /-> ⊢ ↑N - (1 + ↑↑j) = ↑N - 1 - ↑↑j -/ ring
  rw [this]; /-> ⊢ L * k j = ↑↑j * π - (↑N - 1 - ↑↑j) * π - ∑ x, 2 * arctan ((k j - k x) / c) -/ linarith [h j]

lemma Bethe.weighted {k : Vec N} (h : Bethe c L k) (hc : 0 < c) (hL : 0 < L) (w : Vec N) :
    L * ∑ j, w j * k j = ∑ j, ∑ l, (w j - w l) * phase c k j l := by
  have : ∑ j, ∑ l, w l * phase c k j l = -∑ j, ∑ l, w j * phase c k j l := by
    rw [sum_comm]; simp only [← sum_neg_distrib]
    --> ⊢ ∑ y, ∑ x, w y * phase c k x y = ∑ x, ∑ x_1, -(w x * phase c k x x_1)
    exact sum_congr rfl fun j _ => sum_congr rfl fun l _ => by rw [phase_anti]; /-> j : Fin N;  x✝¹ : j ∈ univ;  l : Fin N;  x✝ : l ∈ univ  ⊢ w j * -phase c k j l = -(w j * phase c k j l) -/ ring
  simp only [sub_mul, sum_sub_distrib, this]
  --> ⊢ L * ∑ j, w j * k j = ∑ x, ∑ x_1, w x * phase c k x x_1 - -∑ j, ∑ l, w j * phase c k j l
  rw [sub_neg_eq_add, ← sum_add_distrib, mul_sum]
  --> ⊢ ∑ i, L * (w i * k i) = ∑ x, (∑ x_1, w x * phase c k x x_1 + ∑ l, w x * phase c k x l)
  refine sum_congr rfl fun j _ => ?_
  --> j : Fin N;  x✝ : j ∈ univ  ⊢ L * (w j * k j) = ∑ x, w j * phase c k j x + ∑ l, w j * phase c k j l
  rw [← mul_sum]; /-> ⊢ L * (w j * k j) = w j * ∑ i, phase c k j i + w j * ∑ i, phase c k j i -/ linear_combination w j * h.phase_sum hc hL j

lemma mul_arctan_le (hc : 0 < c) (x : ℝ) : x * arctan (c / x) ≤ c := by
  rcases lt_trichotomy x 0 with hx | rfl | hx
  --> hx : x < 0
  · have := arctan_sub_le (div_neg_of_pos_of_neg hc hx).le
    --> this : arctan 0 - arctan (c / x) ≤ 0 - c / x
    rw [arctan_zero] at this
    --> this : 0 - arctan (c / x) ≤ 0 - c / x
    have h2 := mul_div_cancel₀ c hx.ne
    --> h2 : x * (c / x) = c
    nlinarith
  --> ⊢ 0 * arctan (c / 0) ≤ c
  · simpa using hc.le
  --> hx : 0 < x
  · have := arctan_sub_le (div_pos hc hx).le
    --> this : arctan (c / x) - arctan 0 ≤ c / x - 0
    rw [arctan_zero] at this
    --> this : arctan (c / x) - 0 ≤ c / x - 0
    have h2 := mul_div_cancel₀ c hx.ne'
    --> h2 : x * (c / x) = c
    nlinarith

lemma bethe_limit {k : ℝ → Vec N} (hL : 0 < L) (h : ∀ c, 0 < c → Bethe c L (k c)) :
    Tendsto (fun c => (k c, phase c (k c))) (𝓝[>] 0) (𝓝 (0, 0)) := by
  have h1 : ∀ j, Tendsto (fun c => k c j) (𝓝[>] 0) (𝓝 0) := by
    intro j
    --> j : Fin N
    have h0 : Continuous fun c : ℝ => √(N * (N * c) / L) := by fun_prop
    refine squeeze_zero_norm' ?_ ((h0.tendsto' 0 0 (by simp)).mono_left nhdsWithin_le_nhds)
    --> ⊢ ∀ᶠ (n : ℝ) in 𝓝[>] 0, ‖k n j‖ ≤ √(↑N * (↑N * n) / L)
    filter_upwards [self_mem_nhdsWithin] with c (hc : 0 < c)
    --> c : ℝ;  hc : 0 < c  ⊢ ‖k c j‖ ≤ √(↑N * (↑N * c) / L)
    refine Real.abs_le_sqrt ?_
    --> ⊢ k c j ^ 2 ≤ ↑N * (↑N * c) / L
    rw [le_div_iff₀' hL]
    --> ⊢ L * k c j ^ 2 ≤ ↑N * (↑N * c)
    calc _ ≤ L * ∑ j, k c j * k c j := by
          rw [sq]; gcongr
          --> ⊢ k c j * k c j ≤ ∑ j, k c j * k c j
          exact single_le_sum (f := fun j => k c j * k c j) (fun _ _ => mul_self_nonneg _) (mem_univ j)
      _ ≤ ∑ _j : Fin N, ∑ _l : Fin N, c := by
          rw [(h c hc).weighted hc hL]; gcongr; /-> a✝¹ : j ∈ univ;  l : Fin N;  a✝ : l ∈ univ  ⊢ (k c j - k c l) * phase c (k c) j l ≤ c -/ exact mul_arctan_le hc _
      _ = _ := by simp
  refine (tendsto_pi_nhds.2 h1).prodMk_nhds (tendsto_pi_nhds.2 fun j => tendsto_pi_nhds.2 fun l => ?_)
  --> j l : Fin N  ⊢ Tendsto (fun i => phase i (k i) j l) (𝓝[>] 0) (𝓝 (0 j l))
  have h2 : Tendsto (fun c => L * ∑ j : Fin N, ((j : ℕ) : ℝ) * k c j) (𝓝[>] 0) (𝓝 0) := by
    simpa using (tendsto_finsetSum univ fun (j : Fin N) _ => (h1 j).const_mul ((j : ℕ) : ℝ)).const_mul L
  refine squeeze_zero_norm' ?_ h2
  --> ⊢ ∀ᶠ (n : ℝ) in 𝓝[>] 0, ‖phase n (k n) j l‖ ≤ L * ∑ j, ↑↑j * k n j
  filter_upwards [self_mem_nhdsWithin] with c (hc : 0 < c)
  --> c : ℝ;  hc : 0 < c  ⊢ ‖phase c (k c) j l‖ ≤ L * ∑ j, ↑↑j * k c j
  rw [(h c hc).weighted hc hL]
  --> ⊢ ‖phase c (k c) j l‖ ≤ ∑ j, ∑ l, (↑↑j - ↑↑l) * phase c (k c) j l
  have h3 : ∀ j l : Fin N, l < j → |phase c (k c) j l| ≤ (((j : ℕ) : ℝ) - (l : ℕ)) * phase c (k c) j l := by
    intro j l hl
    --> hl : l < j
    have : 0 < phase c (k c) j l := arctan_pos.2 (div_pos hc (sub_pos.2 ((h c hc).mono hc hL hl)))
    have h2 : ((l : ℕ) : ℝ) + 1 ≤ (j : ℕ) := by exact_mod_cast hl
    rw [abs_of_pos this]; /-> ⊢ phase c (k c) j l ≤ (↑↑j - ↑↑l) * phase c (k c) j l -/ nlinarith
  calc _ ≤ ∑ l, |phase c (k c) j l| := single_le_sum (f := fun l => |phase c (k c) j l|) (fun _ _ => abs_nonneg _) (mem_univ l)
    _ ≤ ∑ j, ∑ l, |phase c (k c) j l| := single_le_sum (f := fun j => ∑ l, |phase c (k c) j l|) (fun _ _ => by positivity) (mem_univ j)
    _ ≤ _ := by
      refine sum_le_sum fun j _ => sum_le_sum fun l _ => ?_
      --> x✝¹ : j ∈ univ;  x✝ : l ∈ univ  ⊢ |phase c (k c) j l| ≤ (↑↑j - ↑↑l) * phase c (k c) j l
      rcases lt_trichotomy l j with hl | rfl | hl
      --> hl : l < j
      · exact h3 j l hl
      --> ⊢ |phase c (k c) l l| ≤ (↑↑l - ↑↑l) * phase c (k c) l l
      · simp [phase]
      --> hl : j < l
      · rw [phase_anti, abs_neg]; /-> ⊢ |phase c (k c) l j| ≤ (↑↑j - ↑↑l) * -phase c (k c) l j -/ linarith [h3 l j hl]

end LL
end

noncomputable section
namespace LL
open Real Finset Filter Topology MeasureTheory
open scoped ContDiff

/-! ## The strong maximum principle on the alcove -/

variable {n : ℕ} {c L E : ℝ}

lemma second_deriv_nonneg {f g : ℝ → ℝ} {d : ℝ} (hf : ∀ t, HasDerivAt f (g t) t)
    (hg : HasDerivAt g d 0) (hm : IsLocalMin f 0) : 0 ≤ d := by
  by_contra! hd
  --> hd : d < 0  ⊢ False
  have e : deriv f = g := funext fun t => (hf t).deriv
  have h1 : IsLocalMax f 0 := isLocalMax_of_deriv_deriv_neg (by rwa [e, hg.deriv]) hm.deriv_eq_zero
    (hf 0).continuousAt
  have h2 : f =ᶠ[𝓝 0] fun _ => f 0 := by
    filter_upwards [h1, hm] with t a b using le_antisymm a b
  --> h2 : f =ᶠ[𝓝 0] fun x => f 0
  have := h2.deriv.deriv_eq
  --> this : deriv (deriv f) 0 = deriv (deriv fun x => f 0) 0
  rw [e, hg.deriv] at this
  --> this : d = deriv (deriv fun x => f 0) 0
  simp at this
  --> this : d = 0
  linarith

lemma gap_line (x v : Vec (n+2)) (t : ℝ) (a) :
    gap L (x + t • v) a = gap L x a + t * (v (a+1) - v a) := by
  simp only [gap, cyc, Pi.add_apply, Pi.smul_apply, smul_eq_mul]; /-> ⊢ (x (a + 1) + t * v (a + 1) + if a = Fin.last (n + 1) then L else 0) - (x a + t * v a) = (x (a + 1) + if a = Fin.last (n + 1) then L else 0) - x a + t * (v (a + 1) - v a) -/ ring

lemma gap_eventually {x : Vec (n+2)} {a} (h : 0 < gap L x a) (v : Vec (n+2)) :
    ∀ᶠ t : ℝ in 𝓝 0, 0 < gap L (x + t • v) a := by
  simp only [gap_line]
  --> ⊢ ∀ᶠ (t : ℝ) in 𝓝 0, 0 < gap L x a + t * (v (a + 1) - v a)
  exact continuousAt_const.eventually_lt (by fun_prop) (by simpa using h)

lemma min_principle {G : Vec (n+2) → ℝ} (hG : ContDiff ℝ ∞ G) {x : Vec (n+2)} (hx : x ∈ Alc n L)
    (hm : ∀ y ∈ Alc n L, G x ≤ G y) (hb : ∀ a, gap L x a = 0 → pd (a+1) G x < pd a G x) :
    0 ≤ ∑ a, pd a (pd a G) x := by
  let v : Vec (n+2) := fun a => -pd a G x
  have h1 : ∀ᶠ t : ℝ in 𝓝[>] 0, x + t • v ∈ Alc n L := by
    refine eventually_all.2 fun a => ?_
    --> a : Fin (n + 2)  ⊢ ∀ᶠ (x_1 : ℝ) in 𝓝[>] 0, 0 ≤ gap L (x + x_1 • v) a
    rcases (hx a).eq_or_lt with h | h
    --> h : 0 = gap L x a
    · filter_upwards [self_mem_nhdsWithin] with t (ht : 0 < t)
      --> t : ℝ;  ht : 0 < t  ⊢ 0 ≤ gap L (x + t • v) a
      rw [gap_line]; have := hb a h.symm; simp only [v]; /-> this : pd (a + 1) G x < pd a G x  ⊢ 0 ≤ gap L x a + t * (-pd (a + 1) G x - -pd a G x) -/ nlinarith
    --> h : 0 < gap L x a
    · exact ((gap_eventually h v).mono fun _ h => h.le).filter_mono nhdsWithin_le_nhds
  have h2 : 0 ≤ fderiv ℝ G x v := by
    have := (hasDerivAt_line (sdiff hG) x v 0).tendsto_slope_zero_right
    --> this : Tendsto (fun t => t⁻¹ • (G (x + (0 + t) • v) - G (x + 0 • v))) (𝓝[>] 0) (𝓝 ((fderiv ℝ G (x + 0 • v)) v))
    simp only [zero_smul, add_zero, zero_add] at this
    --> this : Tendsto (fun t => t⁻¹ • (G (x + t • v) - G x)) (𝓝[>] 0) (𝓝 ((fderiv ℝ G x) v))
    refine ge_of_tendsto this ?_
    --> ⊢ ∀ᶠ (c : ℝ) in 𝓝[>] 0, 0 ≤ c⁻¹ • (G (x + c • v) - G x)
    filter_upwards [h1, self_mem_nhdsWithin] with t h (ht : 0 < t)
    --> t : ℝ;  h : x + t • v ∈ Alc n L;  ht : 0 < t  ⊢ 0 ≤ t⁻¹ • (G (x + t • v) - G x)
    exact mul_nonneg (inv_nonneg.2 ht.le) (sub_nonneg.2 (hm _ h))
  have h3 : ∀ a, pd a G x = 0 := by
    intro a
    --> a : Fin (n + 2)
    simp only [fderiv_eq_sum, v, neg_mul, sum_neg_distrib] at h2
    --> h2 : 0 ≤ -∑ x_1, pd x_1 G x * pd x_1 G x
    have := single_le_sum (f := fun a => pd a G x * pd a G x) (fun _ _ => mul_self_nonneg _) (mem_univ a)
    --> this : pd a G x * pd a G x ≤ ∑ x_1, pd x_1 G x * pd x_1 G x
    exact mul_self_eq_zero.1 (le_antisymm (by linarith) (mul_self_nonneg _))
  have h4 : ∀ a, 0 < gap L x a := fun a => (hx a).lt_of_ne' fun h => by simpa [h3] using hb a h
  refine sum_nonneg fun a _ => second_deriv_nonneg (hasDerivAt_line (sdiff hG) x (Pi.single a 1))
    (hasDerivAt_pd (sdiff (contDiff_pd hG a)) x a) ?_
  --> a : Fin (n + 2);  x✝ : a ∈ univ  ⊢ IsLocalMin (fun t => G (x + t • Pi.single a 1)) 0
  filter_upwards [eventually_all.2 fun b => gap_eventually (h4 b) (Pi.single a 1)] with t ht
  --> t : ℝ;  ht : ∀ (i : Fin (n + 2)), 0 < gap L (x + t • Pi.single a 1) i
  --> ⊢ G (x + 0 • Pi.single a 1) ≤ G (x + t • Pi.single a 1)
  simpa using hm _ fun b => (ht b).le

lemma Sol.pos {F : Vec (n+2) → ℝ} (h : Sol c L E F) (hc : 0 < c) (hL : 0 < L) (hE : 0 ≤ E)
    (h0 : 0 < F 0) (hF : ∀ x ∈ Alc n L, 0 ≤ F x) : ∀ z ∈ Alc n L, 0 < F z := by
  have hs := h.smooth
  --> hs : ContDiff ℝ ∞ F
  obtain ⟨p, hp, hpg⟩ : ∃ p, 0 < F p ∧ ∀ a, 0 < gap L p a := by
    let v : Vec (n+2) := fun a => (a : ℕ)
    have h1 : ∀ᶠ t : ℝ in 𝓝 0, 0 < F (0 + t • v) :=
      continuousAt_const.eventually_lt (hasDerivAt_line (sdiff hs) 0 v 0).continuousAt (by simpa using h0)
    have h2 := gap_eventually (L := L) (x := (0 : Vec (n+2))) (a := Fin.last _) (by simpa [gap_last] using hL) v
    --> h2 : ∀ᶠ (t : ℝ) in 𝓝 0, 0 < gap L (0 + t • v) (Fin.last (n + 1))
    obtain ⟨t, ht, h1, h2⟩ := (h1.and h2).exists_gt
    --> t : ℝ;  ht : 0 < t;  h1 : 0 < F (0 + t • v);  h2 : 0 < gap L (0 + t • v) (Fin.last (n + 1))
    refine ⟨_, h1, Fin.lastCases h2 fun a => ?_⟩
    --> a : Fin (n + 1)  ⊢ 0 < gap L (0 + t • v) a.castSucc
    simp [gap_castSucc, v]; /-> ⊢ t * ↑↑a < t * (↑↑a + 1) -/ linarith
  let q : Vec (n+2) → ℝ := fun x => ∑ a, (x a - p a) ^ 2
  have hq0 : ∀ x, 0 ≤ q x := fun x => by positivity
  have hq : ∀ x, dist x p ≤ √(q x) := fun x => (dist_pi_le_iff (sqrt_nonneg _)).2 fun a =>
    Real.abs_le_sqrt (single_le_sum (f := fun a => (x a - p a) ^ 2) (fun _ _ => sq_nonneg _) (mem_univ a))
  obtain ⟨ε, hε, hεp⟩ := exists_between hp
  --> ε : ℝ;  hε : 0 < ε;  hεp : ε < F p
  obtain ⟨r, hr, hball⟩ := Metric.eventually_nhds_iff.1
    (continuousAt_const.eventually_lt hs.continuous.continuousAt hεp)
  --> r : ℝ;  hr : r > 0;  hball : ∀ ⦃y : Vec (n + 2)⦄, dist y p < r → ε < F y
  obtain ⟨α, hα, hα1, hα2⟩ : ∃ α : ℝ, 0 < α ∧ (n + 2 : ℝ) < α * r ^ 2 ∧ ∀ a, c < α * gap L p a :=
    ((eventually_gt_atTop 0).and (((tendsto_id.atTop_mul_const (by positivity)).eventually_gt_atTop _).and
      (eventually_all.2 fun a => (tendsto_id.atTop_mul_const (hpg a)).eventually_gt_atTop _))).exists
  let w : Vec (n+2) → ℝ := fun x => ε * exp (-α * q x)
  have hw0 : ∀ x, 0 < w x := fun x => by positivity
  have hw : ∀ x a, HasDerivAt (fun t : ℝ => w (x + t • Pi.single a 1)) (-2 * α * (x a - p a) * w x) 0 := by
    intro x a
    --> x : Vec (n + 2);  a : Fin (n + 2)
    have : HasDerivAt (fun t : ℝ => q (x + t • Pi.single a 1)) (2 * (x a - p a)) 0 := by
      refine (HasDerivAt.fun_sum (u := univ) fun b _ =>
        ((((hasDerivAt_id' (0:ℝ)).mul_const ((Pi.single a 1 : Vec (n+2)) b)).const_add (x b)).sub_const (p b)).fun_pow 2).congr_deriv ?_
      --> ⊢ ∑ i, ↑2 * (x i + 0 * Pi.single a 1 i - p i) ^ (2 - 1) * (1 * Pi.single a 1 i) = 2 * (x a - p a)
      simp [Pi.single_apply]
    refine ((this.const_mul (-α)).exp.const_mul ε).congr_deriv ?_
    --> ⊢ ε * (rexp (-α * q (x + 0 • Pi.single a 1)) * (-α * (2 * (x a - p a)))) = -2 * α * (x a - p a) * w x
    simp only [w, zero_smul, add_zero]; /-> ⊢ ε * (rexp (-α * q x) * (-α * (2 * (x a - p a)))) = -2 * α * (x a - p a) * (ε * rexp (-α * q x)) -/ ring
  let G : Vec (n+2) → ℝ := fun x => F x - w x
  have hG : ContDiff ℝ ∞ G := by simp only [G, w, q]; /-> ⊢ ContDiff ℝ ∞ fun x => F x - ε * rexp (-α * ∑ a, (x a - p a) ^ 2) -/ fun_prop
  have hG1 : ∀ a x, pd a G x = pd a F x + 2 * α * (x a - p a) * w x := fun a x =>
    pd_eq (sdiff hG) (((hasDerivAt_pd (sdiff hs) x a).sub (hw x a)).congr_deriv (by ring))
  have hG2 : ∀ a x, pd a (pd a G) x = pd a (pd a F) x + (2 * α * w x - 4 * α ^ 2 * w x * (x a - p a) ^ 2) := by
    intro a x
    --> a : Fin (n + 2);  x : Vec (n + 2)
    apply pd_eq (sdiff (contDiff_pd hG a))
    --> ⊢ HasDerivAt (fun t => pd a G (x + t • Pi.single a 1)) (pd a (pd a F) x + …) 0
    simp only [hG1]
    --> ⊢ HasDerivAt (fun t => pd a F (x + t • Pi.single a 1) + 2 * α * ((x + t • Pi.single a 1) a - p a) * w (x + t • Pi.single a 1)) … 0
    refine ((hasDerivAt_pd (sdiff (contDiff_pd hs a)) x a).add
      ((((((hasDerivAt_id' (0:ℝ)).mul_const ((Pi.single a 1 : Vec (n+2)) a)).const_add (x a)).sub_const (p a)).const_mul (2 * α)).mul (hw x a))).congr_deriv ?_
    --> ⊢ pd a (pd a F) x + (2 * α * (1 * Pi.single a 1 a) * w (x + 0 • Pi.single a 1) + 2 * α * (x a + 0 * Pi.single a 1 a - p a) * (-2 * α * (x a - p a) * w x)) = pd a (pd a F) x + …
    simp; /-> ⊢ 2 * α * w x + -(2 * α * (x a - p a) * (2 * α * (x a - p a) * w x)) = 2 * α * w x - 4 * α ^ 2 * w x * (x a - p a) ^ 2 -/ ring
  intro z hz
  --> z : Vec (n + 2);  hz : z ∈ Alc n L
  by_contra! hFz
  --> hFz : F z ≤ 0  ⊢ False
  have hGz : G z < 0 := by have := hw0 z; simp only [G]; /-> this : 0 < w z  ⊢ F z - w z < 0 -/ linarith
  obtain ⟨x, hx, hm⟩ : ∃ x ∈ Alc n L, IsMinOn G (Alc n L) x := by
    refine hG.continuous.continuousOn.exists_isMinOn' isClosed_Alc hz ?_
    --> ⊢ ∀ᶠ (x : Vec (n + 2)) in cocompact (Vec (n + 2)) ⊓ 𝓟 (Alc n L), G z ≤ G x
    have h1 : Tendsto q (cocompact _) atTop := by
      refine tendsto_atTop_mono (fun x => ?_) ((tendsto_pow_atTop two_ne_zero).comp (tendsto_dist_right_cocompact_atTop p))
      --> x : Vec (n + 2)  ⊢ ((fun x => x ^ 2) ∘ fun x => dist x p) x ≤ q x
      exact (Real.le_sqrt dist_nonneg (hq0 x)).1 (hq x)
    --> h1 : Tendsto q (cocompact (Vec (n + 2))) atTop
    have h2 : Tendsto w (cocompact _) (𝓝 (ε * 0)) :=
      (tendsto_exp_atBot.comp (h1.const_mul_atTop_of_neg (neg_lt_zero.2 hα))).const_mul ε
    --> h2 : Tendsto w (cocompact (Vec (n + 2))) (𝓝 (ε * 0))
    rw [eventually_inf_principal]
    --> ⊢ ∀ᶠ (x : Vec (n + 2)) in cocompact (Vec (n + 2)), x ∈ Alc n L → G z ≤ G x
    filter_upwards [h2.eventually_lt_const (u := -G z) (by linarith)] with y hy hyA
    --> y : Vec (n + 2);  hy : w y < -G z;  hyA : y ∈ Alc n L  ⊢ G z ≤ G y
    have := hF y hyA
    --> this : 0 ≤ F y
    show G z ≤ F y - w y
    linarith
  have hGx : F x < w x := sub_neg.1 (lt_of_le_of_lt (hm hz) hGz)
  have hqx : r ^ 2 ≤ q x := by
    refine (Real.le_sqrt hr.le (hq0 x)).1 (le_trans (not_lt.1 fun hd => ?_) (hq x))
    --> hd : dist x p < r  ⊢ False
    have h1 := hball hd
    --> h1 : ε < F x
    have h2 : w x ≤ ε := mul_le_of_le_one_right hε.le (exp_le_one_iff.2 (by nlinarith [hq0 x]))
    linarith
  have key := min_principle hG hx (fun y hy => hm hy) (fun a ha => by
    --> a : Fin (n + 2);  ha : gap L x a = 0  ⊢ pd (a + 1) G x < pd a G x
    have h1 := h.robin x a ha
    --> h1 : pd (a + 1) F x - pd a F x = c * F x
    have h2 : x (a+1) - p (a+1) = x a - p a - gap L p a := by
      simp only [gap, LL.cyc] at ha ⊢; /-> ha : (x (a + 1) + if a = Fin.last (n + 1) then L else 0) - x a = 0  ⊢ x (a + 1) - p (a + 1) = x a - p a - ((p (a + 1) + if a = Fin.last (n + 1) then L else 0) - p a) -/ linarith
    rw [hG1, hG1, h2]
    --> ⊢ pd (a + 1) F x + 2 * α * (x a - p a - gap L p a) * w x < pd a F x + 2 * α * (x a - p a) * w x
    nlinarith [mul_lt_mul_of_pos_right (hα2 a) (hw0 x), mul_lt_mul_of_pos_left hGx hc, mul_pos hc (hw0 x)])
  --> key : 0 ≤ ∑ a, pd a (pd a G) x
  simp only [hG2, sum_add_distrib, h.pde, sum_sub_distrib, sum_const, card_univ, Fintype.card_fin,
    nsmul_eq_mul] at key
  --> key : 0 ≤ -E * F x + (↑(n + 2) * (2 * α * w x) - ∑ x_1, 4 * α ^ 2 * w x * (x x_1 - p x_1) ^ 2)
  rw [← mul_sum] at key
  --> key : 0 ≤ -E * F x + (↑(n + 2) * (2 * α * w x) - 4 * α ^ 2 * w x * ∑ i, (x i - p i) ^ 2)
  change 0 ≤ _ + (_ - _ * q x) at key
  --> key : 0 ≤ -E * F x + (↑(n + 2) * (2 * α * w x) - 4 * α ^ 2 * w x * q x)
  push_cast at key
  --> key : 0 ≤ -E * F x + ((↑n + 2) * (2 * α * w x) - 4 * α ^ 2 * w x * q x)
  have h3 : (n + 2 : ℝ) < α * q x := by nlinarith
  have h4 := mul_pos hα (hw0 x)
  --> h4 : 0 < α * w x
  nlinarith [mul_nonneg hE (hF x hx), mul_lt_mul_of_pos_left h3 h4, mul_pos h4 (show (0:ℝ) < n + 2 by positivity)]

end LL
end

noncomputable section
namespace LL
open Real Finset Filter Topology MeasureTheory Equiv
open scoped ContDiff

/-! ## The Bethe wave function, and its positivity -/

variable {N n : ℕ} {c L : ℝ}

def pairs (φ : Fin N → Fin N → ℝ) (P : Perm (Fin N)) : ℝ :=
  ∑ a, ∑ b, if a < b then φ (P a) (P b) else 0

def angle (k : Vec N) (φ : Fin N → Fin N → ℝ) (P : Perm (Fin N)) (x : Vec N) : ℝ :=
  ∑ a, k (P a) * x a + pairs φ P

def wave (k : Vec N) (φ : Fin N → Fin N → ℝ) (x : Vec N) : ℝ := ∑ P, cos (angle k φ P x)

lemma wave_smooth (k : Vec N) (φ) : ContDiff ℝ ∞ (wave k φ) := by
  unfold wave angle; /-> ⊢ ContDiff ℝ ∞ fun x => ∑ P, cos (∑ a, k (P a) * x a + pairs φ P) -/ fun_prop

lemma angle_deriv (k : Vec N) (φ P x a) :
    HasDerivAt (fun t : ℝ => angle k φ P (x + t • Pi.single a 1)) (k (P a)) 0 := by
  refine ((HasDerivAt.fun_sum (u := univ) fun b _ =>
    (((hasDerivAt_id' (0:ℝ)).mul_const ((Pi.single a 1 : Vec N) b)).const_add (x b)).const_mul (k (P b))).add_const _).congr_deriv ?_
  --> ⊢ ∑ i, k (P i) * (1 * Pi.single a 1 i) = k (P a)
  simp [Pi.single_apply]

lemma pd_wave (k : Vec N) (φ a x) : pd a (wave k φ) x = ∑ P : Perm (Fin N), -sin (angle k φ P x) * k (P a) :=
  pd_eq (sdiff (wave_smooth k φ)) ((HasDerivAt.fun_sum fun P _ => (angle_deriv k φ P x a).cos).congr_deriv (by simp))

lemma wave_pde (k : Vec N) (φ x) : ∑ a, pd a (pd a (wave k φ)) x = -(∑ j, k j ^ 2) * wave k φ x := by
  have : ∀ a, pd a (pd a (wave k φ)) x = ∑ P : Perm (Fin N), -cos (angle k φ P x) * k (P a) ^ 2 := by
    intro a
    --> a : Fin N
    apply pd_eq (sdiff (contDiff_pd (wave_smooth k φ) a))
    --> ⊢ HasDerivAt (fun t => pd a (wave k φ) (x + t • Pi.single a 1)) (∑ P, -cos (angle k φ P x) * k (P a) ^ 2) 0
    simp only [pd_wave]
    --> ⊢ HasDerivAt (fun t => ∑ P, -sin (angle k φ P (x + t • Pi.single a 1)) * k (P a)) … 0
    refine (HasDerivAt.fun_sum fun P _ => (angle_deriv k φ P x a).sin.fun_neg.mul_const _).congr_deriv
      (sum_congr rfl fun P _ => ?_)
    --> P : Perm (Fin N);  x✝ : P ∈ univ
    --> ⊢ -(cos (angle k φ P (x + 0 • Pi.single a 1)) * k (P a)) * k (P a) = -cos (angle k φ P x) * k (P a) ^ 2
    simp; /-> ⊢ cos (angle k φ P x) * k (P a) * k (P a) = cos (angle k φ P x) * k (P a) ^ 2 -/ ring
  simp only [this]
  --> ⊢ ∑ x_1, ∑ P, -cos (angle k φ P x) * k (P x_1) ^ 2 = (-∑ j, k j ^ 2) * wave k φ x
  rw [sum_comm, wave, mul_sum]
  --> ⊢ ∑ y, ∑ x_1, -cos (angle k φ y x) * k (y x_1) ^ 2 = ∑ i, (-∑ j, k j ^ 2) * cos (angle k φ i x)
  refine sum_congr rfl fun P _ => ?_
  --> P : Perm (Fin N);  x✝ : P ∈ univ
  --> ⊢ ∑ x_1, -cos (angle k φ P x) * k (P x_1) ^ 2 = (-∑ j, k j ^ 2) * cos (angle k φ P x)
  rw [← mul_sum, Equiv.sum_comp P fun j => k j ^ 2]; /-> ⊢ -cos (angle k φ P x) * ∑ i, k i ^ 2 = (-∑ j, k j ^ 2) * cos (angle k φ P x) -/ ring

lemma angle_cyc {k : Vec (n+2)} {φ} (ha : ∀ j l, φ j l = -φ l j) (hk : ∀ j, L * k j = 2 * ∑ l, φ j l)
    (P : Perm (Fin (n+2))) (x) : angle k φ (P * Equiv.addRight 1) (cyc L x) = angle k φ P x := by
  have h0 : φ (P 0) (P 0) = 0 := by linarith [ha (P 0) (P 0)]
  have h1 : pairs φ (P * Equiv.addRight 1) = (∑ a : Fin (n+1), ∑ b : Fin (n+1), if a < b then φ (P a.succ) (P b.succ) else 0)
      + ∑ a : Fin (n+1), φ (P a.succ) (P 0) := by
    simp [pairs, Fin.sum_univ_castSucc (n := n+1), sum_add_distrib, not_lt.2 (Fin.le_last _)]
  have h2 : pairs φ P = ∑ a : Fin (n+1), φ (P 0) (P a.succ) +
      (∑ a : Fin (n+1), ∑ b : Fin (n+1), if a < b then φ (P a.succ) (P b.succ) else 0) := by
    simp [pairs, Fin.sum_univ_succ (n := n+1)]
  have h3 := hk (P 0)
  --> h3 : L * k (P 0) = 2 * ∑ l, φ (P 0) l
  rw [← Equiv.sum_comp P, Fin.sum_univ_succ, h0] at h3
  --> h3 : L * k (P 0) = 2 * (0 + ∑ i, φ (P 0) (P i.succ))
  have h4 : ∑ a, k ((P * Equiv.addRight 1 : Perm (Fin (n+2))) a) * cyc L x a = ∑ a, k (P a) * x a + k (P 0) * L := by
    rw [← Equiv.sum_comp (Equiv.addRight 1) fun a => k (P a) * x a]
    --> ⊢ … = ∑ i, k (P ((Equiv.addRight 1) i)) * x ((Equiv.addRight 1) i) + k (P 0) * L
    simp [cyc, mul_add, sum_add_distrib]
  simp only [ha _ (P 0), sum_neg_distrib] at h1
  --> h1 : pairs φ (P * Equiv.addRight 1) = … + -∑ x, φ (P 0) (P x.succ)
  unfold angle; /-> ⊢ ∑ a, k ((P * Equiv.addRight 1) a) * cyc L x a + pairs φ (P * Equiv.addRight 1) = ∑ a, k (P a) * x a + pairs φ P -/ linarith

lemma angle_swap (k : Vec (n+2)) {φ} (ha : ∀ j l, φ j l = -φ l j) (P : Perm (Fin (n+2))) {x : Vec (n+2)}
    (hx : x 1 = x 0) : angle k φ (P * swap 0 1) x = angle k φ P x - 2 * φ (P 0) (P 1) := by
  have hs : ∀ a : Fin n, swap (0 : Fin (n+2)) 1 a.succ.succ = a.succ.succ := fun a =>
    swap_apply_of_ne_of_ne (Fin.succ_ne_zero _) (Fin.succ_succ_ne_one a)
  simp only [angle, pairs, Fin.sum_univ_succ, Fin.succ_lt_succ_iff, Fin.succ_pos, Fin.not_lt_zero, if_true, if_false,
    Perm.mul_apply, hs]
  simp only [Fin.succ_zero_eq_one, swap_apply_left, swap_apply_right, hx, ha (P 1) (P 0)]
  ring

lemma wave_transl {k : Vec N} (hk : ∑ j, k j = 0) (φ x) (t : ℝ) : wave k φ (x + fun _ => t) = wave k φ x := by
  refine sum_congr rfl fun P _ => ?_
  --> P : Perm (Fin N);  x✝ : P ∈ univ  ⊢ cos (angle k φ P (x + fun x => t)) = cos (angle k φ P x)
  simp [angle, mul_add, sum_add_distrib, ← sum_mul, Equiv.sum_comp P k, hk]

lemma Bethe.sol {k : Vec (n+2)} (h : Bethe c L k) (hc : 0 < c) (hL : 0 < L) :
    Sol c L (∑ j, k j ^ 2) (wave k (phase c k)) := by
  have hcyc := angle_cyc (phase_anti (c := c) k) (h.phase_sum hc hL)
  --> hcyc : ∀ (P : Perm (Fin (n + 2))) (x : Vec (n + 2)), angle k (phase c k) (P * Equiv.addRight 1) (cyc L x) = angle k (phase c k) P x
  have h1 : ∀ x, wave k (phase c k) (cyc L x) = wave k (phase c k) x := by
    intro x
    --> x : Vec (n + 2)
    rw [wave, ← Equiv.sum_comp (Equiv.mulRight (Equiv.addRight (1 : Fin (n+2))))]
    --> ⊢ ∑ i, cos (angle k (phase c k) ((Equiv.mulRight (Equiv.addRight 1)) i) (cyc L x)) = wave k (phase c k) x
    simp only [Equiv.coe_mulRight, hcyc, wave]
  have h2 : ∀ x a, pd a (wave k (phase c k)) (cyc L x) = pd (a+1) (wave k (phase c k)) x := by
    intro x a
    --> x : Vec (n + 2);  a : Fin (n + 2)
    rw [pd_wave, ← Equiv.sum_comp (Equiv.mulRight (Equiv.addRight (1 : Fin (n+2))))]
    --> ⊢ ∑ i, -sin (angle k (phase c k) ((Equiv.mulRight (Equiv.addRight 1)) i) (cyc L x)) * k (((Equiv.mulRight (Equiv.addRight 1)) i) a) = pd (a + 1) (wave k (phase c k)) x
    simp only [Equiv.coe_mulRight, hcyc, pd_wave]; /-> ⊢ ∑ i, -sin (angle k (phase c k) i x) * k ((i * Equiv.addRight 1) a) = ∑ P, -sin (angle k (phase c k) P x) * k (P (a + 1)) -/ rfl
  refine ⟨wave_smooth _ _, wave_pde _ _, fun x a => ?_, h1, wave_transl ?_ _⟩
  --> x : Vec (n + 2);  a : Fin (n + 2)
  --> ⊢ gap L x a = 0 → pd (a + 1) (wave k (phase c k)) x - pd a (wave k (phase c k)) x = c * wave k (phase c k) x
  · induction a using Fin.induction generalizing x with
    | zero =>
      --> ⊢ gap L x 0 = 0 → pd (0 + 1) (wave k (phase c k)) x - pd 0 (wave k (phase c k)) x = c * wave k (phase c k) x
      intro hx
      --> hx : gap L x 0 = 0
      have hx : x 1 = x 0 := sub_eq_zero.1 ((gap_castSucc x 0).symm.trans hx)
      rw [← sub_eq_zero, zero_add, pd_wave, pd_wave, wave, mul_sum, ← sum_sub_distrib, ← sum_sub_distrib]
      --> ⊢ ∑ x_1, (-sin (angle k (phase c k) x_1 x) * k (x_1 1) - -sin (angle k (phase c k) x_1 x) * k (x_1 0) - c * cos (angle k (phase c k) x_1 x)) = 0
      have : ∀ f : Perm (Fin (n+2)) → ℝ, (∀ P, f (P * swap 0 1) = -f P) → ∑ P, f P = 0 := by
        intro f hf
        --> f : Perm (Fin (n + 2)) → ℝ;  hf : ∀ (P : Perm (Fin (n + 2))), f (P * swap 0 1) = -f P
        have := Equiv.sum_comp (Equiv.mulRight (swap (0 : Fin (n+2)) 1)) f
        --> this : ∑ i, f ((Equiv.mulRight (swap 0 1)) i) = ∑ i, f i
        simp only [Equiv.coe_mulRight, hf, sum_neg_distrib] at this
        --> this : -∑ x, f x = ∑ x, f x
        linarith
      refine this _ fun P => ?_
      --> P : Perm (Fin (n + 2))
      --> ⊢ -sin (angle k (phase c k) (P * swap 0 1) x) * k ((P * swap 0 1) 1) - -sin (angle k (phase c k) (P * swap 0 1) x) * k ((P * swap 0 1) 0) - c * cos (angle k (phase c k) (P * swap 0 1) x) = -(-sin (angle k (phase c k) P x) * k (P 1) - -sin (angle k (phase c k) P x) * k (P 0) - c * cos (angle k (phase c k) P x))
      simp only [angle_swap k (phase_anti k) P hx, Perm.mul_apply, swap_apply_left, swap_apply_right]
      --> ⊢ -sin (angle k (phase c k) P x - 2 * phase c k (P 0) (P 1)) * k (P 0) - -sin (angle k (phase c k) P x - 2 * phase c k (P 0) (P 1)) * k (P 1) - c * cos (angle k (phase c k) P x - 2 * phase c k (P 0) (P 1)) = …
      have hne : k (P 0) - k (P 1) ≠ 0 := sub_ne_zero.2 (((h.mono hc hL).injective.comp P.injective).ne (by simp))
      have hs : (k (P 0) - k (P 1)) * sin (phase c k (P 0) (P 1)) = c * cos (phase c k (P 0) (P 1)) := by
        rw [phase, sin_arctan, cos_arctan, ← mul_div_assoc, mul_div_cancel₀ _ hne]; /-> ⊢ c / √(1 + (c / (k (P 0) - k (P 1))) ^ 2) = c * (1 / √(1 + (c / (k (P 0) - k (P 1))) ^ 2)) -/ ring
      generalize phase c k (P 0) (P 1) = f at hs ⊢
      --> f : ℝ;  hs : (k (P 0) - k (P 1)) * sin f = c * cos f
      --> ⊢ -sin (angle k (phase c k) P x - 2 * f) * k (P 0) - -sin (angle k (phase c k) P x - 2 * f) * k (P 1) - c * cos (angle k (phase c k) P x - 2 * f) = …
      obtain ⟨u, hu⟩ : ∃ u, angle k (phase c k) P x = u + f := ⟨_, (sub_add_cancel _ _).symm⟩
      rw [hu, show u + f - 2 * f = u - f by ring, sin_add, sin_sub, cos_add, cos_sub]
      --> ⊢ -(sin u * cos f - cos u * sin f) * k (P 0) - -(sin u * cos f - cos u * sin f) * k (P 1) - c * (cos u * cos f + sin u * sin f) = -(-(sin u * cos f + cos u * sin f) * k (P 1) - -(sin u * cos f + cos u * sin f) * k (P 0) - c * (cos u * cos f - sin u * sin f))
      linear_combination 2 * cos u * hs
    | succ a ih =>
      --> a : Fin (n + 1)
      --> ih : ∀ (x : Vec (n + 2)), gap L x a.castSucc = 0 → pd (a.castSucc + 1) (wave k (phase c k)) x - pd a.castSucc (wave k (phase c k)) x = c * wave k (phase c k) x
      --> ⊢ gap L x a.succ = 0 → pd (a.succ + 1) (wave k (phase c k)) x - pd a.succ (wave k (phase c k)) x = c * wave k (phase c k) x
      intro hx
      --> hx : gap L x a.succ = 0
      have := ih (cyc L x) (by
        --> ⊢ gap L (cyc L x) a.castSucc = 0
        rw [gap_castSucc, ← hx]; /-> ⊢ cyc L x a.succ - cyc L x a.castSucc = gap L x a.succ -/ simp [gap, LL.cyc])
      --> this : pd (a.castSucc + 1) (wave k (phase c k)) (cyc L x) - pd a.castSucc (wave k (phase c k)) (cyc L x) = c * wave k (phase c k) (cyc L x)
      simpa only [h1, h2, Fin.coeSucc_eq_succ] using this
  --> ⊢ ∑ j, k j = 0
  · simpa [hL.ne'] using h.weighted hc hL fun _ => 1

open Polynomial in
lemma lagrange_sum (k : Fin (n+1) → ℂ) (hk : Function.Injective k) {t : ℂ} (ht : t ≠ 0) :
    ∑ j, ∏ l, (1 + t / (k j - k l)) = n + 1 := by
  let Q : ℂ[X] := Lagrange.nodal univ (fun l => k l - t) - Lagrange.nodal univ k
  have hQ : Q.degree < #(univ : Finset (Fin (n+1))) := by
    rw [← Lagrange.degree_nodal (v := fun l => k l - t)]
    --> ⊢ Q.degree < (Lagrange.nodal univ fun l => k l - t).degree
    exact degree_sub_lt_left (by simp [Lagrange.degree_nodal]) Lagrange.nodal_ne_zero
      (Lagrange.nodal_monic.trans Lagrange.nodal_monic.symm)
  have h1 := Lagrange.coeff_eq_sum hk.injOn hQ
  --> h1 : Q.coeff (#univ - 1) = ∑ i, eval (k i) Q / ∏ j ∈ univ.erase i, (k i - k j)
  simp only [Q, coeff_sub, eval_sub, Lagrange.eval_nodal_at_node (mem_univ _), sub_zero, Lagrange.eval_nodal] at h1
  --> h1 : (Lagrange.nodal univ fun l => k l - t).coeff (#univ - 1) - (Lagrange.nodal univ k).coeff (#univ - 1) = ∑ x, (∏ i, (k x - (k i - t))) / ∏ j ∈ univ.erase x, (k x - k j)
  rw [Lagrange.nodal, Lagrange.nodal, prod_X_sub_C_coeff_card_pred _ _ (by simp),
    prod_X_sub_C_coeff_card_pred _ _ (by simp)] at h1
  --> h1 : -∑ i, (k i - t) - -∑ i, k i = ∑ x, (∏ i, (k x - (k i - t))) / ∏ j ∈ univ.erase x, (k x - k j)
  apply mul_left_cancel₀ ht
  --> ⊢ t * ∑ j, ∏ l, (1 + t / (k j - k l)) = t * (↑n + 1)
  rw [mul_sum]
  --> ⊢ ∑ i, t * ∏ l, (1 + t / (k i - k l)) = t * (↑n + 1)
  convert h1.symm using 1
  --> ⊢ ∑ i, t * ∏ l, (1 + t / (k i - k l)) = ∑ x, (∏ i, (k x - (k i - t))) / ∏ j ∈ univ.erase x, (k x - k j)
  · refine sum_congr rfl fun j _ => ?_
    --> j : Fin (n + 1);  x✝ : j ∈ univ
    --> ⊢ t * ∏ l, (1 + t / (k j - k l)) = (∏ i, (k j - (k i - t))) / ∏ j_1 ∈ univ.erase j, (k j - k j_1)
    rw [← mul_prod_erase univ _ (mem_univ j), ← mul_prod_erase univ _ (mem_univ j), mul_div_assoc, ← prod_div_distrib]
    --> ⊢ t * ((1 + t / (k j - k j)) * ∏ x ∈ univ.erase j, (1 + t / (k j - k x))) = (k j - (k j - t)) * ∏ x ∈ univ.erase j, (k j - (k x - t)) / (k j - k x)
    simp only [sub_self, div_zero, add_zero, one_mul, sub_sub_cancel]
    --> ⊢ t * ∏ x ∈ univ.erase j, (1 + t / (k j - k x)) = t * ∏ x ∈ univ.erase j, (k j - (k x - t)) / (k j - k x)
    congr 1
    --> ⊢ ∏ x ∈ univ.erase j, (1 + t / (k j - k x)) = ∏ x ∈ univ.erase j, (k j - (k x - t)) / (k j - k x)
    refine prod_congr rfl fun l hl => ?_
    --> l : Fin (n + 1);  hl : l ∈ univ.erase j  ⊢ 1 + t / (k j - k l) = (k j - (k l - t)) / (k j - k l)
    have : k j - k l ≠ 0 := sub_ne_zero.2 (hk.ne (ne_of_mem_erase hl).symm)
    field_simp; /-> ⊢ k j - k l + t = k j - (k l - t) -/ ring
  --> ⊢ t * (↑n + 1) = -∑ i, (k i - t) - -∑ i, k i
  · simp; /-> ⊢ t * (↑n + 1) = (↑n + 1) * t -/ ring

lemma perm_sum {t : ℂ} (ht : t ≠ 0) (k : Fin N → ℂ) (hk : Function.Injective k) :
    ∑ P : Perm (Fin N), ∏ a, ∏ b, (if a < b then 1 + t / (k (P a) - k (P b)) else 1) = N.factorial := by
  induction N with
  --> k : Fin 0 → ℂ
  --> ⊢ (∑ P, ∏ a, ∏ b, if a < b then 1 + t / (k (P a) - k (P b)) else 1) = ↑(Nat.factorial 0)
  | zero => simp
  | succ n ih =>
    --> n : ℕ
    --> ih : ∀ (k : Fin n → ℂ), Function.Injective k → (∑ P, ∏ a, ∏ b, if a < b then 1 + t / (k (P a) - k (P b)) else 1) = ↑n.factorial
    --> k : Fin (n + 1) → ℂ
    --> ⊢ (∑ P, ∏ a, ∏ b, if a < b then 1 + t / (k (P a) - k (P b)) else 1) = ↑(n + 1).factorial
    rw [← Equiv.sum_comp Perm.decomposeFin.symm, Fintype.sum_prod_type, Nat.factorial_succ]
    --> ⊢ (∑ x, ∑ y, ∏ a, ∏ b, if a < b then 1 + t / (k ((Perm.decomposeFin.symm (x, y)) a) - k ((Perm.decomposeFin.symm (x, y)) b)) else 1) = ↑((n + 1) * n.factorial)
    push_cast
    --> ⊢ … = (↑n + 1) * ↑n.factorial
    rw [← lagrange_sum k hk ht, sum_mul]
    --> ⊢ … = ∑ i, (∏ l, (1 + t / (k i - k l))) * ↑n.factorial
    refine sum_congr rfl fun j _ => ?_
    --> j : Fin n.succ;  x✝ : j ∈ univ
    --> ⊢ (∑ y, ∏ a, ∏ b, if a < b then 1 + t / (k ((Perm.decomposeFin.symm (j, y)) a) - k ((Perm.decomposeFin.symm (j, y)) b)) else 1) = (∏ l, (1 + t / (k j - k l))) * ↑n.factorial
    rw [← ih (fun a => k (swap 0 j a.succ)) (hk.comp ((swap 0 j).injective.comp (Fin.succ_injective _))), mul_sum]
    --> ⊢ … = ∑ i, (∏ l, (1 + t / (k j - k l))) * ∏ a, ∏ b, if a < b then 1 + t / (k ((swap 0 j) (i a).succ) - k ((swap 0 j) (i b).succ)) else 1
    refine sum_congr rfl fun P _ => ?_
    --> P : Perm (Fin n);  x✝ : P ∈ univ
    --> ⊢ (∏ a, ∏ b, if a < b then 1 + t / (k ((Perm.decomposeFin.symm (j, P)) a) - k ((Perm.decomposeFin.symm (j, P)) b)) else 1) = (∏ l, (1 + t / (k j - k l))) * ∏ a, ∏ b, if a < b then 1 + t / (k ((swap 0 j) (P a).succ) - k ((swap 0 j) (P b).succ)) else 1
    rw [← Equiv.prod_comp (Perm.decomposeFin.symm (j, P)) fun l => 1 + t / (k j - k l)]
    --> ⊢ … = (∏ i, (1 + t / (k j - k ((Perm.decomposeFin.symm (j, P)) i)))) * …
    simp [Fin.prod_univ_succ]

lemma wave_zero_pos {k : Vec N} (hk : Function.Injective k) (hc : 0 < c) : 0 < wave k (phase c k) 0 := by
  let s : Fin N → Fin N → ℝ := fun j l => log (cos (phase c k j l))
  have hs : ∀ P, pairs s P = (∑ j, ∑ l, s j l) / 2 := by
    intro P
    --> P : Perm (Fin N)
    rw [eq_div_iff two_ne_zero, mul_two, pairs]
    --> ⊢ ((∑ a, ∑ b, if a < b then s (P a) (P b) else 0) + ∑ a, ∑ b, if a < b then s (P a) (P b) else 0) = ∑ j, ∑ l, s j l
    nth_rw 2 [sum_comm]
    --> ⊢ (… + ∑ y, ∑ x, if x < y then s (P x) (P y) else 0) = ∑ j, ∑ l, s j l
    rw [← sum_add_distrib, ← Equiv.sum_comp P fun j => ∑ l, s j l]
    --> ⊢ ∑ x, ((∑ b, if x < b then s (P x) (P b) else 0) + ∑ x_1, if x_1 < x then s (P x_1) (P x) else 0) = ∑ i, ∑ l, s (P i) l
    refine sum_congr rfl fun a _ => ?_
    --> a : Fin N;  x✝ : a ∈ univ
    --> ⊢ ((∑ b, if a < b then s (P a) (P b) else 0) + ∑ x, if x < a then s (P x) (P a) else 0) = ∑ l, s (P a) l
    rw [← sum_add_distrib, ← Equiv.sum_comp P (s (P a))]
    --> ⊢ ∑ x, ((if a < x then s (P a) (P x) else 0) + if x < a then s (P x) (P a) else 0) = ∑ i, s (P a) (P i)
    refine sum_congr rfl fun b _ => ?_
    --> b : Fin N;  x✝ : b ∈ univ
    --> ⊢ ((if a < b then s (P a) (P b) else 0) + if b < a then s (P b) (P a) else 0) = s (P a) (P b)
    rcases lt_trichotomy a b with h | rfl | h
    --> h : a < b
    · simp [h, h.not_gt]
    --> ⊢ ((if a < a then s (P a) (P a) else 0) + if a < a then s (P a) (P a) else 0) = s (P a) (P a)
    · simp [s, phase]
    --> h : b < a
    · simp [h, h.not_gt, s, phase_anti k (P a) (P b)]
  have h1 : ∀ P, Complex.exp (pairs (phase c k) P * Complex.I) = (exp (pairs s P) : ℝ) *
      ∏ a, ∏ b, (if a < b then 1 + c * Complex.I / ((k (P a) : ℂ) - k (P b)) else 1) := by
    intro P
    --> P : Perm (Fin N)
    simp only [pairs, Complex.ofReal_sum, sum_mul, Complex.exp_sum, Real.exp_sum, Complex.ofReal_prod, ← prod_mul_distrib]
    --> ⊢ ∏ x, ∏ x_1, Complex.exp (↑(if x < x_1 then phase c k (P x) (P x_1) else 0) * Complex.I) = ∏ x, ∏ x_1, ↑(rexp (if x < x_1 then s (P x) (P x_1) else 0)) * if x < x_1 then 1 + ↑c * Complex.I / (↑(k (P x)) - ↑(k (P x_1))) else 1
    refine prod_congr rfl fun a _ => prod_congr rfl fun b _ => ?_
    --> a : Fin N;  x✝¹ : a ∈ univ;  b : Fin N;  x✝ : b ∈ univ
    --> ⊢ Complex.exp (↑(if a < b then phase c k (P a) (P b) else 0) * Complex.I) = ↑(rexp (if a < b then s (P a) (P b) else 0)) * if a < b then 1 + ↑c * Complex.I / (↑(k (P a)) - ↑(k (P b))) else 1
    split_ifs
    --> h✝ : a < b  ⊢ Complex.exp (↑(phase c k (P a) (P b)) * Complex.I) = ↑(rexp (s (P a) (P b))) * (1 + …)
    · simp only [s, phase]
      --> ⊢ Complex.exp (↑(arctan (c / (k (P a) - k (P b)))) * Complex.I) = ↑(rexp (log (cos (arctan (c / (k (P a) - k (P b))))))) * …
      rw [exp_log (cos_arctan_pos _), Complex.exp_mul_I, ← Complex.ofReal_cos, ← Complex.ofReal_sin, ← tan_mul_cos (cos_arctan_pos _).ne', tan_arctan]
      --> ⊢ ↑… + ↑(c / (k (P a) - k (P b)) * cos (arctan (c / (k (P a) - k (P b))))) * Complex.I = ↑(cos (arctan (c / (k (P a) - k (P b))))) * …
      simp only [Complex.ofReal_mul, Complex.ofReal_div, Complex.ofReal_sub]; /-> ⊢ … + ↑c / (↑(k (P a)) - ↑(k (P b))) * … * Complex.I = ↑(cos (arctan (c / (k (P a) - k (P b))))) * … -/ ring
    --> h✝ : ¬a < b  ⊢ Complex.exp (↑0 * Complex.I) = ↑(rexp 0) * 1
    · simp
  have h2 := perm_sum (t := c * Complex.I) (by simp [hc.ne']) (fun j => (k j : ℂ)) (Complex.ofReal_injective.comp hk)
  --> h2 : (∑ P, ∏ a, ∏ b, if a < b then 1 + ↑c * Complex.I / (↑(k (P a)) - ↑(k (P b))) else 1) = ↑N.factorial
  have h3 : wave k (phase c k) 0 = (∑ P, Complex.exp (pairs (phase c k) P * Complex.I)).re := by
    simp [wave, angle]
  simp only [h3, h1, hs]
  --> ⊢ 0 < (∑ x, ↑(rexp ((∑ j, ∑ l, s j l) / 2)) * ∏ a, ∏ b, if a < b then 1 + ↑c * Complex.I / (↑(k (x a)) - ↑(k (x b))) else 1).re
  rw [← mul_sum, h2, Complex.re_ofReal_mul, Complex.natCast_re]
  --> ⊢ 0 < rexp ((∑ j, ∑ l, s j l) / 2) * ↑N.factorial
  positivity

/-- The Bethe state is positive: this property is open and closed in `c`, and holds for small `c`. -/
theorem exists_pos_sol (n : ℕ) (hc : 0 < c) (hL : 0 < L) :
    ∃ (k : Vec (n+2)) (F : Vec (n+2) → ℝ), Bethe c L k ∧ Sol c L (∑ j, k j ^ 2) F ∧ ∀ x ∈ Alc n L, 0 < F x := by
  obtain ⟨k, hk⟩ := bethe_family (n+2) hL
  --> k : ℝ → Vec (n + 2);  hk : ∀ (c : ℝ), 0 < c → ContinuousAt k c ∧ Bethe c L (k c)
  let g : ℝ → Vec (n+2) × (Fin (n+2) → Fin (n+2) → ℝ) := fun c => (k c, phase c (k c))
  let A := Alc n L ∩ {x | x 0 ∈ Set.Icc 0 0}
  let U : Set (Vec (n+2) × (Fin (n+2) → Fin (n+2) → ℝ)) := {p | ∀ x ∈ A, 0 < wave p.1 p.2 x}
  have hw : Continuous fun p : (Vec (n+2) × (Fin (n+2) → Fin (n+2) → ℝ)) × Vec (n+2) => wave p.1.1 p.1.2 p.2 := by
    unfold wave angle pairs; simp only [← sum_filter]; /-> ⊢ Continuous fun p => ∑ x, cos (∑ a, p.1.1 (x a) * p.2 a + ∑ x_1, ∑ a with x_1 < a, p.1.2 (x x_1) (x a)) -/ fun_prop
  have hU : IsOpen U := isOpen_iff_mem_nhds.2 fun p hp =>
    (isCompact_Alc 0 0).eventually_forall_of_forall_eventually fun x hx =>
      continuousAt_const.eventually_lt hw.continuousAt (hp x hx)
  have hA : ∀ x ∈ Alc n L, (x + fun _ => -x 0) ∈ A := fun x hx =>
    ⟨fun a => by rw [gap_transl]; exact hx a, by simp⟩
  --> hA : ∀ x ∈ Alc n L, (x + fun x_1 => -x 0) ∈ A
  have hg : ContinuousOn g (Set.Ioi 0) := by
    intro c (hc : 0 < c)
    --> hc✝ : 0 < c✝  ⊢ ContinuousWithinAt g (Set.Ioi 0) c
    obtain ⟨h1, h2⟩ := hk c hc
    --> h1 : ContinuousAt k c;  h2 : Bethe c L (k c)
    refine (h1.prodMk (continuousAt_pi.2 fun j => continuousAt_pi.2 fun l => ?_)).continuousWithinAt
    --> j l : Fin (n + 2)  ⊢ ContinuousAt (fun y => phase y (k y) j l) c
    unfold phase
    --> ⊢ ContinuousAt (fun y => arctan (y / (k y j - k y l))) c
    by_cases h : j = l
    --> h : j = l
    · simp [h, continuousAt_const]
    --> h : ¬j = l
    · have := sub_ne_zero.2 ((h2.mono hc hL).injective.ne h)
      --> this : k c j - k c l ≠ 0
      exact continuous_arctan.continuousAt.comp (continuousAt_id.div ((continuousAt_pi.1 h1 j).sub (continuousAt_pi.1 h1 l)) this)
  have key : g '' Set.Ioi 0 ⊆ U := by
    refine (isPreconnected_Ioi.image g hg).subset_of_closure_inter_subset hU ?_ ?_
    --> ⊢ (g '' Set.Ioi 0 ∩ U).Nonempty
    · have h0 : (0, 0) ∈ U := fun x _ => by simp [wave, angle, pairs, Fintype.card_pos]
      obtain ⟨c, h1, h2⟩ := (((bethe_limit hL fun c hc => (hk c hc).2).eventually_mem (hU.mem_nhds h0)).and self_mem_nhdsWithin).exists
      --> hc : 0 < c✝;  h1 : (k c, phase c (k c)) ∈ U;  h2 : 0 < c
      exact ⟨_, ⟨c, h2, rfl⟩, h1⟩
    --> ⊢ closure U ∩ g '' Set.Ioi 0 ⊆ U
    · rintro _ ⟨h1, c, hc, rfl⟩ x hx
      --> hc✝ : 0 < c✝;  hc : c ∈ Set.Ioi 0;  h1 : g c ∈ closure U;  x : Vec (n + 2);  hx : x ∈ A
      --> ⊢ 0 < wave (g c).1 (g c).2 x
      have hB := (hk c hc).2
      --> hB : Bethe c L (k c)
      have hS := hB.sol hc hL
      --> hS : Sol c L (∑ j, k c j ^ 2) (wave (k c) (phase c (k c)))
      refine hS.pos hc hL (by positivity) (wave_zero_pos (hB.mono hc hL).injective hc) (fun y hy => ?_) x hx.1
      --> y : Vec (n + 2);  hy : y ∈ Alc n L  ⊢ 0 ≤ wave (k c) (phase c (k c)) y
      rw [← hS.transl y (-y 0)]
      --> ⊢ 0 ≤ wave (k c) (phase c (k c)) (y + fun x => -y 0)
      have hw' : ∀ z, Continuous fun p : Vec (n+2) × (Fin (n+2) → Fin (n+2) → ℝ) => wave p.1 p.2 z := by
        intro z; unfold wave angle pairs; simp only [← sum_filter]; /-> z : Vec (n + 2)  ⊢ Continuous fun p => ∑ x, cos (∑ a, p.1 (x a) * z a + ∑ x_1, ∑ a with x_1 < a, p.2 (x x_1) (x a)) -/ fun_prop
      have := closure_minimal (s := U) (t := {p | 0 ≤ wave p.1 p.2 (y + fun _ => -y 0)}) (fun p hp => (hp _ (hA y hy)).le)
        (isClosed_le continuous_const (hw' _)) h1
      --> this : g c ∈ {p | 0 ≤ wave p.1 p.2 (y + fun x => -y 0)}
      exact this
  have hS := (hk c hc).2.sol hc hL
  --> hS : Sol c L (∑ j, k c j ^ 2) (wave (k c) (phase c (k c)))
  refine ⟨k c, _, (hk c hc).2, hS, fun y hy => ?_⟩
  --> y : Vec (n + 2);  hy : y ∈ Alc n L  ⊢ 0 < wave (k c) (phase c (k c)) y
  rw [← hS.transl y (-y 0)]
  --> ⊢ 0 < wave (k c) (phase c (k c)) (y + fun x => -y 0)
  exact key ⟨c, hc, rfl⟩ _ (hA y hy)

end LL
end

noncomputable section
namespace LL
open Real Finset Filter Topology MeasureTheory Equiv Function
open scoped ContDiff

/-! ## The ground state representation of the energy -/

variable {N n : ℕ}

def srt (x : Vec N) : Vec N := x ∘ Tuple.sort x
def rk (x : Vec N) (i : Fin N) : Fin N := (Tuple.sort x).symm i

lemma srt_rk (x : Vec N) (i) : srt x (rk x i) = x i := by simp [srt, rk]
lemma srt_mono (x : Vec N) : Monotone (srt x) := Tuple.monotone_sort x

lemma measurableSet_sort (σ : Perm (Fin N)) : MeasurableSet {x : Vec N | σ = Tuple.sort x} := by
  simp only [Tuple.eq_sort_iff, Monotone, comp_apply]
  --> ⊢ MeasurableSet {x | (∀ ⦃a b : Fin N⦄, a ≤ b → x (σ a) ≤ x (σ b)) ∧ ∀ (i j : Fin N), i < j → x (σ i) = x (σ j) → σ i < σ j}
  measurability

lemma piece_eq (g : Perm (Fin N) → Vec N → ℝ) :
    (fun x => g (Tuple.sort x) x) = fun x => ∑ σ, {x : Vec N | σ = Tuple.sort x}.indicator (g σ) x := by
  ext x; /-> x : Fin N → ℝ  ⊢ g (Tuple.sort x) x = ∑ σ, {x | σ = Tuple.sort x}.indicator (g σ) x -/ simp [Set.indicator_apply]

lemma integrable_piece (g : Perm (Fin N) → Vec N → ℝ) (hg : ∀ σ, Continuous (g σ))
    {K : Set (Vec N)} (hK : IsCompact K) (h0 : ∀ σ, ∀ x ∉ K, g σ x = 0) :
    Integrable fun x => g (Tuple.sort x) x := by
  rw [piece_eq]
  --> ⊢ Integrable (fun x => ∑ σ, {x | σ = Tuple.sort x}.indicator (g σ) x) volume
  exact integrable_finsetSum _ fun σ _ =>
    ((hg σ).integrable_of_hasCompactSupport (HasCompactSupport.intro hK (h0 σ))).indicator (measurableSet_sort σ)

lemma sort_eventually {x : Vec N} (hx : Injective x) : ∀ᶠ y in 𝓝 x, Tuple.sort y = Tuple.sort x := by
  have h1 := (srt_mono x).strictMono_of_injective (hx.comp (Tuple.sort x).injective)
  --> h1 : StrictMono (srt x)
  have h2 : ∀ᶠ y : Vec N in 𝓝 x, ∀ a b, a < b → y (Tuple.sort x a) < y (Tuple.sort x b) := by
    simp only [eventually_all]
    --> ⊢ ∀ (i i_1 : Fin N), i < i_1 → ∀ᶠ (x_1 : Vec N) in 𝓝 x, x_1 ((Tuple.sort x) i) < x_1 ((Tuple.sort x) i_1)
    exact fun a b hab => (continuous_apply _).continuousAt.eventually_lt (continuous_apply _).continuousAt (h1 hab)
  filter_upwards [h2] with y hy
  --> y : Fin N → ℝ;  hy : ∀ (a b : Fin N), a < b → y ((Tuple.sort x) a) < y ((Tuple.sort x) b)
  exact (Tuple.eq_sort_iff.2 ⟨StrictMono.monotone fun a b h => hy a b h, fun a b h e => absurd e (hy a b h).ne⟩).symm

lemma ae_injective (N : ℕ) : ∀ᵐ x : Vec N, Injective x := by
  simp only [Injective]
  --> ⊢ ∀ᵐ (x : Vec N), ∀ ⦃a₁ a₂ : Fin N⦄, x a₁ = x a₂ → a₁ = a₂
  rw [ae_all_iff]; intro i; rw [ae_all_iff]; intro j
  --> i j : Fin N  ⊢ ∀ᵐ (a : Vec N), a i = a j → i = j
  by_cases h : i = j
  --> h : i = j
  · simp [h]
  --> h : ¬i = j
  have := Measure.addHaar_submodule (volume : Measure (Vec N))
    (LinearMap.ker (LinearMap.proj (R := ℝ) (φ := fun _ : Fin N => ℝ) i - LinearMap.proj (R := ℝ) (φ := fun _ : Fin N => ℝ) j)) (by
      --> ⊢ (LinearMap.proj i - LinearMap.proj j).ker ≠ ⊤
      intro e
      --> e : (LinearMap.proj i - LinearMap.proj j).ker = ⊤  ⊢ False
      have := Submodule.eq_top_iff'.1 e (Pi.single j 1)
      --> this : Pi.single j 1 ∈ (LinearMap.proj i - LinearMap.proj j).ker
      simp [h] at this)
  --> this : volume ↑(LinearMap.proj i - LinearMap.proj j).ker = 0
  filter_upwards [measure_eq_zero_iff_ae_notMem.1 this] with x hx e
  --> x : Vec N;  hx : x ∉ ↑(LinearMap.proj i - LinearMap.proj j).ker;  e : x i = x j
  exact absurd (sub_eq_zero.2 e) hx

lemma integral_slices (i : Fin (n+1)) {g : Vec (n+1) → ℝ} (hg : Integrable g) :
    ∫ x, g x = ∫ y : Vec n, ∫ t, g (i.insertNth t y) := by
  have h := (volume_preserving_piFinSuccAbove (fun _ : Fin (n+1) => ℝ) i).symm
  --> h : MeasurePreserving (⇑(MeasurableEquiv.piFinSuccAbove (fun x => ℝ) i).symm) volume volume
  rw [← h.integral_comp']
  --> ⊢ ∫ (x : ℝ × (Fin n → ℝ)), g ((MeasurableEquiv.piFinSuccAbove (fun x => ℝ) i).symm x) ∂volume = …
  exact integral_prod_symm _ (h.integrable_comp_of_integrable hg)

lemma insertNth_line (i : Fin (n+1)) (t : ℝ) (y : Vec n) :
    (i.insertNth t y : Vec (n+1)) = i.insertNth 0 y + t • Pi.single i 1 := by
  ext j; /-> j : Fin (n + 1)  ⊢ i.insertNth t y j = (i.insertNth 0 y + t • Pi.single i 1) j -/ cases j using i.succAboveCases <;> simp

lemma slice_bound (i : Fin (n+1)) {K : Set (Vec (n+1))} (hK : IsCompact K) :
    ∃ R : ℝ, 0 < R ∧ ∀ t y, R ≤ |t| → i.insertNth t y ∉ K := by
  obtain ⟨R, h0, hR⟩ := hK.isBounded.exists_pos_norm_lt
  --> R : ℝ;  h0 : R > 0;  hR : ∀ x ∈ K, ‖x‖ < R
  refine ⟨R, h0, fun t y ht h => ?_⟩
  --> t : ℝ;  y : Fin n → ℝ;  ht : R ≤ |t|;  h : i.insertNth t y ∈ K  ⊢ False
  have := (norm_le_pi_norm _ i).trans_lt (hR _ h)
  --> this : ‖i.insertNth t y i‖ < R
  simp at this; /-> this : |t| < R -/ linarith

lemma pd_zero {ψ : Vec N → ℝ} {x} (h : x ∉ tsupport ψ) (i) : pd i ψ x = 0 := by
  simp [pd, fderiv_of_notMem_tsupport ℝ h]

lemma contact_eq (ψ : Vec (n+1) → ℝ) (i : Fin (n+1)) (j : Fin n) :
    contact ψ i (i.succAbove j) = ∫ y : Vec n, ψ (i.insertNth (y j) y) ^ 2 := by
  have h := (volume_preserving_piFinSuccAbove (fun _ : Fin (n+1) => ℝ) i).symm
  --> h : MeasurePreserving (⇑(MeasurableEquiv.piFinSuccAbove (fun x => ℝ) i).symm) volume volume
  rw [contact, ← integral_indicator (by measurability), ← h.integral_comp']
  --> ⊢ ∫ (x : ℝ × (Fin n → ℝ)), {x | x i ∈ Set.Icc 0 1}.indicator (fun x => ψ (update x i (x (i.succAbove j))) ^ 2) ((MeasurableEquiv.piFinSuccAbove (fun x => ℝ) i).symm x) ∂volume = …
  have := integral_prod_mul (μ := volume) (ν := volume) ((Set.Icc (0:ℝ) 1).indicator fun _ => (1:ℝ))
    fun y : Vec n => ψ (i.insertNth (y j) y) ^ 2
  --> this : ∫ (z : ℝ × Vec n), (Set.Icc 0 1).indicator (fun x => 1) z.1 * ψ (i.insertNth (z.2 j) z.2) ^ 2 ∂volume.prod volume = (∫ (x : ℝ), (Set.Icc 0 1).indicator (fun x => 1) x) * ∫ (y : Vec n), ψ (i.insertNth (y j) y) ^ 2
  rw [integral_indicator_const _ measurableSet_Icc] at this
  --> this : … = volume.real (Set.Icc 0 1) • 1 * …
  simp only [volume_real_Icc, sub_zero, zero_le_one, sup_of_le_left, smul_eq_mul, mul_one, one_mul] at this
  --> this : ∫ (z : ℝ × Vec n), (Set.Icc 0 1).indicator (fun x => 1) z.1 * ψ (i.insertNth (z.2 j) z.2) ^ 2 ∂volume.prod volume = ∫ (y : Vec n), ψ (i.insertNth (y j) y) ^ 2
  rw [← this]
  --> ⊢ … = ∫ (z : ℝ × Vec n), (Set.Icc 0 1).indicator (fun x => 1) z.1 * ψ (i.insertNth (z.2 j) z.2) ^ 2 ∂volume.prod volume
  congr 1; ext p
  --> p : ℝ × (Fin n → ℝ)
  --> ⊢ {x | x i ∈ Set.Icc 0 1}.indicator … (… p) = (Set.Icc 0 1).indicator (fun x => 1) p.1 * ψ (i.insertNth (p.2 j) p.2) ^ 2
  simp [Set.indicator_apply, Fin.insertNthEquiv]

lemma step_integrable {ψ : Vec N → ℝ} (hψ : ContDiff ℝ ∞ ψ) (hs : HasCompactSupport ψ) (i) :
    Integrable fun x => 2 * ψ x * pd i ψ x :=
  ((continuous_const.mul hψ.continuous).mul (contDiff_pd hψ i).continuous).integrable_of_hasCompactSupport
    (HasCompactSupport.intro hs fun x hx => by simp [pd_zero hx])

lemma step_integral {ψ : Vec (n+1) → ℝ} (hψ : ContDiff ℝ ∞ ψ) (hs : HasCompactSupport ψ) (i j) :
    ∫ x, {x : Vec (n+1) | x j < x i}.indicator (fun x => 2 * ψ x * pd i ψ x) x
      = -(if j = i then 0 else contact ψ i j) := by
  cases j using i.succAboveCases with
  --> ⊢ ∫ (x : Vec (n + 1)), {x | x i < x i}.indicator (fun x => 2 * ψ x * pd i ψ x) x = -if i = i then 0 else contact ψ i i
  | x => simp
  | p j =>
  --> j : Fin n
  --> ⊢ ∫ (x : Vec (n + 1)), {x | x (i.succAbove j) < x i}.indicator (fun x => 2 * ψ x * pd i ψ x) x = -if i.succAbove j = i then 0 else contact ψ i (i.succAbove j)
  rw [if_neg (Fin.succAbove_ne _ _), contact_eq, ← integral_neg,
    integral_slices i ((step_integrable hψ hs i).indicator (by measurability))]
  --> ⊢ ∫ (y : Vec n) (t : ℝ), … (fun x => 2 * ψ x * pd i ψ x) (i.insertNth t y) = ∫ (a : Vec n), -ψ (i.insertNth (a j) a) ^ 2
  congr 1; ext y
  --> y : Vec n  ⊢ ∫ (t : ℝ), … = -ψ (i.insertNth (y j) y) ^ 2
  obtain ⟨R, -, hR⟩ := slice_bound i hs
  --> R : ℝ;  hR : ∀ (t : ℝ) (y : Fin n → ℝ), R ≤ |t| → i.insertNth t y ∉ tsupport ψ
  have h1 : ContDiff ℝ 1 fun t : ℝ => ψ (i.insertNth t y) ^ 2 := by
    have : ContDiff ℝ 1 ψ := hψ.of_le (by simp)
    simp (config := {singlePass := true}) only [insertNth_line]; /-> ⊢ ContDiff ℝ 1 fun t => ψ (i.insertNth 0 y + t • Pi.single i 1) ^ 2 -/ fun_prop
  have h2 : HasCompactSupport fun t : ℝ => ψ (i.insertNth t y) ^ 2 :=
    HasCompactSupport.intro (isCompact_closedBall 0 R) fun t ht => by
      --> t : ℝ;  ht : t ∉ Metric.closedBall 0 R  ⊢ ψ (i.insertNth t y) ^ 2 = 0
      rw [image_eq_zero_of_notMem_tsupport (hR t y (le_of_lt (by simpa using ht)))]; /-> ⊢ 0 ^ 2 = 0 -/ simp
  rw [← h2.integral_Ioi_deriv_eq h1, ← integral_indicator measurableSet_Ioi]
  --> ⊢ … = ∫ (x : ℝ), (Set.Ioi (y j)).indicator (deriv fun t => ψ (i.insertNth t y) ^ 2) x
  congr 1; ext t
  --> t : ℝ  ⊢ … = (Set.Ioi (y j)).indicator … t
  have h3 := (hasDerivAt_line (sdiff hψ) (i.insertNth 0 y) (Pi.single i 1) t).fun_pow 2
  --> h3 : HasDerivAt (fun i_1 => ψ (i.insertNth 0 y + i_1 • Pi.single i 1) ^ 2) (↑2 * ψ (i.insertNth 0 y + t • Pi.single i 1) ^ (2 - 1) * (fderiv ℝ ψ (i.insertNth 0 y + t • Pi.single i 1)) (Pi.single i 1)) t
  simp only [← insertNth_line] at h3
  --> h3 : HasDerivAt (fun i_1 => ψ (i.insertNth i_1 y) ^ 2) (↑2 * ψ (i.insertNth t y) ^ (2 - 1) * (fderiv ℝ ψ (i.insertNth t y)) (Pi.single i 1)) t
  simp only [Set.indicator_apply, h3.deriv]
  --> ⊢ (if i.insertNth t y ∈ {x | x (i.succAbove j) < x i} then 2 * ψ (i.insertNth t y) * pd i ψ (i.insertNth t y) else 0) = if t ∈ Set.Ioi (y j) then ↑2 * ψ (i.insertNth t y) ^ (2 - 1) * (fderiv ℝ ψ (i.insertNth t y)) (Pi.single i 1) else 0
  simp [pd]

lemma contact_symm {ψ : Vec N → ℝ} (h : ∀ i j : Fin N, ∀ x, ψ (x ∘ Equiv.swap i j) = ψ x) (i j) :
    contact ψ i j = contact ψ j i := by
  unfold contact
  --> ⊢ ∫ (x : Fin N → ℝ) in {x | x i ∈ Set.Icc 0 1}, ψ (update x i (x j)) ^ 2 = ∫ (x : Fin N → ℝ) in {x | x j ∈ Set.Icc 0 1}, ψ (update x j (x i)) ^ 2
  rw [← integral_indicator (by measurability), ← integral_indicator (by measurability),
    ← (volume_measurePreserving_piCongrLeft (fun _ : Fin N => ℝ) (Equiv.swap i j)).symm.integral_comp']
  --> ⊢ ∫ (x : Fin N → ℝ), {x | x i ∈ Set.Icc 0 1}.indicator (fun x => ψ (update x i (x j)) ^ 2) ((MeasurableEquiv.piCongrLeft (fun x => ℝ) (Equiv.swap i j)).symm x) = ∫ (x : Fin N → ℝ), {x | x j ∈ Set.Icc 0 1}.indicator (fun x => ψ (update x j (x i)) ^ 2) x
  congr 1; ext x
  --> x : Fin N → ℝ
  --> ⊢ {x | x i ∈ Set.Icc 0 1}.indicator (fun x => ψ (update x i (x j)) ^ 2) ((MeasurableEquiv.piCongrLeft (fun x => ℝ) (Equiv.swap i j)).symm x) = {x | x j ∈ Set.Icc 0 1}.indicator (fun x => ψ (update x j (x i)) ^ 2) x
  have e : (MeasurableEquiv.piCongrLeft (fun _ : Fin N => ℝ) (Equiv.swap i j)).symm x = x ∘ Equiv.swap i j := rfl
  --> e : (MeasurableEquiv.piCongrLeft (fun x => ℝ) (Equiv.swap i j)).symm x = x ∘ ⇑(Equiv.swap i j)
  simp only [e, Set.indicator_apply]
  --> ⊢ (if x ∘ ⇑(Equiv.swap i j) ∈ {x | x i ∈ Set.Icc 0 1} then ψ (update (x ∘ ⇑(Equiv.swap i j)) i ((x ∘ ⇑(Equiv.swap i j)) j)) ^ 2 else 0) = if x ∈ {x | x j ∈ Set.Icc 0 1} then ψ (update x j (x i)) ^ 2 else 0
  rw [← h i j (update x j (x i)), update_comp_equiv]
  --> ⊢ … = if x ∈ {x | x j ∈ Set.Icc 0 1} then ψ (update (x ∘ ⇑(Equiv.swap i j)) ((Equiv.symm (Equiv.swap i j)) j) (x i)) ^ 2 else 0
  simp

lemma rk_eq {x : Vec N} (hx : Injective x) (i) : ((rk x i : ℕ) : ℝ) = ∑ j, if x j < x i then 1 else 0 := by
  have h1 := (srt_mono x).strictMono_of_injective (hx.comp (Tuple.sort x).injective)
  --> h1 : StrictMono (srt x)
  rw [← Equiv.sum_comp (Tuple.sort x), ← srt_rk x i]
  --> ⊢ ↑↑(rk x i) = ∑ i_1, if x ((Tuple.sort x) i_1) < srt x (rk x i) then 1 else 0
  change _ = ∑ a, if srt x a < srt x (rk x i) then (1:ℝ) else 0
  --> ⊢ ↑↑(rk x i) = ∑ a, if srt x a < srt x (rk x i) then 1 else 0
  simp [h1.lt_iff_lt, filter_gt_eq_Iio]

/-- A vector field on the ordered chamber whose symmetric extension is continuous. -/
structure Glue (W : Fin N → Vec N → ℝ) : Prop where
  smooth : ∀ a, ContDiff ℝ ∞ (W a)
  glue : ∀ y a b, Monotone y → y a = y b → W a y = W b y

lemma Glue.continuous {W : Fin N → Vec N → ℝ} (h : Glue W) (i) : Continuous fun x => W (rk x i) (srt x) := by
  refine (locallyFinite_of_finite fun σ : Perm (Fin N) => {x : Vec N | Monotone (x ∘ σ)}).continuous
    (Set.eq_univ_of_forall fun x => Set.mem_iUnion.2 ⟨_, Tuple.monotone_sort x⟩)
    (fun σ => isClosed_monotone.preimage (f := fun x : Vec N => x ∘ σ) (by fun_prop)) fun σ => ?_
  --> σ : Perm (Fin N)  ⊢ ContinuousOn (fun x => W (rk x i) (srt x)) {x | Monotone (x ∘ ⇑σ)}
  refine ((h.smooth (σ.symm i)).continuous.comp (f := fun x : Vec N => x ∘ σ) (by fun_prop)).continuousOn.congr fun x hx => ?_
  --> x : Vec N;  hx : x ∈ {x | Monotone (x ∘ ⇑σ)}
  --> ⊢ W (rk x i) (srt x) = (W ((Equiv.symm σ) i) ∘ fun x => x ∘ ⇑σ) x
  have e : x ∘ σ = srt x := Tuple.comp_sort_eq_comp_iff_monotone.2 hx
  simp only [comp_apply, e]
  --> ⊢ W (rk x i) (srt x) = W ((Equiv.symm σ) i) (srt x)
  exact h.glue _ _ _ (srt_mono x) (by rw [srt_rk, ← e]; /-> ⊢ x i = (x ∘ ⇑σ) ((Equiv.symm σ) i) -/ simp)

lemma Glue.parts {W : Fin (n+1) → Vec (n+1) → ℝ} (h : Glue W) {ψ : Vec (n+1) → ℝ} (hψ : ContDiff ℝ ∞ ψ)
    (hs : HasCompactSupport ψ) (i) :
    let g := fun x => 2 * ψ x * pd i ψ x * W (rk x i) (srt x) + ψ x ^ 2 * pd (rk x i) (W (rk x i)) (srt x)
    Integrable g ∧ ∫ x, g x = 0 := by
  intro g
  --> g : Vec (n + 1) → ℝ  ⊢ Integrable g volume ∧ ∫ (x : Vec (n + 1)), g x = 0
  have hg : Integrable g := by
    refine integrable_piece (fun σ x => 2 * ψ x * pd i ψ x * W (σ.symm i) (x ∘ σ) + ψ x ^ 2 * pd (σ.symm i) (W (σ.symm i)) (x ∘ σ))
      (fun σ => ?_) hs fun σ x hx => by simp [image_eq_zero_of_notMem_tsupport hx]
    --> σ : Perm (Fin (n + 1))
    --> ⊢ Continuous fun x => 2 * ψ x * pd i ψ x * W ((Equiv.symm σ) i) (x ∘ ⇑σ) + ψ x ^ 2 * pd ((Equiv.symm σ) i) (W ((Equiv.symm σ) i)) (x ∘ ⇑σ)
    have := hψ.continuous
    --> this : Continuous ψ
    have := (contDiff_pd hψ i).continuous
    --> this : Continuous (pd i ψ)
    have := (h.smooth (σ.symm i)).continuous
    --> this : Continuous (W ((Equiv.symm σ) i))
    have := (contDiff_pd (h.smooth (σ.symm i)) (σ.symm i)).continuous
    --> this : Continuous (pd ((Equiv.symm σ) i) (W ((Equiv.symm σ) i)))
    fun_prop
  refine ⟨hg, ?_⟩
  --> ⊢ ∫ (x : Vec (n + 1)), g x = 0
  rw [integral_slices i hg]
  --> ⊢ ∫ (y : Vec n) (t : ℝ), g (i.insertNth t y) = 0
  apply integral_eq_zero_of_ae
  --> ⊢ (fun a => ∫ (t : ℝ), g (i.insertNth t a)) =ᵐ[volume] 0
  obtain ⟨R, hR0, hR⟩ := slice_bound i hs
  --> R : ℝ;  hR0 : 0 < R;  hR : ∀ (t : ℝ) (y : Fin n → ℝ), R ≤ |t| → i.insertNth t y ∉ tsupport ψ
  filter_upwards [ae_injective n] with y hy
  --> y : Vec n;  hy : Injective y  ⊢ ∫ (t : ℝ), g (i.insertNth t y) = 0 y
  have h0 : ∀ t, R ≤ |t| → ψ (i.insertNth t y) = 0 := fun t ht => image_eq_zero_of_notMem_tsupport (hR t y ht)
  by_cases hi : Integrable fun t => g (i.insertNth t y)
  swap; /-> hi : ¬Integrable (fun t => g (i.insertNth t y)) volume -/ exact integral_undef hi
  --> hi : Integrable (fun t => g (i.insertNth t y)) volume
  have hc : Continuous fun t : ℝ => (i.insertNth t y : Vec (n+1)) := by fun_prop
  rw [← intervalIntegral.integral_eq_integral_of_support_subset (a := -R) (b := R),
    integral_eq_of_hasDerivAt_off_countable
      (fun t => ψ (i.insertNth t y) ^ 2 * W (rk (i.insertNth t y) i) (srt (i.insertNth t y))) _
      (Set.countable_range y) (((hψ.continuous.pow 2).mul (h.continuous i)).comp hc).continuousOn ?_ hi.intervalIntegrable]
  --> ⊢ ψ (i.insertNth R y) ^ 2 * W (rk (i.insertNth R y) i) (srt (i.insertNth R y)) - ψ (i.insertNth (-R) y) ^ 2 * W (rk (i.insertNth (-R) y) i) (srt (i.insertNth (-R) y)) = 0 y
  · simp [h0 R (le_abs_self R), h0 (-R) (by simp [le_abs_self])]
  --> ⊢ ∀ x ∈ Set.Ioo (min (-R) R) (max (-R) R) \ Set.range y, HasDerivAt (fun t => ψ (i.insertNth t y) ^ 2 * W (rk (i.insertNth t y) i) (srt (i.insertNth t y))) (g (i.insertNth x y)) x
  · rintro t ⟨-, ht⟩
    --> t : ℝ;  ht : t ∉ Set.range y  ⊢ HasDerivAt … (g (i.insertNth t y)) t
    have hx : Injective (i.insertNth t y : Vec (n+1)) := by
      intro a b
      --> a b : Fin (n + 1)  ⊢ i.insertNth t y a = i.insertNth t y b → a = b
      cases a using i.succAboveCases <;> cases b using i.succAboveCases <;> simp
      --> j✝ : Fin n  ⊢ ¬t = y j✝
      · exact fun e => ht ⟨_, e.symm⟩
      --> j✝ : Fin n  ⊢ ¬y j✝ = t
      · exact fun e => ht ⟨_, e⟩
      --> j✝¹ j✝ : Fin n  ⊢ y j✝¹ = y j✝ → j✝¹ = j✝
      · exact fun e => hy e
    set x : Vec (n+1) := i.insertNth t y with hxe
    --> ⊢ HasDerivAt (fun t => ψ (i.insertNth t y) ^ 2 * W (rk (i.insertNth t y) i) (srt (i.insertNth t y))) (g x) t
    have h3 := (hasDerivAt_line (sdiff hψ) (i.insertNth 0 y) (Pi.single i 1) t).fun_pow 2
    --> h3 : HasDerivAt (fun i_1 => ψ (i.insertNth 0 y + i_1 • Pi.single i 1) ^ 2) (↑2 * ψ (i.insertNth 0 y + t • Pi.single i 1) ^ (2 - 1) * (fderiv ℝ ψ (i.insertNth 0 y + t • Pi.single i 1)) (Pi.single i 1)) t
    simp only [← insertNth_line] at h3
    --> h3 : HasDerivAt (fun i_1 => ψ (i.insertNth i_1 y) ^ 2) (↑2 * ψ (i.insertNth t y) ^ (2 - 1) * (fderiv ℝ ψ (i.insertNth t y)) (Pi.single i 1)) t
    have h4 := hasDerivAt_line (sdiff (h.smooth (rk x i))) ((i.insertNth 0 y : Vec (n+1)) ∘ Tuple.sort x) (Pi.single (rk x i) 1) t
    --> h4 : HasDerivAt (fun t => W (rk x i) (i.insertNth 0 y ∘ ⇑(Tuple.sort x) + t • Pi.single (rk x i) 1)) ((fderiv ℝ (W (rk x i)) (i.insertNth 0 y ∘ ⇑(Tuple.sort x) + t • Pi.single (rk x i) 1)) (Pi.single (rk x i) 1)) t
    have e : ∀ s : ℝ, (i.insertNth 0 y : Vec (n+1)) ∘ Tuple.sort x + s • Pi.single (rk x i) 1 = (i.insertNth s y : Vec (n+1)) ∘ Tuple.sort x := by
      intro s; rw [insertNth_line i s]; ext a
      --> s : ℝ;  a : Fin (n + 1)
      --> ⊢ (i.insertNth 0 y ∘ ⇑(Tuple.sort x) + s • Pi.single (rk x i) 1) a = ((i.insertNth 0 y + s • Pi.single i 1) ∘ ⇑(Tuple.sort x)) a
      simp [Pi.single_apply, rk, Equiv.eq_symm_apply]
    simp only [e] at h4
    --> h4 : HasDerivAt (fun t => W (rk x i) (i.insertNth t y ∘ ⇑(Tuple.sort x))) ((fderiv ℝ (W (rk x i)) (i.insertNth t y ∘ ⇑(Tuple.sort x))) (Pi.single (rk x i) 1)) t
    refine ((h3.fun_mul h4).congr_deriv (by simp [g, pd, srt, hxe])).congr_of_eventuallyEq ?_
    --> ⊢ … =ᶠ[𝓝 t] fun i_1 => ψ (i.insertNth i_1 y) ^ 2 * W (rk x i) (i.insertNth i_1 y ∘ ⇑(Tuple.sort x))
    filter_upwards [(hc.tendsto t).eventually (sort_eventually hx)] with s hs
    --> s : ℝ;  hs : Tuple.sort (i.insertNth s y) = Tuple.sort (i.insertNth t y)
    --> ⊢ ψ (i.insertNth s y) ^ 2 * W (rk (i.insertNth s y) i) (srt (i.insertNth s y)) = ψ (i.insertNth s y) ^ 2 * W (rk x i) (i.insertNth s y ∘ ⇑(Tuple.sort x))
    simp only [rk, srt, hs, hxe]
  --> ⊢ (support fun t => g (i.insertNth t y)) ⊆ Set.Ioc (-R) R
  · intro t ht
    --> t : ℝ;  ht : t ∈ support fun t => g (i.insertNth t y)  ⊢ t ∈ Set.Ioc (-R) R
    have : |t| < R := not_le.1 fun h => ht (by simp [g, h0 t h])
    exact ⟨(abs_lt.1 this).1, (abs_lt.1 this).2.le⟩

lemma rank_parts {ψ : Vec (n+1) → ℝ} (hψ : ContDiff ℝ ∞ ψ) (hs : HasCompactSupport ψ)
    (hsym : ∀ i j, ∀ x, ψ (x ∘ Equiv.swap i j) = ψ x) :
    let g := fun x => ∑ i, 2 * ψ x * pd i ψ x * (rk x i : ℕ)
    Integrable g ∧ ∫ x, g x = -(2 * ∑ i, ∑ j ∈ Iio i, contact ψ i j) := by
  intro g
  --> g : Vec (n + 1) → ℝ
  --> ⊢ Integrable g volume ∧ ∫ (x : Vec (n + 1)), g x = -(2 * ∑ i, ∑ j < i, contact ψ i j)
  have e : g =ᵐ[volume] fun x => ∑ i, ∑ j, {x : Vec (n+1) | x j < x i}.indicator (fun x => 2 * ψ x * pd i ψ x) x := by
    filter_upwards [ae_injective (n+1)] with x hx
    --> x : Vec (n + 1);  hx : Injective x
    --> ⊢ g x = ∑ i, ∑ j, {x | x j < x i}.indicator (fun x => 2 * ψ x * pd i ψ x) x
    simp only [g, rk_eq hx, mul_sum, Set.indicator_apply]
    --> ⊢ (∑ x_1, ∑ i, 2 * ψ x * pd x_1 ψ x * if x i < x x_1 then 1 else 0) = ∑ x_1, ∑ x_2, if x ∈ {x | x x_2 < x x_1} then 2 * ψ x * pd x_1 ψ x else 0
    simp
  have hi : ∀ i j, Integrable ({x : Vec (n+1) | x j < x i}.indicator (fun x => 2 * ψ x * pd i ψ x)) :=
    fun i j => (step_integrable hψ hs i).indicator (by measurability)
  have hi' := fun i => integrable_finsetSum univ fun j _ => hi i j
  --> hi' : ∀ (i : Fin (n + 1)), Integrable (fun a => ∑ i_1, {x | x i_1 < x i}.indicator (fun x => 2 * ψ x * pd i ψ x) a) volume
  refine ⟨(integrable_finsetSum univ fun i _ => hi' i).congr e.symm, ?_⟩
  --> ⊢ ∫ (x : Vec (n + 1)), g x = -(2 * ∑ i, ∑ j < i, contact ψ i j)
  rw [integral_congr_ae e, integral_finsetSum _ fun i _ => hi' i]
  --> ⊢ ∑ i, ∫ (a : Vec (n + 1)), ∑ i_1, {x | x i_1 < x i}.indicator (fun x => 2 * ψ x * pd i ψ x) a ∂volume = -(2 * ∑ i, ∑ j < i, contact ψ i j)
  simp only [integral_finsetSum _ fun j _ => hi _ j, step_integral hψ hs, sum_neg_distrib, ← filter_gt_eq_Iio, sum_filter]
  --> ⊢ (-∑ x, ∑ x_1, if x_1 = x then 0 else contact ψ x x_1) = -(2 * ∑ x, ∑ a, if a < x then contact ψ x a else 0)
  rw [two_mul]
  --> ⊢ … = -((∑ x, …) + ∑ x, ∑ a, if a < x then contact ψ x a else 0)
  nth_rw 3 [sum_comm]
  --> ⊢ … = -(… + ∑ y, ∑ x, if y < x then contact ψ x y else 0)
  simp only [← sum_add_distrib]
  --> ⊢ … = -∑ x, ∑ x_1, ((if x_1 < x then contact ψ x x_1 else 0) + if x < x_1 then contact ψ x_1 x else 0)
  congr 1
  --> ⊢ (∑ x, ∑ x_1, if x_1 = x then 0 else contact ψ x x_1) = ∑ x, ∑ x_1, ((if x_1 < x then contact ψ x x_1 else 0) + if x < x_1 then contact ψ x_1 x else 0)
  refine sum_congr rfl fun i _ => sum_congr rfl fun j _ => ?_
  --> i : Fin (n + 1);  x✝¹ : i ∈ univ;  j : Fin (n + 1);  x✝ : j ∈ univ
  --> ⊢ (if j = i then 0 else contact ψ i j) = (if j < i then contact ψ i j else 0) + if i < j then contact ψ j i else 0
  rcases lt_trichotomy i j with h | rfl | h
  --> h : i < j
  · simp [h, h.not_gt, h.ne', contact_symm hsym i j]
  --> ⊢ (if i = i then 0 else contact ψ i i) = (if i < i then contact ψ i i else 0) + if i < i then contact ψ i i else 0
  · simp
  --> h : j < i
  · simp [h, h.not_gt, h.ne]

/-- The sum of squares. -/
def sos (W : Fin N → Vec N → ℝ) (ψ : Vec N → ℝ) (x : Vec N) : ℝ :=
  ∑ i, (pd i ψ x - (W (rk x i) (srt x) + coupling * (rk x i : ℕ)) * ψ x) ^ 2

lemma Glue.identity {W : Fin (n+1) → Vec (n+1) → ℝ} (h : Glue W) {ψ : Vec (n+1) → ℝ} (hψ : ContDiff ℝ ∞ ψ)
    (hs : HasCompactSupport ψ) (hsym : ∀ i j, ∀ x, ψ (x ∘ Equiv.swap i j) = ψ x) {E : ℝ}
    (hE : ∀ x, ψ x ≠ 0 → ∑ a, (pd a (W a) (srt x) + (W a (srt x) + coupling * (a : ℕ)) ^ 2) = -E) :
    energy ψ = E * (∫ x, ψ x ^ 2) + ∫ x, sos W ψ x := by
  have h1 := fun i => h.parts hψ hs i
  --> h1 : ∀ (i : Fin (n + 1)), have g := fun x => 2 * ψ x * pd i ψ x * W (rk x i) (srt x) + ψ x ^ 2 * pd (rk x i) (W (rk x i)) (srt x); Integrable g volume ∧ ∫ (x : Vec (n + 1)), g x = 0
  obtain ⟨h2, e2⟩ := rank_parts hψ hs hsym
  --> h2 : Integrable (fun x => ∑ i, 2 * ψ x * pd i ψ x * ↑↑(rk x i)) volume
  --> e2 : ∫ (x : Vec (n + 1)), (fun x => ∑ i, 2 * ψ x * pd i ψ x * ↑↑(rk x i)) x = -(2 * ∑ i, ∑ j < i, contact ψ i j)
  dsimp only at h1 e2
  --> h1 : ∀ (i : Fin (n + 1)), Integrable (fun x => …) volume ∧ ∫ (x : Vec (n + 1)), 2 * ψ x * pd i ψ x * W (rk x i) (srt x) + ψ x ^ 2 * pd (rk x i) (W (rk x i)) (srt x) = 0
  --> e2 : ∫ (x : Vec (n + 1)), ∑ i, 2 * ψ x * pd i ψ x * ↑↑(rk x i) = -(2 * ∑ i, ∑ j < i, contact ψ i j)
  have h3 : Integrable fun x => ∑ i, pd i ψ x ^ 2 :=
    (continuous_finsetSum _ fun i _ => (contDiff_pd hψ i).continuous.pow 2).integrable_of_hasCompactSupport
      (HasCompactSupport.intro hs fun x hx => by simp [pd_zero hx])
  have h4 : Integrable fun x => ψ x ^ 2 := (hψ.continuous.pow 2).integrable_of_hasCompactSupport
      (HasCompactSupport.intro hs fun x hx => by simp [image_eq_zero_of_notMem_tsupport hx])
  have h5 := integrable_finsetSum univ fun i _ => (h1 i).1
  --> h5 : Integrable (fun a => ∑ i, (2 * ψ a * pd i ψ a * W (rk a i) (srt a) + ψ a ^ 2 * pd (rk a i) (W (rk a i)) (srt a))) volume
  have e : ∀ x, sos W ψ x = ∑ i, pd i ψ x ^ 2 - E * ψ x ^ 2 - coupling * ∑ i, 2 * ψ x * pd i ψ x * (rk x i : ℕ)
      - ∑ i, (2 * ψ x * pd i ψ x * W (rk x i) (srt x) + ψ x ^ 2 * pd (rk x i) (W (rk x i)) (srt x)) := by
    intro x
    --> x : Vec (n + 1)
    by_cases hx : ψ x = 0
    --> hx : ψ x = 0
    · simp [sos, hx]
    --> hx : ¬ψ x = 0
    rw [← neg_eq_iff_eq_neg.2 (hE x hx), ← Equiv.sum_comp (Tuple.sort x).symm fun a => pd a (W a) (srt x) + _]
    --> ⊢ sos W ψ x = ∑ i, pd i ψ x ^ 2 - (-∑ i, (pd ((Equiv.symm (Tuple.sort x)) i) (W ((Equiv.symm (Tuple.sort x)) i)) (srt x) + (W ((Equiv.symm (Tuple.sort x)) i) (srt x) + coupling * ↑↑((Equiv.symm (Tuple.sort x)) i)) ^ 2)) * ψ x ^ 2 - … - …
    simp only [sos, ← sum_neg_distrib, sum_mul, mul_sum, ← sum_sub_distrib, rk]
    exact sum_congr rfl fun i _ => by ring
  simp only [e]
  --> ⊢ energy ψ = (E * ∫ (x : Vec (n + 1)), ψ x ^ 2) + ∫ (x : Vec (n + 1)), ∑ i, pd i ψ x ^ 2 - E * ψ x ^ 2 - coupling * ∑ i, 2 * ψ x * pd i ψ x * ↑↑(rk x i) - ∑ i, (2 * ψ x * pd i ψ x * W (rk x i) (srt x) + ψ x ^ 2 * pd (rk x i) (W (rk x i)) (srt x))
  rw [integral_sub (by exact (h3.sub (h4.const_mul E)).sub (h2.const_mul _)) h5,
    integral_sub (by exact h3.sub (h4.const_mul E)) (h2.const_mul _), integral_sub h3 (h4.const_mul E),
    integral_const_mul, integral_const_mul, e2, integral_finsetSum _ fun i _ => (h1 i).1]
  --> ⊢ energy ψ = (E * ∫ (x : Vec (n + 1)), ψ x ^ 2) + (((∫ (a : Vec (n + 1)), ∑ i, pd i ψ a ^ 2) - E * ∫ (a : Vec (n + 1)), ψ a ^ 2) - coupling * -(2 * ∑ i, ∑ j < i, contact ψ i j) - ∑ i, ∫ (a : Vec (n + 1)), 2 * ψ a * pd i ψ a * W (rk a i) (srt a) + ψ a ^ 2 * pd (rk a i) (W (rk a i)) (srt a))
  simp only [fun i => (h1 i).2, sum_const_zero]
  --> ⊢ energy ψ = (E * ∫ (x : Vec (n + 1)), ψ x ^ 2) + ((… - E * ∫ (x : Vec (n + 1)), ψ x ^ 2) - … - 0)
  simp only [energy, kinetic, pd]; /-> ⊢ (∫ (x : Fin (n + 1) → ℝ), ∑ i, (fderiv ℝ ψ x) (Pi.single i 1) ^ 2) + 2 * coupling * ∑ i, ∑ j < i, contact ψ i j = (E * ∫ (x : Vec (n + 1)), ψ x ^ 2) + (((∫ (a : Vec (n + 1)), ∑ i, (fderiv ℝ ψ a) (Pi.single i 1) ^ 2) - E * ∫ (x : Vec (n + 1)), ψ x ^ 2) - … - 0) -/ ring

/-- The energy is `E` plus a sum of squares, for states that fit on the ring. -/
theorem Sol.identity {L E : ℝ} {F : Vec (n+2) → ℝ} (h : Sol coupling L E F) (hF : ∀ x ∈ Alc n L, 0 < F x) :
    ∃ W : Fin (n+2) → Vec (n+2) → ℝ, (∀ a, Continuous (W a)) ∧
      (∀ y ∈ Alc n L, ∀ a, (W a y + coupling * (a : ℕ)) * F y = pd a F y) ∧
      ∀ ψ : Vec (n+2) → ℝ, ContDiff ℝ ∞ ψ → HasCompactSupport ψ → (∀ i j, ∀ x, ψ (x ∘ Equiv.swap i j) = ψ x) →
        (∀ x, ψ x ≠ 0 → srt x ∈ Alc n L) → energy ψ = E * (∫ x, ψ x ^ 2) + ∫ x, sos W ψ x := by
  have hs := h.smooth
  --> hs : ContDiff ℝ ∞ F
  obtain ⟨m, hm, hmF⟩ : ∃ m, 0 < m ∧ ∀ x ∈ Alc n L, m < F x := by
    obtain ⟨m, hm, h1⟩ := (isCompact_Alc (n := n) (L := L) 0 0).exists_forall_le' hs.continuous.continuousOn fun x hx => hF x hx.1
    --> m : ℝ;  hm : 0 < m;  h1 : ∀ b ∈ Alc n L ∩ {x | x 0 ∈ Set.Icc 0 0}, m ≤ F b
    refine ⟨m / 2, by positivity, fun x hx => ?_⟩
    --> x : Vec (n + 2);  hx : x ∈ Alc n L  ⊢ m / 2 < F x
    have := h1 (x + fun _ => -x 0) ⟨fun a => by rw [gap_transl]; exact hx a, by simp⟩
    --> this : m ≤ F (x + fun x_1 => -x 0)
    rw [h.transl] at this; /-> this : m ≤ F x -/ linarith
  let ι : Vec (n+2) → ℝ := fun y => F y / (F y ^ 2 + expNegInvGlue (m - F y))
  have hι : ContDiff ℝ ∞ ι := hs.div ((hs.pow 2).add (expNegInvGlue.contDiff.comp (contDiff_const.sub hs))) fun y => by
    --> y : Vec (n + 2)  ⊢ F y ^ 2 + expNegInvGlue (m - F y) ≠ 0
    by_cases h0 : F y = 0
    --> h0 : F y = 0
    · simpa [h0] using hm
    --> h0 : ¬F y = 0
    · have := expNegInvGlue.nonneg (m - F y); /-> this : 0 ≤ expNegInvGlue (m - F y) -/ positivity
  let W : Fin (n+2) → Vec (n+2) → ℝ := fun a y => (pd a F y - coupling * (a : ℕ) * F y) * ι y
  have hW : ∀ a y, m < F y → W a y = pd a F y / F y - coupling * (a : ℕ) := by
    intro a y hy
    --> a : Fin (n + 2);  y : Vec (n + 2);  hy : m < F y
    have : F y ≠ 0 := (hm.trans hy).ne'
    simp only [W, ι, expNegInvGlue.zero_of_nonpos (sub_nonpos.2 hy.le), add_zero]; /-> ⊢ (pd a F y - coupling * ↑↑a * F y) * (F y / F y ^ 2) = pd a F y / F y - coupling * ↑↑a -/ field_simp
  have hG : Glue W := by
    refine ⟨fun a => ((contDiff_pd hs a).sub (contDiff_const.mul hs)).mul hι, fun y a b hy e => ?_⟩
    --> y : Fin (n + 2) → ℝ;  a b : Fin (n + 2);  hy : Monotone y;  e : y a = y b  ⊢ W a y = W b y
    wlog hab : a ≤ b generalizing a b
    --> this : ∀ (a b : Fin (n + 2)), y a = y b → a ≤ b → W a y = W b y;  hab : ¬a ≤ b
    · exact (this b a e.symm (le_of_not_ge hab)).symm
    --> hab : a ≤ b
    induction b using Fin.induction with
    --> e : y a = y 0;  hab : a ≤ 0  ⊢ W a y = W 0 y
    | zero => rw [Fin.le_zero_iff.1 hab]
    | succ b ih =>
      --> b : Fin (n + 1);  ih : y a = y b.castSucc → a ≤ b.castSucc → W a y = W b.castSucc y
      --> e : y a = y b.succ;  hab : a ≤ b.succ  ⊢ W a y = W b.succ y
      rcases hab.eq_or_lt with rfl | hab
      --> ih : y b.succ = y b.castSucc → b.succ ≤ b.castSucc → W b.succ y = W b.castSucc y
      --> e : y b.succ = y b.succ;  hab : b.succ ≤ b.succ  ⊢ W b.succ y = W b.succ y
      · rfl
      --> hab : a < b.succ
      have h1 := Fin.le_castSucc_iff.2 hab
      --> h1 : a ≤ b.castSucc
      have h2 : y a = y b.castSucc := le_antisymm (hy h1) (e ▸ hy (Fin.castSucc_le_succ b))
      have h3 := h.robin y b.castSucc (by rw [gap_castSucc]; /-> ⊢ y b.succ - y b.castSucc = 0 -/ linarith)
      --> h3 : pd (b.castSucc + 1) F y - pd b.castSucc F y = coupling * F y
      rw [Fin.coeSucc_eq_succ] at h3
      --> h3 : pd b.succ F y - pd b.castSucc F y = coupling * F y
      rw [ih h2 h1]
      --> ⊢ W b.castSucc y = W b.succ y
      simp only [W, Fin.val_succ, Fin.val_castSucc]; push_cast
      --> ⊢ (pd b.castSucc F y - coupling * ↑↑b * F y) * ι y = (pd b.succ F y - coupling * (↑↑b + 1) * F y) * ι y
      linear_combination -ι y * h3
  refine ⟨W, fun a => (hG.smooth a).continuous, fun y hy a => ?_, fun ψ h1 h2 h3 h4 => hG.identity h1 h2 h3 fun x hx => ?_⟩
  --> y : Vec (n + 2);  hy : y ∈ Alc n L;  a : Fin (n + 2)  ⊢ (W a y + coupling * ↑↑a) * F y = pd a F y
  · rw [hW a y (hmF y hy), sub_add_cancel, div_mul_cancel₀ _ (hF y hy).ne']
  --> ψ : Vec (n + 2) → ℝ;  h1 : ContDiff ℝ ∞ ψ;  h2 : HasCompactSupport ψ
  --> h3 : ∀ (i j : Fin (n + 2)) (x : Fin (n + 2) → ℝ), ψ (x ∘ ⇑(Equiv.swap i j)) = ψ x
  --> h4 : ∀ (x : Vec (n + 2)), ψ x ≠ 0 → srt x ∈ Alc n L;  x : Vec (n + 1 + 1);  hx : ψ x ≠ 0
  --> ⊢ ∑ a, (pd a (W a) (srt x) + (W a (srt x) + coupling * ↑↑a) ^ 2) = -E
  have hy := h4 x hx
  --> hy : srt x ∈ Alc n L
  generalize srt x = y at hy
  --> y : Vec (n + 1 + 1);  hy : y ∈ Alc n L  ⊢ ∑ a, (pd a (W a) y + (W a y + coupling * ↑↑a) ^ 2) = -E
  have h0 := (hF y hy).ne'
  --> h0 : F y ≠ 0
  have : ∀ a, pd a (W a) y + (W a y + coupling * (a : ℕ)) ^ 2 = pd a (pd a F) y / F y := by
    intro a
    --> a : Fin (n + 2)
    have h5 := ((hasDerivAt_pd (sdiff (contDiff_pd hs a)) y a).fun_div (hasDerivAt_pd (sdiff hs) y a) (by simpa using h0)).sub_const (coupling * (a : ℕ))
    --> h5 : HasDerivAt (fun x => pd a F (y + x • Pi.single a 1) / F (y + x • Pi.single a 1) - coupling * ↑↑a) ((pd a (pd a F) y * F (y + 0 • Pi.single a 1) - pd a F (y + 0 • Pi.single a 1) * pd a F y) / F (y + 0 • Pi.single a 1) ^ 2) 0
    rw [pd_eq (sdiff (hG.smooth a)) (h5.congr_of_eventuallyEq ?_), hW a y (hmF y hy)]
    --> ⊢ (pd a (pd a F) y * F (y + 0 • Pi.single a 1) - pd a F (y + 0 • Pi.single a 1) * pd a F y) / F (y + 0 • Pi.single a 1) ^ 2 + (pd a F y / F y - coupling * ↑↑a + coupling * ↑↑a) ^ 2 = pd a (pd a F) y / F y
    · simp only [zero_smul, add_zero]; field_simp; /-> ⊢ pd a (pd a F) y * F y - pd a F y ^ 2 + (pd a F y - F y * coupling * ↑↑a + F y * coupling * ↑↑a) ^ 2 = pd a (pd a F) y * F y -/ ring
    --> ⊢ (fun t => W a (y + t • Pi.single a 1)) =ᶠ[𝓝 0] fun x => pd a F (y + x • Pi.single a 1) / F (y + x • Pi.single a 1) - coupling * ↑↑a
    · filter_upwards [continuousAt_const.eventually_lt (hasDerivAt_pd (sdiff hs) y a).continuousAt (by simpa using hmF y hy)] with t ht
      --> t : ℝ;  ht : m < F (y + t • Pi.single a 1)
      --> ⊢ W a (y + t • Pi.single a 1) = pd a F (y + t • Pi.single a 1) / F (y + t • Pi.single a 1) - coupling * ↑↑a
      exact hW _ _ ht
  simp only [this]
  --> ⊢ ∑ x, pd x (pd x F) y / F y = -E
  rw [← sum_div, h.pde, mul_div_cancel_right₀ _ h0]

theorem Sol.lower {L E : ℝ} {F : Vec (n+2) → ℝ} (h : Sol coupling L E F) (hF : ∀ x ∈ Alc n L, 0 < F x)
    {ψ : Vec (n+2) → ℝ} (hψ : IsState (n+2) ψ) (hs : support ψ ⊆ Set.Icc 0 fun _ => L) : E ≤ energy ψ := by
  obtain ⟨W, -, -, hW⟩ := h.identity hF
  --> W : Fin (n + 2) → Vec (n + 2) → ℝ
  --> hW : ∀ (ψ : Vec (n + 2) → ℝ), ContDiff ℝ ∞ ψ → HasCompactSupport ψ → (∀ (i j : Fin (n + 2)) (x : Fin (n + 2) → ℝ), ψ (x ∘ ⇑(Equiv.swap i j)) = ψ x) → (∀ (x : Vec (n + 2)), ψ x ≠ 0 → srt x ∈ Alc n L) → energy ψ = (E * ∫ (x : Vec (n + 2)), ψ x ^ 2) + ∫ (x : Vec (n + 2)), sos W ψ x
  rw [hW ψ hψ.1 hψ.2.1 hψ.2.2.1 fun x hx => mem_Alc.2 ⟨srt_mono x, ?_⟩, hψ.2.2.2]
  --> ⊢ E ≤ E * 1 + ∫ (x : Vec (n + 2)), sos W ψ x
  · have : 0 ≤ ∫ x, sos W ψ x := integral_nonneg fun x => by unfold sos; /-> x : Vec (n + 2)  ⊢ 0 x ≤ ∑ i, (pd i ψ x - (W (rk x i) (srt x) + coupling * ↑↑(rk x i)) * ψ x) ^ 2 -/ positivity
    linarith
  --> x : Vec (n + 2);  hx : ψ x ≠ 0  ⊢ srt x (Fin.last (n + 1)) ≤ srt x 0 + L
  · have h1 : 0 ≤ srt x 0 := (hs hx).1 _
    have h2 : srt x (Fin.last _) ≤ L := (hs hx).2 _
    --> h2 : srt x (Fin.last (n + 1)) ≤ L
    linarith

end LL
end

noncomputable section
namespace LL
open Real Finset Filter Topology MeasureTheory Equiv Function
open scoped ContDiff

/-! ## Trial states: hard walls cost a bounded energy -/

variable {N n : ℕ} {L E : ℝ}

lemma srt_le (x y : Vec N) (a) : srt x a - srt y a ≤ dist x y := by
  obtain ⟨i, hi⟩ := inter_nonempty_of_card_lt_card_add_card (s := univ) (t := (Ici a).map (Tuple.sort x).toEmbedding)
    (u := (Iic a).map (Tuple.sort y).toEmbedding) (subset_univ _) (subset_univ _) (by simp; /-> ⊢ N < N - ↑a + (↑a + 1) -/ omega)
  --> i : Fin N
  --> hi : i ∈ Finset.map (Equiv.toEmbedding (Tuple.sort x)) (Ici a) ∩ Finset.map (Equiv.toEmbedding (Tuple.sort y)) (Iic a)
  simp only [mem_inter, mem_map_equiv, mem_Ici, mem_Iic] at hi
  --> hi : a ≤ (Equiv.symm (Tuple.sort x)) i ∧ (Equiv.symm (Tuple.sort y)) i ≤ a
  have h1 : srt x a ≤ srt x (rk x i) := srt_mono x hi.1
  have h2 : srt y (rk y i) ≤ srt y a := srt_mono y hi.2
  rw [srt_rk] at h1 h2
  --> h1 : srt x a ≤ x i;  h2 : y i ≤ srt y a
  have : x i - y i ≤ dist x y := (le_abs_self _).trans (dist_le_pi_dist x y i)
  linarith

lemma srt_dist (x y : Vec N) : dist (srt x) (srt y) ≤ dist x y :=
  (dist_pi_le_iff dist_nonneg).2 fun a => abs_sub_le_iff.2 ⟨srt_le x y a, dist_comm x y ▸ srt_le y x a⟩

@[fun_prop]
lemma srt_continuous : Continuous (srt : Vec N → Vec N) := (LipschitzWith.mk_one srt_dist).continuous

lemma integral_perm {G : Type} [NormedAddCommGroup G] [NormedSpace ℝ G] (g : Vec N → G) (σ : Perm (Fin N)) :
    ∫ x : Vec N, g (x ∘ σ) = ∫ x, g x :=
  (volume_measurePreserving_piCongrLeft (fun _ : Fin N => ℝ) σ).symm.integral_comp' g

lemma smooth_sort (N : ℕ) {r : ℝ} (hr : 0 < r) : ∃ s : Vec N → Vec N, ContDiff ℝ ∞ s ∧
    (∀ (σ : Perm (Fin N)) x, s (x ∘ σ) = s x) ∧ LipschitzWith 1 s ∧ (∀ x, dist (s x) (srt x) ≤ r) ∧
    ∀ x σ, (∀ y, dist y x ≤ r → Tuple.sort y = σ) → s x = x ∘ σ := by
  let φ : ContDiffBump (0:ℝ) := ⟨r / 2, r, by positivity, by linarith⟩
  let κ : Vec N → ℝ := fun t => ∏ i, φ.normed volume (t i)
  have k0 : ∀ t, 0 ≤ κ t := fun t => prod_nonneg fun i _ => φ.nonneg_normed _
  have k1 : ∫ t, κ t = 1 := by
    simp only [κ]; rw [integral_fintype_prod_volume_eq_prod fun _ => φ.normed volume]; /-> ⊢ ∏ i, ∫ (x : ℝ), φ.normed volume x = 1 -/ simp [φ.integral_normed]
  have k2 : ContDiff ℝ ∞ κ := contDiff_prod fun i _ => φ.contDiff_normed.comp (contDiff_apply ℝ ℝ i)
  have k3 : ∀ t, κ t ≠ 0 → ‖t‖ ≤ r := fun t ht => (pi_norm_le_iff_of_nonneg hr.le).2 fun i => by
    --> t : Vec N;  ht : κ t ≠ 0;  i : Fin N  ⊢ ‖t i‖ ≤ r
    have : t i ∈ support (φ.normed volume) := prod_ne_zero_iff.1 ht i (mem_univ _)
    rw [φ.support_normed_eq] at this
    --> this : t i ∈ Metric.ball 0 φ.rOut
    exact (mem_ball_zero_iff.1 this).le
  have k4 : HasCompactSupport κ := HasCompactSupport.intro (isCompact_closedBall 0 r) fun t ht =>
    not_not.1 fun h => ht (mem_closedBall_zero_iff.2 (k3 t h))
  have k5 : ∀ g : Vec N → Vec N, Continuous g → Integrable fun t => κ t • g t := fun g hg =>
    (k2.continuous.smul hg).integrable_of_hasCompactSupport k4.smul_right
  have k6 : ∀ (g g' : Vec N → Vec N) (d : ℝ), Continuous g → Continuous g' → (∀ t, ‖t‖ ≤ r → dist (g t) (g' t) ≤ d) →
      dist (∫ t, κ t • g t) (∫ t, κ t • g' t) ≤ d := by
    intro g g' d hg hg' h
    --> g g' : Vec N → Vec N;  d : ℝ;  hg : Continuous g;  hg' : Continuous g'
    --> h : ∀ (t : Vec N), ‖t‖ ≤ r → dist (g t) (g' t) ≤ d
    rw [dist_eq_norm, ← integral_sub (k5 g hg) (k5 g' hg')]
    --> ⊢ ‖∫ (a : Vec N), κ a • g a - κ a • g' a ∂volume‖ ≤ d
    refine (norm_integral_le_of_norm_le ((k2.continuous.integrable_of_hasCompactSupport k4).mul_const d)
      (Eventually.of_forall fun t => ?_)).trans (by rw [integral_mul_const, k1, one_mul])
    --> t : Vec N  ⊢ ‖κ t • g t - κ t • g' t‖ ≤ κ t * d
    by_cases ht : κ t = 0
    --> ht : κ t = 0
    · simp [ht]
    --> ht : ¬κ t = 0
    rw [← smul_sub, norm_smul, norm_of_nonneg (k0 t), ← dist_eq_norm]
    --> ⊢ κ t * dist (g t) (g' t) ≤ κ t * d
    exact mul_le_mul_of_nonneg_left (h t (k3 t ht)) (k0 t)
  have k7 : ∀ x : Vec N, ∫ t, κ t • x = x := fun x => by rw [integral_smul_const, k1, one_smul]
  refine ⟨fun x => ∫ t, κ t • srt (x - t), ?_, fun σ x => ?_, LipschitzWith.mk_one fun x y => ?_, fun x => ?_, fun x σ h => ?_⟩
  --> ⊢ ContDiff ℝ ∞ fun x => ∫ (t : Vec N), κ t • srt (x - t)
  · exact k4.contDiff_convolution_left (ContinuousLinearMap.lsmul ℝ ℝ) k2 srt_continuous.locallyIntegrable
  --> σ : Perm (Fin N);  x : Fin N → ℝ
  --> ⊢ (fun x => ∫ (t : Vec N), κ t • srt (x - t)) (x ∘ ⇑σ) = (fun x => ∫ (t : Vec N), κ t • srt (x - t)) x
  · dsimp only
    --> ⊢ ∫ (t : Vec N), κ t • srt (x ∘ ⇑σ - t) = ∫ (t : Vec N), κ t • srt (x - t)
    rw [← integral_perm _ σ]
    --> ⊢ ∫ (x_1 : Vec N), κ (x_1 ∘ ⇑σ) • srt (x ∘ ⇑σ - x_1 ∘ ⇑σ) = ∫ (t : Vec N), κ t • srt (x - t)
    congr 1; ext1 t; congr 1
    --> t : Vec N  ⊢ κ (t ∘ ⇑σ) = κ t
    · exact Equiv.prod_comp σ fun i => φ.normed volume (t i)
    --> t : Vec N  ⊢ srt (x ∘ ⇑σ - t ∘ ⇑σ) = srt (x - t)
    · exact Tuple.comp_perm_comp_sort_eq_comp_sort (f := x - t)
  --> x y : Vec N  ⊢ dist (∫ (t : Vec N), κ t • srt (x - t)) (∫ (t : Vec N), κ t • srt (y - t)) ≤ dist x y
  · exact k6 _ _ _ (by fun_prop) (by fun_prop) fun t _ => (srt_dist _ _).trans (by simp)
  --> x : Vec N  ⊢ dist ((fun x => ∫ (t : Vec N), κ t • srt (x - t)) x) (srt x) ≤ r
  · rw [← k7 (srt x)]
    --> ⊢ dist ((fun x => ∫ (t : Vec N), κ t • srt (x - t)) x) (∫ (t : Vec N), κ t • srt x) ≤ r
    exact k6 _ _ _ (by fun_prop) (by fun_prop) fun t ht => (srt_dist _ _).trans (by simpa using ht)
  --> x : Fin N → ℝ;  σ : Perm (Fin N);  h : ∀ (y : Fin N → ℝ), dist y x ≤ r → Tuple.sort y = σ
  --> ⊢ (fun x => ∫ (t : Vec N), κ t • srt (x - t)) x = x ∘ ⇑σ
  · have h1 : ∫ t : Vec N, κ t • (t ∘ σ : Vec N) = 0 := by
      have := integral_neg_eq_self (fun t : Vec N => κ t • (t ∘ σ : Vec N)) volume
      --> this : ∫ (x : Vec N), κ (-x) • (-x) ∘ ⇑σ = ∫ (x : Vec N), κ x • x ∘ ⇑σ
      have e : ∀ t : Vec N, κ (-t) • ((-t) ∘ σ : Vec N) = -(κ t • (t ∘ σ : Vec N)) := fun t => by
        --> t : Vec N  ⊢ κ (-t) • (-t) ∘ ⇑σ = -(κ t • t ∘ ⇑σ)
        ext i; /-> i : Fin N  ⊢ (κ (-t) • (-t) ∘ ⇑σ) i = (-(κ t • t ∘ ⇑σ)) i -/ simp [κ, φ.normed_neg]
      simp only [e, integral_neg] at this
      --> this : -∫ (a : Vec N), κ a • a ∘ ⇑σ = ∫ (a : Vec N), κ a • a ∘ ⇑σ
      ext i; have := congrFun this i; simp only [Pi.neg_apply] at this; simp only [Pi.zero_apply]; /-> i : Fin N;  this : -(∫ (a : Vec N), κ a • a ∘ ⇑σ) i = (∫ (a : Vec N), κ a • a ∘ ⇑σ) i  ⊢ (∫ (t : Vec N), κ t • t ∘ ⇑σ) i = 0 -/ linarith
    have h2 := k6 (fun t => srt (x - t)) (fun t => x ∘ σ - t ∘ σ) 0 (by fun_prop) (by fun_prop) fun t ht => by
      --> t : Vec N;  ht : ‖t‖ ≤ r  ⊢ dist (srt (x - t)) (x ∘ ⇑σ - t ∘ ⇑σ) ≤ 0
      rw [dist_le_zero, srt, h _ (by simpa using ht)]; /-> ⊢ (x - t) ∘ ⇑σ = x ∘ ⇑σ - t ∘ ⇑σ -/ rfl
    --> h2 : dist (∫ (t : Vec N), κ t • srt (x - t)) (∫ (t : Vec N), κ t • (x ∘ ⇑σ - t ∘ ⇑σ)) ≤ 0
    simp only [dist_le_zero, smul_sub] at h2
    --> h2 : ∫ (t : Vec N), κ t • srt (x - t) = ∫ (t : Vec N), κ t • x ∘ ⇑σ - κ t • t ∘ ⇑σ
    rwa [integral_sub (k5 _ (by fun_prop)) (k5 _ (by fun_prop)), h1, k7, sub_zero] at h2

lemma energy_smul {ψ : Vec N → ℝ} (hψ : ContDiff ℝ ∞ ψ) (t : ℝ) : energy (fun x => t * ψ x) = t ^ 2 * energy ψ := by
  simp only [energy, kinetic, contact, fderiv_const_mul (sdiff hψ _), _root_.smul_apply, smul_eq_mul,
    mul_pow, ← mul_sum, integral_const_mul]
  --> ⊢ (t ^ 2 * ∫ (a : Fin N → ℝ), ∑ i, (fderiv ℝ ψ a) (Pi.single i 1) ^ 2) + 2 * coupling * (t ^ 2 * ∑ i, ∑ i_1 < i, ∫ (a : Fin N → ℝ) in {x | x i ∈ Set.Icc 0 1}, ψ (update a i (a i_1)) ^ 2) = t ^ 2 * ((∫ (x : Fin N → ℝ), ∑ i, (fderiv ℝ ψ x) (Pi.single i 1) ^ 2) + 2 * coupling * ∑ i, ∑ j < i, ∫ (x : Fin N → ℝ) in {x | x i ∈ Set.Icc 0 1}, ψ (update x i (x j)) ^ 2)
  ring

/-- `e` is below the energy of every state in a box of length `R`. -/
def Below (N : ℕ) (R e : ℝ) : Prop := ∀ ψ, IsState N ψ → support ψ ⊆ Set.Icc 0 (fun _ => R) → e ≤ energy ψ

lemma Below.unnorm {R e : ℝ} (h : Below N R e) {ψ : Vec N → ℝ} (hψ : ContDiff ℝ ∞ ψ) (hs : HasCompactSupport ψ)
    (hsym : ∀ i j, ∀ x, ψ (x ∘ Equiv.swap i j) = ψ x) (hb : support ψ ⊆ Set.Icc 0 (fun _ => R))
    (hp : 0 < ∫ x, ψ x ^ 2) : e * ∫ x, ψ x ^ 2 ≤ energy ψ := by
  have := h (fun x => (√(∫ x, ψ x ^ 2))⁻¹ * ψ x) ⟨contDiff_const.mul hψ, hs.mul_left, by simp [hsym], by
    --> ⊢ ∫ (x : Fin N → ℝ), (fun x => (√(∫ (x : Vec N), ψ x ^ 2))⁻¹ * ψ x) x ^ 2 = 1
    simp only [mul_pow, integral_const_mul, inv_pow, sq_sqrt hp.le, inv_mul_cancel₀ hp.ne']⟩
    fun x hx => hb (right_ne_zero_of_mul hx)
  --> this : e ≤ energy fun x => (√(∫ (x : Vec N), ψ x ^ 2))⁻¹ * ψ x
  rwa [energy_smul hψ, inv_pow, sq_sqrt hp.le, le_inv_mul_iff₀' hp] at this

lemma Sol.trial {F : Vec (n+2) → ℝ} (h : Sol coupling L E F) (hF : ∀ x ∈ Alc n L, 0 < F x) {e : ℝ}
    (he : Below (n+2) (L+3) e) {u : Vec (n+2) → ℝ} (hu : ContDiff ℝ ∞ u)
    (hu0 : ∀ y, u y ≠ 0 → y 0 ∈ Set.Icc 1 2 ∧ 1 / 4 ≤ gap L y (Fin.last _)) :
    (e - E) * ∫ x, (Alc n L).indicator (fun y => F y ^ 2 * u y ^ 2) (srt x) ≤
      ∫ x, (Alc n L).indicator (fun y => F y ^ 2 * ∑ a, pd a u y ^ 2) (srt x) := by
  obtain ⟨W, hWc, hW, hid⟩ := h.identity hF
  --> W : Fin (n + 2) → Vec (n + 2) → ℝ;  hWc : ∀ (a : Fin (n + 2)), Continuous (W a)
  --> hW : ∀ y ∈ Alc n L, ∀ (a : Fin (n + 2)), (W a y + coupling * ↑↑a) * F y = pd a F y
  --> hid : ∀ (ψ : Vec (n + 2) → ℝ), ContDiff ℝ ∞ ψ → HasCompactSupport ψ → (∀ (i j : Fin (n + 2)) (x : Fin (n + 2) → ℝ), ψ (x ∘ ⇑(Equiv.swap i j)) = ψ x) → (∀ (x : Vec (n + 2)), ψ x ≠ 0 → srt x ∈ Alc n L) → energy ψ = (E * ∫ (x : Vec (n + 2)), ψ x ^ 2) + ∫ (x : Vec (n + 2)), sos W ψ x
  choose! s s1 s2 s3 s4 s5 using fun r (hr : 0 < r) => smooth_sort (n+2) hr
  --> s : ℝ → Vec (n + 2) → Vec (n + 2);  s1 : ∀ (r : ℝ), 0 < r → ContDiff ℝ ∞ (s r)
  --> s2 : ∀ (r : ℝ), 0 < r → ∀ (σ : Perm (Fin (n + 2))) (x : Fin (n + 2) → ℝ), s r (x ∘ ⇑σ) = s r x
  --> s3 : ∀ (r : ℝ), 0 < r → LipschitzWith 1 (s r)
  --> s4 : ∀ (r : ℝ), 0 < r → ∀ (x : Vec (n + 2)), dist (s r x) (srt x) ≤ r
  --> s5 : ∀ (r : ℝ), 0 < r → ∀ (x : Fin (n + 2) → ℝ) (σ : Perm (Fin (n + 2))), (∀ (y : Fin (n + 2) → ℝ), dist y x ≤ r → Tuple.sort y = σ) → s r x = x ∘ ⇑σ
  let f := fun y => F y * u y
  have hf : ContDiff ℝ ∞ f := h.smooth.mul hu
  let K : Set (Vec (n+2)) := Set.Icc 0 (fun _ => L + 3) ∩ srt ⁻¹' Alc n L
  have hK : IsCompact K := isCompact_Icc.inter_right (isClosed_Alc.preimage srt_continuous)
  have hr : ∀ᶠ r : ℝ in 𝓝[>] 0, r ∈ Set.Ioo 0 (1/8) := Ioo_mem_nhdsGT (by norm_num)
  have hsupp : ∀ r ∈ Set.Ioo (0:ℝ) (1/8), tsupport (f ∘ s r) ⊆ K := by
    refine fun r hr => closure_minimal (fun x hx => ?_) hK.isClosed
    --> r : ℝ;  hr : r ∈ Set.Ioo 0 (1 / 8);  x : Vec (n + 2);  hx : x ∈ support (f ∘ s r)  ⊢ x ∈ K
    obtain ⟨⟨h1, h2⟩, h3⟩ := hu0 _ (right_ne_zero_of_mul hx)
    --> h3 : 1 / 4 ≤ gap L (s r x) (Fin.last (n + 1));  h1 : 1 ≤ s r x 0;  h2 : s r x 0 ≤ 2
    have h4 := fun a => abs_le.1 ((dist_le_pi_dist _ _ a).trans ((s4 r hr.1 x).trans hr.2.le))
    --> h4 : ∀ (a : Fin (n + 2)), -(1 / 8) ≤ s r x a - srt x a ∧ s r x a - srt x a ≤ 1 / 8
    have h5 := h4 0
    --> h5 : -(1 / 8) ≤ s r x 0 - srt x 0 ∧ s r x 0 - srt x 0 ≤ 1 / 8
    have h6 := h4 (Fin.last _)
    --> h6 : -(1 / 8) ≤ s r x (Fin.last (n + 1)) - srt x (Fin.last (n + 1)) ∧ s r x (Fin.last (n + 1)) - srt x (Fin.last (n + 1)) ≤ 1 / 8
    rw [gap_last] at h3
    --> h3 : 1 / 4 ≤ s r x 0 + L - s r x (Fin.last (n + 1))
    refine ⟨⟨fun i => ?_, fun i => ?_⟩, mem_Alc.2 ⟨srt_mono x, by linarith⟩⟩
    --> i : Fin (n + 2)  ⊢ 0 i ≤ x i
    · have := srt_mono x (Fin.zero_le (rk x i)); rw [srt_rk] at this; show 0 ≤ x i; /-> this : srt x 0 ≤ x i -/ linarith
    --> i : Fin (n + 2)  ⊢ x i ≤ (fun x => L + 3) i
    · have := srt_mono x (Fin.le_last (rk x i)); rw [srt_rk] at this; show x i ≤ L + 3; /-> this : x i ≤ srt x (Fin.last (n + 1)) -/ linarith
  obtain ⟨C, hC⟩ := ((hK.image srt_continuous).cthickening (r := 1)).exists_bound_of_continuousOn
    (hf.continuous.prodMk (hf.continuous_fderiv (by simp))).continuousOn
  --> C : ℝ;  hC : ∀ x ∈ Metric.cthickening 1 (srt '' K), ‖(f x, fderiv ℝ f x)‖ ≤ C
  obtain ⟨C', hC'⟩ := hK.exists_bound_of_continuousOn (f := fun x a => W a (srt x) + coupling * (a : ℕ)) (by fun_prop)
  --> C' : ℝ;  hC' : ∀ x ∈ K, ‖fun a => W a (srt x) + coupling * ↑↑a‖ ≤ C'
  have hbd : ∀ r ∈ Set.Ioo (0:ℝ) (1/8), ∀ x ∈ K, |(f ∘ s r) x| ≤ C ∧ ∀ i, |pd i (f ∘ s r) x| ≤ C := by
    intro r hr x hx
    --> r : ℝ;  hr : r ∈ Set.Ioo 0 (1 / 8);  x : Vec (n + 2);  hx : x ∈ K
    have := norm_prod_le_iff.1 (hC (s r x) (Metric.mem_cthickening_of_dist_le _ (srt x) _ _ ⟨x, hx, rfl⟩
      ((s4 r hr.1 x).trans (by linarith [hr.2]))))
    --> this : ‖(f (s r x), fderiv ℝ f (s r x)).1‖ ≤ C ∧ ‖(f (s r x), fderiv ℝ f (s r x)).2‖ ≤ C
    refine ⟨this.1, fun i => ?_⟩
    --> i : Fin (n + 2)
    rw [pd, fderiv_comp _ (sdiff hf _) ((s1 r hr.1).differentiable (by simp) _)]
    --> ⊢ |(fderiv ℝ f (s r x) ∘SL fderiv ℝ (s r) x) (Pi.single i 1)| ≤ C
    have h1 : ‖fderiv ℝ (s r) x (Pi.single i 1)‖ ≤ 1 := by
      simpa [Pi.norm_single] using (fderiv ℝ (s r) x).le_of_opNorm_le (norm_fderiv_le_of_lipschitz ℝ (s3 r hr.1)) (Pi.single i 1)
    simpa using (fderiv ℝ f (s r x)).le_of_opNorm_le_of_le this.2 h1
  have hev : ∀ x : Vec (n+2), Injective x → ∀ᶠ r : ℝ in 𝓝[>] 0, f ∘ s r =ᶠ[𝓝 x] fun y => f (y ∘ Tuple.sort x) := by
    intro x hx
    --> x : Vec (n + 2);  hx : Injective x
    obtain ⟨d, hd, h1⟩ := Metric.eventually_nhds_iff.1 (sort_eventually hx)
    --> d : ℝ;  hd : d > 0;  h1 : ∀ ⦃y : Fin (n + 2) → ℝ⦄, dist y x < d → Tuple.sort y = Tuple.sort x
    filter_upwards [Ioo_mem_nhdsGT (half_pos hd)] with r hr
    --> r : ℝ;  hr : r ∈ Set.Ioo 0 (d / 2)
    filter_upwards [Metric.ball_mem_nhds x (half_pos hd)] with y (hy : dist y x < _)
    --> y : Vec (n + 2);  hy : dist y x < d / 2  ⊢ (f ∘ s r) y = f (y ∘ ⇑(Tuple.sort x))
    exact congrArg f (s5 r hr.1 y _ fun z hz => h1 (by linarith [dist_triangle z y x, hr.2]))
  have dct : ∀ (G : ℝ → Vec (n+2) → ℝ) (g : Vec (n+2) → ℝ) (B : ℝ),
      (∀ r ∈ Set.Ioo (0:ℝ) (1/8), AEStronglyMeasurable (G r) ∧ (∀ x ∈ K, |G r x| ≤ B) ∧ ∀ x ∉ K, G r x = 0) →
      (∀ x, Injective x → ∀ᶠ r in 𝓝[>] 0, srt x ∈ Alc n L → G r x = g (srt x)) →
      Tendsto (fun r => ∫ x, G r x) (𝓝[>] 0) (𝓝 (∫ x, (Alc n L).indicator g (srt x))) := by
    intro G g B h1 h2
    --> G : ℝ → Vec (n + 2) → ℝ;  g : Vec (n + 2) → ℝ;  B : ℝ
    --> h1 : ∀ r ∈ Set.Ioo 0 (1 / 8), AEStronglyMeasurable (G r) volume ∧ (∀ x ∈ K, |G r x| ≤ B) ∧ ∀ x ∉ K, G r x = 0
    --> h2 : ∀ (x : Fin (n + 2) → ℝ), Injective x → ∀ᶠ (r : ℝ) in 𝓝[>] 0, srt x ∈ Alc n L → G r x = g (srt x)
    refine tendsto_integral_filter_of_dominated_convergence (K.indicator fun _ => B) (hr.mono fun r hr => (h1 r hr).1)
      (hr.mono fun r hr => Eventually.of_forall fun x => ?_)
      ((continuousOn_const.integrableOn_compact hK).integrable_indicator hK.measurableSet) ?_
    --> r : ℝ;  hr : r ∈ Set.Ioo 0 (1 / 8);  x : Vec (n + 2)  ⊢ ‖G r x‖ ≤ K.indicator (fun x => B) x
    · by_cases hx : x ∈ K
      --> hx : x ∈ K
      · simpa [hx] using (h1 r hr).2.1 x hx
      --> hx : x ∉ K
      · simpa [hx] using (h1 r hr).2.2 x hx
    --> ⊢ ∀ᵐ (a : Vec (n + 2)), Tendsto (fun n => G n a) (𝓝[>] 0) (𝓝 ((Alc n L).indicator g (srt a)))
    · filter_upwards [ae_injective (n+2)] with x hx
      --> x : Vec (n + 2);  hx : Injective x
      --> ⊢ Tendsto (fun n => G n x) (𝓝[>] 0) (𝓝 ((Alc n L).indicator g (srt x)))
      refine tendsto_const_nhds.congr' ?_
      --> ⊢ (fun x_1 => (Alc n L).indicator g (srt x)) =ᶠ[𝓝[>] 0] fun n => G n x
      filter_upwards [hr, h2 x hx] with r hr h2
      --> r : ℝ;  hr : r ∈ Set.Ioo 0 (1 / 8);  h2 : srt x ∈ Alc n L → G r x = g (srt x)
      --> ⊢ (Alc n L).indicator g (srt x) = G r x
      by_cases hA : srt x ∈ Alc n L
      --> hA : srt x ∈ Alc n L
      · simp [hA, h2]
      --> hA : srt x ∉ Alc n L
      · simp [hA, (h1 r hr).2.2 x fun h => hA h.2]
  have z1 : ∀ r ∈ Set.Ioo (0:ℝ) (1/8), ∀ x ∉ K, (f ∘ s r) x = 0 := fun r hr x hx =>
    image_eq_zero_of_notMem_tsupport fun h => hx (hsupp r hr h)
  have z2 : ∀ r ∈ Set.Ioo (0:ℝ) (1/8), ∀ x ∉ K, ∀ i, pd i (f ∘ s r) x = 0 := fun r hr x hx =>
    pd_zero fun h => hx (hsupp r hr h)
  refine le_of_tendsto_of_tendsto ((dct (fun r x => (f ∘ s r) x ^ 2) _ (C ^ 2) ?_ ?_).const_mul (e - E))
    (dct (fun r => sos W (f ∘ s r)) _ (∑ _i : Fin (n+2), (C + C' * C) ^ 2) ?_ ?_) ?_
  --> ⊢ ∀ r ∈ Set.Ioo 0 (1 / 8), AEStronglyMeasurable (fun x => (f ∘ s r) x ^ 2) volume ∧ (∀ x ∈ K, |(f ∘ s r) x ^ 2| ≤ C ^ 2) ∧ ∀ x ∉ K, (f ∘ s r) x ^ 2 = 0
  · refine fun r hr => ⟨((hf.comp (s1 r hr.1)).continuous.pow 2).aestronglyMeasurable, fun x hx => ?_, fun x hx => ?_⟩
    --> r : ℝ;  hr : r ∈ Set.Ioo 0 (1 / 8);  x : Vec (n + 2);  hx : x ∈ K  ⊢ |(f ∘ s r) x ^ 2| ≤ C ^ 2
    · rw [abs_pow]; gcongr; /-> ⊢ |(f ∘ s r) x| ≤ C -/ exact (hbd r hr x hx).1
    --> r : ℝ;  hr : r ∈ Set.Ioo 0 (1 / 8);  x : Vec (n + 2);  hx : x ∉ K
    · rw [z1 r hr x hx]; simp
  --> ⊢ ∀ (x : Fin (n + 2) → ℝ), Injective x → ∀ᶠ (r : ℝ) in 𝓝[>] 0, srt x ∈ Alc n L → (f ∘ s r) x ^ 2 = F (srt x) ^ 2 * u (srt x) ^ 2
  · intro x hx
    --> x : Fin (n + 2) → ℝ;  hx : Injective x
    filter_upwards [hev x hx] with r hr _
    --> r : ℝ;  hr : f ∘ s r =ᶠ[𝓝 x] fun y => f (y ∘ ⇑(Tuple.sort x));  a✝ : srt x ∈ Alc n L
    rw [hr.eq_of_nhds, ← mul_pow]; /-> ⊢ f (x ∘ ⇑(Tuple.sort x)) ^ 2 = (F (srt x) * u (srt x)) ^ 2 -/ rfl
  --> ⊢ ∀ r ∈ Set.Ioo 0 (1 / 8), AEStronglyMeasurable (sos W (f ∘ s r)) volume ∧ (∀ x ∈ K, |sos W (f ∘ s r) x| ≤ ∑ _i, (C + C' * C) ^ 2) ∧ ∀ x ∉ K, sos W (f ∘ s r) x = 0
  · intro r hr
    --> r : ℝ;  hr : r ∈ Set.Ioo 0 (1 / 8)
    have h1 := hf.comp (s1 r hr.1)
    --> h1 : ContDiff ℝ ∞ (f ∘ s r)
    have z1 := z1 r hr
    --> z1 : ∀ x ∉ K, (f ∘ s r) x = 0
    have z2 := z2 r hr
    --> z2 : ∀ x ∉ K, ∀ (i : Fin (n + 2)), pd i (f ∘ s r) x = 0
    have hbd := hbd r hr
    --> hbd : ∀ x ∈ K, |(f ∘ s r) x| ≤ C ∧ ∀ (i : Fin (n + 2)), |pd i (f ∘ s r) x| ≤ C
    generalize f ∘ s r = ψ at h1 z1 z2 hbd
    --> ψ : Vec (n + 2) → ℝ;  h1 : ContDiff ℝ ∞ ψ;  z1 : ∀ x ∉ K, ψ x = 0
    --> z2 : ∀ x ∉ K, ∀ (i : Fin (n + 2)), pd i ψ x = 0
    --> hbd : ∀ x ∈ K, |ψ x| ≤ C ∧ ∀ (i : Fin (n + 2)), |pd i ψ x| ≤ C
    --> ⊢ AEStronglyMeasurable (sos W ψ) volume ∧ (∀ x ∈ K, |sos W ψ x| ≤ ∑ _i, (C + C' * C) ^ 2) ∧ ∀ x ∉ K, sos W ψ x = 0
    refine ⟨(integrable_piece (fun σ x => ∑ i, (pd i ψ x - (W (σ.symm i) (x ∘ σ) + coupling * (σ.symm i : ℕ)) * ψ x) ^ 2)
      (fun σ => ?_) hK fun σ x hx => by simp [z1 x hx, z2 x hx]).1, fun x hx => ?_, fun x hx => by simp [sos, z1 x hx, z2 x hx]⟩
    --> σ : Perm (Fin (n + 2))
    --> ⊢ Continuous fun x => ∑ i, (pd i ψ x - (W ((Equiv.symm σ) i) (x ∘ ⇑σ) + coupling * ↑↑((Equiv.symm σ) i)) * ψ x) ^ 2
    · have := h1.continuous
      --> this : Continuous ψ
      have := fun i => (contDiff_pd h1 i).continuous
      --> this : ∀ (i : Fin (n + 2)), Continuous (pd i ψ)
      fun_prop
    --> x : Vec (n + 2);  hx : x ∈ K  ⊢ |sos W ψ x| ≤ ∑ _i, (C + C' * C) ^ 2
    · refine (abs_sum_le_sum_abs _ _).trans (sum_le_sum fun i _ => ?_)
      --> i : Fin (n + 2);  x✝ : i ∈ univ
      --> ⊢ |(pd i ψ x - (W (rk x i) (srt x) + coupling * ↑↑(rk x i)) * ψ x) ^ 2| ≤ (C + C' * C) ^ 2
      have h2 : |W (rk x i) (srt x) + coupling * (rk x i : ℕ)| ≤ C' :=
        (norm_le_pi_norm (fun a => W a (srt x) + coupling * (a : ℕ)) (rk x i)).trans (hC' x hx)
      rw [abs_pow]; gcongr
      --> ⊢ |pd i ψ x - (W (rk x i) (srt x) + coupling * ↑↑(rk x i)) * ψ x| ≤ C + C' * C
      refine (abs_sub _ _).trans (add_le_add ((hbd x hx).2 i) ?_)
      --> ⊢ |(W (rk x i) (srt x) + coupling * ↑↑(rk x i)) * ψ x| ≤ C' * C
      rw [abs_mul]; /-> ⊢ |W (rk x i) (srt x) + coupling * ↑↑(rk x i)| * |ψ x| ≤ C' * C -/ exact mul_le_mul h2 (hbd x hx).1 (abs_nonneg _) ((abs_nonneg _).trans h2)
  --> ⊢ ∀ (x : Fin (n + 2) → ℝ), Injective x → ∀ᶠ (r : ℝ) in 𝓝[>] 0, srt x ∈ Alc n L → sos W (f ∘ s r) x = F (srt x) ^ 2 * ∑ a, pd a u (srt x) ^ 2
  · intro x hx
    --> x : Fin (n + 2) → ℝ;  hx : Injective x
    filter_upwards [hev x hx] with r hr hA
    --> r : ℝ;  hr : f ∘ s r =ᶠ[𝓝 x] fun y => f (y ∘ ⇑(Tuple.sort x));  hA : srt x ∈ Alc n L
    rw [mul_sum, ← Equiv.sum_comp (Tuple.sort x).symm]
    --> ⊢ sos W (f ∘ s r) x = ∑ i, F (srt x) ^ 2 * pd ((Equiv.symm (Tuple.sort x)) i) u (srt x) ^ 2
    refine sum_congr rfl fun i _ => ?_
    --> i : Fin (n + 2);  x✝ : i ∈ univ
    --> ⊢ (pd i (f ∘ s r) x - (W (rk x i) (srt x) + coupling * ↑↑(rk x i)) * (f ∘ s r) x) ^ 2 = …
    have h1 : pd i (f ∘ s r) x = pd i (fun y => f (y ∘ Tuple.sort x)) x := by simp only [pd, hr.fderiv_eq]
    have h2 : pd i (fun y => f (y ∘ Tuple.sort x)) x = pd (rk x i) F (srt x) * u (srt x) + F (srt x) * pd (rk x i) u (srt x) := by
      apply pd_eq ((sdiff hf).comp (f := fun y : Vec (n+2) => y ∘ Tuple.sort x) (by fun_prop))
      --> ⊢ HasDerivAt (fun t => (f ∘ fun y => y ∘ ⇑(Tuple.sort x)) (x + t • Pi.single i 1)) (pd (rk x i) F (srt x) * u (srt x) + F (srt x) * pd (rk x i) u (srt x)) 0
      have e : ∀ t : ℝ, (x + t • Pi.single i 1 : Vec (n+2)) ∘ Tuple.sort x = srt x + t • Pi.single (rk x i) 1 := by
        intro t; ext a; /-> t : ℝ;  a : Fin (n + 2)  ⊢ ((x + t • Pi.single i 1) ∘ ⇑(Tuple.sort x)) a = (srt x + t • Pi.single (rk x i) 1) a -/ simp [srt, Pi.single_apply, rk, Equiv.eq_symm_apply]
      simp only [comp_apply, e]
      --> ⊢ HasDerivAt (fun t => f (srt x + t • Pi.single (rk x i) 1)) … 0
      exact ((hasDerivAt_pd (sdiff h.smooth) _ _).fun_mul (hasDerivAt_pd (sdiff hu) _ _)).congr_deriv (by simp)
    rw [h1, h2, hr.eq_of_nhds, ← hW _ hA]
    --> ⊢ (… * F (srt x) * u (srt x) + F (srt x) * pd (rk x i) u (srt x) - (W (rk x i) (srt x) + coupling * ↑↑(rk x i)) * f (x ∘ ⇑(Tuple.sort x))) ^ 2 = …
    simp only [f, srt, rk]; ring
  --> ⊢ (fun x => (e - E) * ∫ (x_1 : Vec (n + 2)), (f ∘ s x) x_1 ^ 2) ≤ᶠ[𝓝[>] 0] fun r => ∫ (x : Vec (n + 2)), sos W (f ∘ s r) x
  · filter_upwards [hr] with r hr
    --> r : ℝ;  hr : r ∈ Set.Ioo 0 (1 / 8)
    --> ⊢ (e - E) * ∫ (x : Vec (n + 2)), (f ∘ s r) x ^ 2 ≤ ∫ (x : Vec (n + 2)), sos W (f ∘ s r) x
    have h1 := hf.comp (s1 r hr.1)
    --> h1 : ContDiff ℝ ∞ (f ∘ s r)
    have h2 : HasCompactSupport (f ∘ s r) := HasCompactSupport.intro hK (z1 r hr)
    have h3 : ∀ i j, ∀ x, (f ∘ s r) (x ∘ Equiv.swap i j) = (f ∘ s r) x := fun i j x => congrArg f (s2 r hr.1 _ x)
    have h4 := (subset_tsupport _).trans (hsupp r hr)
    --> h4 : support (f ∘ s r) ⊆ K
    rcases (show 0 ≤ ∫ x, (f ∘ s r) x ^ 2 from integral_nonneg fun x => sq_nonneg _).eq_or_lt with h0 | h0
    --> h0 : 0 = ∫ (x : Vec (n + 2)), (f ∘ s r) x ^ 2
    · rw [← h0, mul_zero]; /-> ⊢ 0 ≤ ∫ (x : Vec (n + 2)), sos W (f ∘ s r) x -/ exact integral_nonneg fun x => by unfold sos; /-> x : Vec (n + 2)  ⊢ 0 x ≤ ∑ i, (pd i (f ∘ s r) x - (W (rk x i) (srt x) + coupling * ↑↑(rk x i)) * (f ∘ s r) x) ^ 2 -/ positivity
    --> h0 : 0 < ∫ (x : Vec (n + 2)), (f ∘ s r) x ^ 2
    have := he.unnorm h1 h2 h3 (fun x hx => (h4 hx).1) h0
    --> this : e * ∫ (x : Vec (n + 2)), (f ∘ s r) x ^ 2 ≤ energy (f ∘ s r)
    rw [hid _ h1 h2 h3 fun x hx => (h4 hx).2] at this
    --> this : … ≤ (E * ∫ (x : Vec (n + 2)), (f ∘ s r) x ^ 2) + ∫ (x : Vec (n + 2)), sos W (f ∘ s r) x
    linarith

lemma integral_srt {g : Vec (n+2) → ℝ} (hg : IntegrableOn g (Alc n L)) :
    ∫ x, (Alc n L).indicator g (srt x) = (n+2).factorial * ∫ y in Alc n L, g y := by
  have e : (fun x => (Alc n L).indicator g (srt x)) =ᵐ[volume] fun x => ∑ σ : Perm (Fin (n+2)), (Alc n L).indicator g (x ∘ σ) := by
    filter_upwards [ae_injective (n+2)] with x hx
    --> x : Vec (n + 2);  hx : Injective x
    --> ⊢ (Alc n L).indicator g (srt x) = ∑ σ, (Alc n L).indicator g (x ∘ ⇑σ)
    refine (Fintype.sum_eq_single (f := fun σ : Perm (Fin (n+2)) => (Alc n L).indicator g (x ∘ σ)) (Tuple.sort x) fun σ hσ => Set.indicator_of_notMem (fun h => hσ ?_) _).symm
    --> σ : Perm (Fin (n + 2));  hσ : σ ≠ Tuple.sort x;  h : x ∘ ⇑σ ∈ Alc n L  ⊢ σ = Tuple.sort x
    exact Equiv.ext fun a => hx (congrFun (Tuple.comp_sort_eq_comp_iff_monotone.2 (mem_Alc.1 h).1) a)
  rw [integral_congr_ae e, integral_finsetSum]
  --> ⊢ ∑ i, ∫ (a : Vec (n + 2)), (Alc n L).indicator g (a ∘ ⇑i) = …
  · simp [integral_perm, Fintype.card_perm, integral_indicator isClosed_Alc.measurableSet]
  --> ⊢ ∀ i ∈ univ, Integrable (fun a => (Alc n L).indicator g (a ∘ ⇑i)) volume
  · exact fun σ _ => (volume_measurePreserving_piCongrLeft (fun _ : Fin (n+2) => ℝ) σ).symm.integrable_comp_of_integrable
      (hg.integrable_indicator isClosed_Alc.measurableSet)

lemma integrableOn_Alc {u : Vec (n+2) → ℝ} (hu : Continuous u) {η : ℝ → ℝ} (hη : Continuous η)
    (hs : HasCompactSupport η) (a) : IntegrableOn (fun y => u y * η (y a)) (Alc n L) := by
  obtain ⟨R, -, hR⟩ := hs.exists_pos_le_norm
  --> R : ℝ;  hR : ∀ (x : ℝ), R ≤ ‖x‖ → η x = 0
  refine (ContinuousOn.integrableOn_compact (isCompact_Alc (n := n) (L := L) (-R - L) R) (by fun_prop)).of_forall_sdiff_eq_zero
    isClosed_Alc.measurableSet fun y hy => ?_
  --> y : Vec (n + 2);  hy : y ∈ Alc n L \ (Alc n L ∩ {x | x 0 ∈ Set.Icc (-R - L) R})  ⊢ u y * η (y a) = 0
  refine mul_eq_zero_of_right _ (hR _ (not_lt.1 fun h => hy.2 ⟨hy.1, ?_⟩))
  --> h : ‖y a‖ < R  ⊢ y ∈ {x | x 0 ∈ Set.Icc (-R - L) R}
  obtain ⟨h1, h2⟩ := mem_Alc.1 hy.1
  --> h1 : Monotone y;  h2 : y (Fin.last (n + 1)) ≤ y 0 + L
  have := abs_lt.1 h
  --> this : -R < y a ∧ y a < R
  have := h1 (Fin.zero_le a)
  --> this : y 0 ≤ y a
  have := h1 (Fin.le_last a)
  --> this : y a ≤ y (Fin.last (n + 1))
  constructor <;> linarith

lemma average_aux {G : Vec N → ℝ} (hG : Integrable G) {ξ : ℝ → ℝ} (hξ : Continuous ξ) (hs : HasCompactSupport ξ) (b) :
    ∫ t, ∫ y, G y * ξ (y b + t) = (∫ y, G y) * ∫ t, ξ t := by
  rw [← integral_integral_swap]
  --> ⊢ ∫ (x : Vec N) (y : ℝ), G x * ξ (x b + y) = (∫ (y : Vec N), G y) * ∫ (t : ℝ), ξ t
  · simp only [integral_const_mul, integral_add_left_eq_self, integral_mul_const]
  --> ⊢ Integrable (uncurry fun y t => G y * ξ (y b + t)) (volume.prod volume)
  refine (integrable_prod_iff (hG.1.comp_fst.mul (Continuous.aestronglyMeasurable (by fun_prop)))).2
    ⟨Eventually.of_forall fun y => ((hξ.integrable_of_hasCompactSupport hs).comp_add_left (y b)).const_mul (G y), ?_⟩
  --> ⊢ Integrable (fun x => ∫ (y : ℝ), ‖((fun z => G z.1) * fun a => ξ (a.1 b + a.2)) (x, y)‖) volume
  simp only [Pi.mul_apply, norm_mul, integral_const_mul, integral_add_left_eq_self fun t => ‖ξ t‖]
  --> ⊢ Integrable (fun x => ‖G x‖ * ∫ (x : ℝ), ‖ξ x‖ ∂volume) volume
  exact hG.norm.mul_const _

lemma average {u : Vec (n+2) → ℝ} (hu : Continuous u) (ht : ∀ y t, u (y + fun _ => t) = u y) {η ξ : ℝ → ℝ}
    (hη : Continuous η) (hηs : HasCompactSupport η) (hξ : Continuous ξ) (hξs : HasCompactSupport ξ) (a b) :
    (∫ y in Alc n L, u y * η (y a)) * ∫ t, ξ t = (∫ y in Alc n L, u y * ξ (y b)) * ∫ t, η t := by
  have hm := (isClosed_Alc (n := n) (L := L)).measurableSet
  --> hm : MeasurableSet (Alc n L)
  rw [← integral_indicator hm, ← integral_indicator hm,
    ← average_aux ((integrableOn_Alc hu hη hηs a).integrable_indicator hm) hξ hξs b,
    ← average_aux ((integrableOn_Alc hu hξ hξs b).integrable_indicator hm) hη hηs a, ← integral_neg_eq_self]
  --> ⊢ ∫ (x : ℝ) (y : Vec (n + 2)), (Alc n L).indicator (fun y => u y * η (y a)) y * ξ (y b + -x) = ∫ (t : ℝ) (y : Vec (n + 2)), (Alc n L).indicator (fun y => u y * ξ (y b)) y * η (y a + t)
  congr 1; ext t
  --> t : ℝ  ⊢ ∫ (y : Vec (n + 2)), … * ξ (y b + -t) = ∫ (y : Vec (n + 2)), …
  rw [← integral_add_right_eq_self _ (fun _ => t)]
  --> ⊢ ∫ (x : Fin (n + 2) → ℝ), (Alc n L).indicator (fun y => u y * η (y a)) (x + fun x => t) * ξ ((x + fun x => t) b + -t) ∂volume = …
  congr 1; ext y
  --> y : Fin (n + 2) → ℝ
  --> ⊢ (Alc n L).indicator (fun y => u y * η (y a)) (y + fun x => t) * ξ ((y + fun x => t) b + -t) = …
  have : (y + fun _ => t) ∈ Alc n L ↔ y ∈ Alc n L := by simp only [Alc, Set.mem_ofPred_eq, gap_transl]
  --> this : (y + fun x => t) ∈ Alc n L ↔ y ∈ Alc n L
  by_cases hy : y ∈ Alc n L
  --> hy : y ∈ Alc n L
  · simp [this, hy, ht]; /-> ⊢ u y * η (y a + t) * ξ (y b) = u y * ξ (y b) * η (y a + t) -/ ring
  --> hy : y ∉ Alc n L
  · simp [this, hy]

lemma gap_cyc (y : Vec (n+2)) (a) : gap L (cyc L y) a = gap L y (a+1) := by
  simp only [gap, cyc]; /-> ⊢ ((y (a + 1 + 1) + if a + 1 = Fin.last (n + 1) then L else 0) + if a = Fin.last (n + 1) then L else 0) - (y (a + 1) + if a = Fin.last (n + 1) then L else 0) = (y (a + 1 + 1) + if a + 1 = Fin.last (n + 1) then L else 0) - y (a + 1) -/ ring

lemma integral_cyc (g : Vec (n+2) → ℝ) : ∫ y in Alc n L, g (cyc L y) = ∫ y in Alc n L, g y := by
  have hm := (isClosed_Alc (n := n) (L := L)).measurableSet
  --> hm : MeasurableSet (Alc n L)
  symm
  --> ⊢ ∫ (y : Vec (n + 2)) in Alc n L, g y = ∫ (y : Vec (n + 2)) in Alc n L, g (cyc L y)
  rw [← integral_indicator hm, ← integral_indicator hm,
    ← integral_add_right_eq_self _ (fun a => if a = Fin.last _ then L else 0), ← integral_perm _ (Equiv.addRight 1)]
  --> ⊢ ∫ (x : Vec (n + 2)), (Alc n L).indicator g (x ∘ ⇑(Equiv.addRight 1) + fun a => if a = Fin.last (n + 1) then L else 0) = ∫ (x : Vec (n + 2)), (Alc n L).indicator (fun y => g (cyc L y)) x ∂volume
  congr 1; ext y
  --> y : Vec (n + 2)
  --> ⊢ (Alc n L).indicator g (y ∘ ⇑(Equiv.addRight 1) + …) = (Alc n L).indicator (fun y => g (cyc L y)) y
  change (Alc n L).indicator g (cyc L y) = _
  --> ⊢ (Alc n L).indicator g (cyc L y) = (Alc n L).indicator (fun y => g (cyc L y)) y
  have : cyc L y ∈ Alc n L ↔ y ∈ Alc n L := by
    simp only [Alc, Set.mem_ofPred_eq, gap_cyc]
    --> ⊢ (∀ (a : Fin (n + 2)), 0 ≤ gap L y (a + 1)) ↔ ∀ (a : Fin (n + 2)), 0 ≤ gap L y a
    exact ⟨fun h a => by simpa using h (a - 1), fun h a => h _⟩
  by_cases hy : y ∈ Alc n L <;> simp [this, hy]

lemma Sol.mean_gap {F : Vec (n+2) → ℝ} (h : Sol coupling L E F) {η : ℝ → ℝ}
    (hη : Continuous η) (hs : HasCompactSupport η) (h0 : ∫ t, η t ≠ 0) :
    (n + 2) * ∫ y in Alc n L, F y ^ 2 * gap L y (Fin.last _) * η (y 0) = L * ∫ y in Alc n L, F y ^ 2 * η (y 0) := by
  have hc := h.smooth.continuous
  --> hc : Continuous F
  have h1 : ∀ a, ∫ y in Alc n L, F y ^ 2 * gap L y a * η (y 0) = ∫ y in Alc n L, F y ^ 2 * gap L y 0 * η (y 0) := by
    intro a
    --> a : Fin (n + 2)
    induction a using Fin.induction with
    --> ⊢ … = ∫ (y : Vec (n + 2)) in Alc n L, F y ^ 2 * gap L y 0 * η (y 0)
    | zero => rfl
    | succ a ih =>
      --> a : Fin (n + 1)
      --> ih : ∫ (y : Vec (n + 2)) in Alc n L, F y ^ 2 * gap L y a.castSucc * η (y 0) = ∫ (y : Vec (n + 2)) in Alc n L, F y ^ 2 * gap L y 0 * η (y 0)
      --> ⊢ ∫ (y : Vec (n + 2)) in Alc n L, F y ^ 2 * gap L y a.succ * η (y 0) = …
      rw [← ih]; symm
      --> ⊢ ∫ (y : Vec (n + 2)) in Alc n L, F y ^ 2 * gap L y a.castSucc * η (y 0) = …
      rw [← integral_cyc]
      --> ⊢ ∫ (y : Vec (n + 2)) in Alc n L, F (LL.cyc L y) ^ 2 * gap L (LL.cyc L y) a.castSucc * η (LL.cyc L y 0) = …
      simp only [h.cyc, gap_cyc, Fin.coeSucc_eq_succ]
      --> ⊢ ∫ (y : Vec (n + 2)) in Alc n L, F y ^ 2 * gap L y a.succ * η (LL.cyc L y 0) = …
      have : ∀ y : Vec (n+2), LL.cyc L y 0 = y 1 := fun y => by simp [LL.cyc]
      simp only [this]
      --> ⊢ ∫ (y : Vec (n + 2)) in Alc n L, F y ^ 2 * gap L y a.succ * η (y 1) = …
      exact mul_right_cancel₀ h0 (average (u := fun y => F y ^ 2 * gap L y a.succ) (by fun_prop)
        (by simp [h.transl, gap_transl]) hη hs hη hs _ _)
  have h2 : ∀ y : Vec (n+2), ∑ a, gap L y a = L := fun y => by
    --> y : Vec (n + 2)  ⊢ ∑ a, gap L y a = L
    have := Equiv.sum_comp (Equiv.addRight 1) y
    --> this : ∑ i, y ((Equiv.addRight 1) i) = ∑ i, y i
    simp only [Equiv.coe_addRight] at this
    --> this : ∑ i, y (i + 1) = ∑ i, y i
    simp [gap, LL.cyc, sum_add_distrib, this]
  have h3 := integral_finsetSum univ fun a _ => integrableOn_Alc (L := L) (u := fun y => F y ^ 2 * gap L y a) (by fun_prop) hη hs 0
  --> h3 : ∫ (a : Vec (n + 2)) in Alc n L, ∑ i, F a ^ 2 * gap L a i * η (a 0) = ∑ i, ∫ (a : Vec (n + 2)) in Alc n L, F a ^ 2 * gap L a i * η (a 0)
  rw [sum_congr rfl fun a _ => h1 a] at h3
  --> h3 : … = ∑ a, ∫ (y : Vec (n + 2)) in Alc n L, F y ^ 2 * gap L y 0 * η (y 0)
  simp only [← sum_mul, ← mul_sum, h2, mul_comm _ L, mul_assoc L, integral_const_mul] at h3
  --> h3 : L * ∫ (a : Vec (n + 2)) in Alc n L, F a ^ 2 * η (a 0) = …
  rw [h3, h1]; /-> ⊢ (↑n + 2) * ∫ (y : Vec (n + 2)) in Alc n L, F y ^ 2 * gap L y 0 * η (y 0) = ∑ a, ∫ (y : Vec (n + 2)) in Alc n L, F y ^ 2 * gap L y 0 * η (y 0) -/ simp

theorem upper_const : ∃ C : ℝ, ∀ (n : ℕ) (L E e : ℝ) (F : Vec (n+2) → ℝ), Sol coupling L E F →
    (∀ x ∈ Alc n L, 0 < F x) → 3 / 4 * (n + 2) ≤ L → Below (n+2) (L+3) e → e ≤ E + C := by
  obtain ⟨q, Cq, q1, q2, q3, q4⟩ : ∃ (q : ℝ → ℝ) (C : ℝ), ContDiff ℝ ∞ q ∧ (∀ g, q g ≠ 0 → 1 / 4 ≤ g) ∧
      (∀ g, g - 1 / 2 ≤ q g ^ 2) ∧ ∀ g, 0 ≤ g → deriv q g ^ 2 ≤ C := by
    let q := fun g => g * smoothTransition (4 * g - 1)
    have q1 : ContDiff ℝ ∞ q := by simp only [q]; /-> ⊢ ContDiff ℝ ∞ fun g => g * (4 * g - 1).smoothTransition -/ fun_prop
    have q0 : ∀ g, 1 / 2 < g → q g = g := fun g hg => by
      --> g : ℝ;  hg : 1 / 2 < g  ⊢ q g = g
      simp only [q]; /-> ⊢ g * (4 * g - 1).smoothTransition = g -/ rw [smoothTransition.one_of_one_le (by linarith), mul_one]
    obtain ⟨C, hC⟩ := (isCompact_Icc (a := (0:ℝ)) (b := 1/2)).exists_bound_of_continuousOn ((q1.continuous_deriv (by simp)).fun_pow 2).continuousOn
    --> C : ℝ;  hC : ∀ x ∈ Set.Icc 0 (1 / 2), ‖deriv q x ^ 2‖ ≤ C
    refine ⟨q, max C 1, q1, fun g hg => not_lt.1 fun h => hg ?_, fun g => ?_, fun g hg => ?_⟩
    --> g : ℝ;  hg : q g ≠ 0;  h : g < 1 / 4  ⊢ q g = 0
    · exact mul_eq_zero_of_right _ (smoothTransition.zero_of_nonpos (by linarith))
    --> g : ℝ  ⊢ g - 1 / 2 ≤ q g ^ 2
    · rcases le_or_gt g (1/2) with h | h
      --> h : g ≤ 1 / 2
      · nlinarith [sq_nonneg (q g)]
      --> h : 1 / 2 < g
      · rw [q0 g h]; /-> ⊢ g - 1 / 2 ≤ g ^ 2 -/ nlinarith [sq_nonneg (g - 1/2)]
    --> g : ℝ;  hg : 0 ≤ g  ⊢ deriv q g ^ 2 ≤ max C 1
    · rcases le_or_gt g (1/2) with h | h
      --> h : g ≤ 1 / 2
      · exact ((le_abs_self _).trans (hC g ⟨hg, h⟩)).trans (le_max_left _ _)
      --> h : 1 / 2 < g
      · have : q =ᶠ[𝓝 g] id := (lt_mem_nhds h).mono q0
        simp [this.deriv_eq]
  obtain ⟨η, e1, e2, e3, e4⟩ : ∃ η : ℝ → ℝ, ContDiff ℝ ∞ η ∧ HasCompactSupport η ∧ (∀ t, η t ≠ 0 → t ∈ Set.Icc 1 2) ∧ η (3/2) = 1 := by
    let φ : ContDiffBump (3/2:ℝ) := ⟨1/4, 1/2, by norm_num, by norm_num⟩
    refine ⟨φ, φ.contDiff, φ.hasCompactSupport, fun t (ht : t ∈ support φ) => ?_, φ.one_of_mem_closedBall (by simp [φ])⟩
    --> t : ℝ;  ht : t ∈ support ↑φ  ⊢ t ∈ Set.Icc 1 2
    rw [φ.support_eq] at ht
    --> ht : t ∈ Metric.ball (3 / 2) φ.rOut
    have := abs_lt.1 (show |t - 3/2| < 1/2 from ht)
    --> this : -(1 / 2) < t - 3 / 2 ∧ t - 3 / 2 < 1 / 2
    constructor <;> linarith
  have a1 : Continuous fun t => η t ^ 2 := e1.continuous.pow 2
  have a2 : HasCompactSupport fun t => η t ^ 2 := e2.comp_left (g := fun t : ℝ => t ^ 2) (by simp)
  have b1 : Continuous fun t => deriv η t ^ 2 := (e1.continuous_deriv (by simp)).pow 2
  have b2 : HasCompactSupport fun t => deriv η t ^ 2 := e2.deriv.comp_left (g := fun t : ℝ => t ^ 2) (by simp)
  have a3 : 0 < ∫ t, η t ^ 2 := a1.integral_pos_of_hasCompactSupport_nonneg_nonzero a2 (fun t => sq_nonneg _) (x := 3/2) (by simp [e4])
  have hCq : 0 ≤ Cq := (sq_nonneg _).trans (q4 0 le_rfl)
  refine ⟨12 * Cq + 2 * ((∫ t, deriv η t ^ 2) / ∫ t, η t ^ 2), fun n L E e F h hF hL he => ?_⟩
  --> n : ℕ;  L E e : ℝ;  F : Vec (n + 2) → ℝ;  h : Sol coupling L E F;  hF : ∀ x ∈ Alc n L, 0 < F x
  --> hL : 3 / 4 * (↑n + 2) ≤ L;  he : Below (n + 2) (L + 3) e
  --> ⊢ e ≤ E + (12 * Cq + 2 * ((∫ (t : ℝ), deriv η t ^ 2) / ∫ (t : ℝ), η t ^ 2))
  have hc := h.smooth.continuous
  --> hc : Continuous F
  have hqc := q1.continuous
  --> hqc : Continuous q
  let u : Vec (n+2) → ℝ := fun y => q (gap L y (Fin.last _)) * η (y 0)
  have hu : ContDiff ℝ ∞ u := by simp only [u, gap_last]; /-> ⊢ ContDiff ℝ ∞ fun y => q (y 0 + L - y (Fin.last (n + 1))) * η (y 0) -/ fun_prop
  have key := h.trial hF he hu fun y hy => ⟨e3 _ (right_ne_zero_of_mul hy), q2 _ (left_ne_zero_of_mul hy)⟩
  --> key : (e - E) * ∫ (x : Vec (n + 2)), (Alc n L).indicator (fun y => F y ^ 2 * u y ^ 2) (srt x) ≤ ∫ (x : Vec (n + 2)), (Alc n L).indicator (fun y => F y ^ 2 * ∑ a, pd a u y ^ 2) (srt x)
  have hpd : ∀ y a, pd a u y = deriv q (gap L y (Fin.last _)) * ((Pi.single a 1 : Vec (n+2)) 0 - (Pi.single a 1 : Vec (n+2)) (Fin.last _)) * η (y 0)
      + q (gap L y (Fin.last _)) * (deriv η (y 0) * (Pi.single a 1 : Vec (n+2)) 0) := by
    intro y a
    --> y : Vec (n + 2);  a : Fin (n + 2)
    have d : ∀ f : ℝ → ℝ, ContDiff ℝ ∞ f → ∀ x v : ℝ, HasDerivAt (fun t => f (x + t * v)) (deriv f x * v) 0 := fun f hf x v =>
      HasDerivAt.comp_of_eq (0:ℝ) (hf.differentiable (by simp) x).hasDerivAt ((hasDerivAt_mul_const v).const_add x) (by simp)
    apply pd_eq (sdiff hu)
    --> ⊢ HasDerivAt (fun t => u (y + t • Pi.single a 1)) (… + …) 0
    have e : ∀ (t : ℝ) (v : Vec (n+2)), gap L (y + t • v) (Fin.last _) = gap L y (Fin.last _) + t * (v 0 - v (Fin.last _)) := by
      intro t v; simp [gap_last]; /-> t : ℝ;  v : Vec (n + 2)  ⊢ y 0 + t * v 0 + L - (y (Fin.last (n + 1)) + t * v (Fin.last (n + 1))) = y 0 + L - y (Fin.last (n + 1)) + t * (v 0 - v (Fin.last (n + 1))) -/ ring
    --> he : Below (n + 2) (L + 3) e✝;  key : (e✝ - E) * … ≤ …
    --> e : ∀ (t : ℝ) (v : Vec (n + 2)), gap L (y + t • v) (Fin.last (n + 1)) = gap L y (Fin.last (n + 1)) + t * (v 0 - v (Fin.last (n + 1)))
    simp only [u, e]
    --> ⊢ HasDerivAt (fun t => q (gap L y (Fin.last (n + 1)) + t * …) * η ((y + t • Pi.single a 1) 0)) (deriv q (gap L y (Fin.last (n + 1))) * (Pi.single a 1 0 - Pi.single a 1 (Fin.last (n + 1))) * η (y 0) + …) 0
    exact ((d q q1 _ _).fun_mul (d η e1 _ _)).congr_deriv (by simp only [zero_mul, add_zero])
  --> hpd : ∀ (y : Vec (n + 2)) (a : Fin (n + 2)), pd a u y = deriv q (gap L y (Fin.last (n + 1))) * (Pi.single a 1 0 - Pi.single a 1 (Fin.last (n + 1))) * η (y 0) + q (gap L y (Fin.last (n + 1))) * (deriv η (y 0) * Pi.single a 1 0)
  have i0 := integrableOn_Alc (L := L) (u := fun y => F y ^ 2) (by fun_prop) a1 a2 0
  --> i0 : IntegrableOn (fun y => F y ^ 2 * η (y 0) ^ 2) (Alc n L) volume
  have i1 := integrableOn_Alc (L := L) (u := fun y => F y ^ 2 * gap L y (Fin.last _)) (by fun_prop) a1 a2 0
  --> i1 : IntegrableOn (fun y => F y ^ 2 * gap L y (Fin.last (n + 1)) * η (y 0) ^ 2) (Alc n L) volume
  have i2 := integrableOn_Alc (L := L) (u := fun y => F y ^ 2 * q (gap L y (Fin.last _)) ^ 2) (by fun_prop) a1 a2 0
  --> i2 : IntegrableOn (fun y => F y ^ 2 * q (gap L y (Fin.last (n + 1))) ^ 2 * η (y 0) ^ 2) (Alc n L) volume
  have i3 := integrableOn_Alc (L := L) (u := fun y => F y ^ 2 * q (gap L y (Fin.last _)) ^ 2) (by fun_prop) b1 b2 0
  --> i3 : IntegrableOn (fun y => F y ^ 2 * q (gap L y (Fin.last (n + 1))) ^ 2 * deriv η (y 0) ^ 2) (Alc n L) volume
  have hm := (isClosed_Alc (n := n) (L := L)).measurableSet
  --> hm : MeasurableSet (Alc n L)
  have hle : ∀ y ∈ Alc n L, F y ^ 2 * ∑ a, pd a u y ^ 2 ≤ 3 * Cq * (F y ^ 2 * η (y 0) ^ 2) +
      2 * (F y ^ 2 * q (gap L y (Fin.last _)) ^ 2 * deriv η (y 0) ^ 2) := by
    intro y hy
    --> y : Vec (n + 2);  hy : y ∈ Alc n L
    have : ∑ a, pd a u y ^ 2 ≤ 3 * Cq * η (y 0) ^ 2 + 2 * (q (gap L y (Fin.last _)) ^ 2 * deriv η (y 0) ^ 2) := by
      rw [Fintype.sum_eq_add 0 (Fin.last _) (by simp) fun a ha => by simp [hpd, ha.1, ha.2]]
      --> ⊢ pd 0 u y ^ 2 + pd (Fin.last (n + 1)) u y ^ 2 ≤ …
      simp [hpd]
      --> ⊢ (deriv q (gap L y (Fin.last (n + 1))) * η (y 0) + q (gap L y (Fin.last (n + 1))) * deriv η (y 0)) ^ 2 + (deriv q (gap L y (Fin.last (n + 1))) * η (y 0)) ^ 2 ≤ …
      nlinarith [mul_le_mul_of_nonneg_right (q4 _ (hy (Fin.last _))) (sq_nonneg (η (y 0))),
        sq_nonneg (deriv q (gap L y (Fin.last _)) * η (y 0) - q (gap L y (Fin.last _)) * deriv η (y 0))]
    --> this : ∑ a, pd a u y ^ 2 ≤ 3 * Cq * η (y 0) ^ 2 + 2 * (q (gap L y (Fin.last (n + 1))) ^ 2 * deriv η (y 0) ^ 2)
    linarith [mul_le_mul_of_nonneg_left this (sq_nonneg (F y))]
  --> hle : ∀ y ∈ Alc n L, F y ^ 2 * ∑ a, pd a u y ^ 2 ≤ 3 * Cq * (F y ^ 2 * η (y 0) ^ 2) + 2 * (F y ^ 2 * q (gap L y (Fin.last (n + 1))) ^ 2 * deriv η (y 0) ^ 2)
  have i5 := (i0.const_mul (3 * Cq)).fun_add (i3.const_mul 2)
  --> i5 : Integrable (fun i => 3 * Cq * (F i ^ 2 * η (i 0) ^ 2) + 2 * (F i ^ 2 * q (gap L i (Fin.last (n + 1))) ^ 2 * deriv η (i 0) ^ 2)) (volume.restrict (Alc n L))
  have i4 : IntegrableOn (fun y => F y ^ 2 * ∑ a, pd a u y ^ 2) (Alc n L) := by
    have := fun a => (contDiff_pd hu a).continuous
    --> this : ∀ (a : Fin (n + 2)), Continuous (pd a u)
    refine i5.mono' (Continuous.aestronglyMeasurable (by fun_prop)) (ae_restrict_of_forall_mem hm fun y hy => ?_)
    --> y : Vec (n + 2);  hy : y ∈ Alc n L
    --> ⊢ ‖F y ^ 2 * ∑ a, pd a u y ^ 2‖ ≤ 3 * Cq * (F y ^ 2 * η (y 0) ^ 2) + 2 * (F y ^ 2 * q (gap L y (Fin.last (n + 1))) ^ 2 * deriv η (y 0) ^ 2)
    rw [norm_of_nonneg (by positivity)]; /-> ⊢ F y ^ 2 * ∑ a, pd a u y ^ 2 ≤ … -/ exact hle y hy
  rw [integral_srt i4] at key
  --> key : … ≤ ↑(n + 2).factorial * ∫ (y : Vec (n + 2)) in Alc n L, F y ^ 2 * ∑ a, pd a u y ^ 2
  simp only [show ∀ y, F y ^ 2 * u y ^ 2 = F y ^ 2 * q (gap L y (Fin.last _)) ^ 2 * η (y 0) ^ 2 from fun y => by simp only [u]; ring] at key
  --> key : (e - E) * ∫ (x : Vec (n + 2)), (Alc n L).indicator (fun y => F y ^ 2 * q (gap L y (Fin.last (n + 1))) ^ 2 * η (y 0) ^ 2) (srt x) ≤ …
  rw [integral_srt i2, mul_left_comm] at key
  --> key : ↑(n + 2).factorial * ((e - E) * ∫ (y : Vec (n + 2)) in Alc n L, …) ≤ …
  replace key := (le_of_mul_le_mul_left key (by positivity)).trans (setIntegral_mono_on i4 i5 hm hle)
  --> key : (e - E) * … ≤ ∫ (x : Vec (n + 2)) in Alc n L, 3 * Cq * (F x ^ 2 * η (x 0) ^ 2) + 2 * (F x ^ 2 * q (gap L x (Fin.last (n + 1))) ^ 2 * deriv η (x 0) ^ 2)
  rw [integral_add (i0.const_mul _) (i3.const_mul _), integral_const_mul, integral_const_mul] at key
  --> key : … ≤ (3 * Cq * ∫ (a : Vec (n + 2)) in Alc n L, F a ^ 2 * η (a 0) ^ 2) + 2 * ∫ (a : Vec (n + 2)) in Alc n L, F a ^ 2 * q (gap L a (Fin.last (n + 1))) ^ 2 * deriv η (a 0) ^ 2
  have h1 := average (L := L) (u := fun y => F y ^ 2 * q (gap L y (Fin.last _)) ^ 2) (by fun_prop)
    (by simp [h.transl, gap_transl]) b1 b2 a1 a2 0 0
  --> h1 : (∫ (y : Vec (n + 2)) in Alc n L, F y ^ 2 * q (gap L y (Fin.last (n + 1))) ^ 2 * deriv η (y 0) ^ 2) * ∫ (t : ℝ), η t ^ 2 = (∫ (y : Vec (n + 2)) in Alc n L, F y ^ 2 * q (gap L y (Fin.last (n + 1))) ^ 2 * η (y 0) ^ 2) * ∫ (t : ℝ), deriv η t ^ 2
  rw [← eq_div_iff a3.ne', mul_div_assoc] at h1
  --> h1 : ∫ (y : Vec (n + 2)) in Alc n L, … = … * ((∫ (t : ℝ), deriv η t ^ 2) / ∫ (t : ℝ), η t ^ 2)
  rw [h1] at key
  --> key : … ≤ … + 2 * ((∫ (y : Vec (n + 2)) in Alc n L, F y ^ 2 * q (gap L y (Fin.last (n + 1))) ^ 2 * η (y 0) ^ 2) * ((∫ (t : ℝ), deriv η t ^ 2) / ∫ (t : ℝ), η t ^ 2))
  have h2 := h.mean_gap a1 a2 a3.ne'
  --> h2 : (↑n + 2) * ∫ (y : Vec (n + 2)) in Alc n L, F y ^ 2 * gap L y (Fin.last (n + 1)) * η (y 0) ^ 2 = L * ∫ (y : Vec (n + 2)) in Alc n L, F y ^ 2 * η (y 0) ^ 2
  have h3 := setIntegral_mono_on i1 ((i0.const_mul (1/2)).fun_add i2) hm fun y _ => by
    --> y : Vec (n + 2);  x✝ : y ∈ Alc n L
    --> ⊢ F y ^ 2 * gap L y (Fin.last (n + 1)) * η (y 0) ^ 2 ≤ 1 / 2 * (F y ^ 2 * η (y 0) ^ 2) + F y ^ 2 * q (gap L y (Fin.last (n + 1))) ^ 2 * η (y 0) ^ 2
    nlinarith [mul_le_mul_of_nonneg_right (q3 (gap L y (Fin.last _))) (sq_nonneg (F y * η (y 0)))]
  --> h3 : ∫ (x : Vec (n + 2)) in Alc n L, F x ^ 2 * gap L x (Fin.last (n + 1)) * η (x 0) ^ 2 ≤ ∫ (x : Vec (n + 2)) in Alc n L, 1 / 2 * (F x ^ 2 * η (x 0) ^ 2) + F x ^ 2 * q (gap L x (Fin.last (n + 1))) ^ 2 * η (x 0) ^ 2
  rw [integral_add (i0.const_mul _) i2, integral_const_mul] at h3
  --> h3 : … ≤ (1 / 2 * ∫ (a : Vec (n + 2)) in Alc n L, F a ^ 2 * η (a 0) ^ 2) + ∫ (a : Vec (n + 2)) in Alc n L, F a ^ 2 * q (gap L a (Fin.last (n + 1))) ^ 2 * η (a 0) ^ 2
  have h4 : 0 < ∫ y in Alc n L, F y ^ 2 * η (y 0) ^ 2 := by
    rw [setIntegral_pos_iff_support_of_nonneg_ae (Eventually.of_forall fun y => by positivity) i0]
    --> ⊢ 0 < volume ((support fun y => F y ^ 2 * η (y 0) ^ 2) ∩ Alc n L)
    let p : Vec (n+2) := fun a => 3 / 2 + (a : ℕ) / 2
    have hp : ∀ a, 0 < gap L p a := Fin.lastCases (by simp [gap_last, p]; linarith [n.cast_nonneg (α := ℝ)]) fun a => by
      --> a : Fin (n + 1)  ⊢ 0 < gap L p a.castSucc
      simp [gap_castSucc, p]; /-> ⊢ ↑↑a / 2 < (↑↑a + 1) / 2 -/ linarith
    refine Measure.measure_pos_of_mem_nhds _ (x := p) (inter_mem ?_ ?_)
    --> ⊢ (support fun y => F y ^ 2 * η (y 0) ^ 2) ∈ 𝓝 p
    · refine ContinuousAt.eventually_ne (by have := e1.continuous; fun_prop) (mul_ne_zero (pow_ne_zero _ (hF p fun a => (hp a).le).ne') (by simp [p, e4]))
    --> ⊢ Alc n L ∈ 𝓝 p
    · exact eventually_all.2 fun a => (continuousAt_const.eventually_lt (continuous_gap a).continuousAt (hp a)).mono fun _ h => h.le
  generalize ∫ y in Alc n L, F y ^ 2 * η (y 0) ^ 2 = J0 at *
  --> J0 : ℝ;  key : … ≤ 3 * Cq * J0 + …
  --> h2 : (↑n + 2) * ∫ (y : Vec (n + 2)) in Alc n L, F y ^ 2 * gap L y (Fin.last (n + 1)) * η (y 0) ^ 2 = L * J0
  --> h3 : … ≤ 1 / 2 * J0 + …;  h4 : 0 < J0
  generalize ∫ y in Alc n L, F y ^ 2 * gap L y (Fin.last _) * η (y 0) ^ 2 = J1 at *
  --> J1 : ℝ;  h2 : (↑n + 2) * J1 = L * J0
  --> h3 : J1 ≤ 1 / 2 * J0 + ∫ (a : Vec (n + 2)) in Alc n L, F a ^ 2 * q (gap L a (Fin.last (n + 1))) ^ 2 * η (a 0) ^ 2
  generalize ∫ y in Alc n L, F y ^ 2 * q (gap L y (Fin.last _)) ^ 2 * η (y 0) ^ 2 = J2 at *
  --> J2 : ℝ
  --> h1 : ∫ (y : Vec (n + 2)) in Alc n L, F y ^ 2 * q (gap L y (Fin.last (n + 1))) ^ 2 * deriv η (y 0) ^ 2 = J2 * ((∫ (t : ℝ), deriv η t ^ 2) / ∫ (t : ℝ), η t ^ 2)
  --> key : (e - E) * J2 ≤ 3 * Cq * J0 + 2 * (J2 * ((∫ (t : ℝ), deriv η t ^ 2) / ∫ (t : ℝ), η t ^ 2))
  --> h3 : J1 ≤ 1 / 2 * J0 + J2
  have h5 : 3 / 4 * J0 ≤ J1 := le_of_mul_le_mul_left (a := (n + 2 : ℝ)) (by nlinarith) (by positivity)
  have h6 : J0 ≤ 4 * J2 := by linarith
  exact le_of_mul_le_mul_left (a := J2) (by nlinarith [mul_le_mul_of_nonneg_left h6 hCq]) (by linarith)

end LL
end

noncomputable section
namespace LL
open Real Finset Filter Topology MeasureTheory intervalIntegral

/-! ## The thermodynamic limit of the Bethe roots -/

variable {n : ℕ} {c L B : ℝ}

def ker (c x : ℝ) : ℝ := c / (π * (c ^ 2 + x ^ 2))

/-- Lieb's integral operator. -/
def Kop (c B : ℝ) (f : ℝ → ℝ) (x : ℝ) : ℝ := ∫ y in -B..B, ker c (x - y) * f y

lemma ker_pos (hc : 0 < c) (x) : 0 < ker c x := by unfold ker; /-> ⊢ 0 < c / (π * (c ^ 2 + x ^ 2)) -/ positivity
lemma ker_symm (x y : ℝ) : ker c (x - y) = ker c (y - x) := by unfold ker; /-> ⊢ c / (π * (c ^ 2 + (x - y) ^ 2)) = c / (π * (c ^ 2 + (y - x) ^ 2)) -/ ring
lemma ker_cont (hc : 0 < c) : Continuous (ker c) :=
  continuous_const.div (by fun_prop) fun x => by positivity

lemma ker_deriv (hc : 0 < c) (a x : ℝ) : HasDerivAt (fun x => arctan ((x - a) / c) / π) (ker c (x - a)) x := by
  refine ((((hasDerivAt_id' x).sub_const a).div_const c).arctan.div_const π).congr_deriv ?_
  --> ⊢ 1 / (1 + ((x - a) / c) ^ 2) * (1 / c) / π = ker c (x - a)
  unfold ker; /-> ⊢ 1 / (1 + ((x - a) / c) ^ 2) * (1 / c) / π = c / (π * (c ^ 2 + (x - a) ^ 2)) -/ field_simp

lemma ii {f : ℝ → ℝ} {a b : ℝ} (hf : Continuous f := by fun_prop) : IntervalIntegrable f volume a b :=
  hf.intervalIntegrable _ _

lemma ker_integral (hc : 0 < c) (x : ℝ) :
    ∫ y in -B..B, ker c (x - y) = (arctan ((B - x) / c) + arctan ((B + x) / c)) / π := by
  have := ker_cont hc
  --> this : Continuous (ker c)
  simp only [ker_symm x]
  --> ⊢ ∫ (y : ℝ) in -B..B, ker c (y - x) = (arctan ((B - x) / c) + arctan ((B + x) / c)) / π
  rw [integral_eq_sub_of_hasDerivAt (fun y _ => ker_deriv hc x y) ii, show (-B - x) / c = -((B + x) / c) by ring, arctan_neg]
  --> ⊢ arctan ((B - x) / c) / π - -arctan ((B + x) / c) / π = (arctan ((B - x) / c) + arctan ((B + x) / c)) / π
  ring

/-- One minus the norm of the operator is at least this. -/
def slack (c B : ℝ) : ℝ := 1 - 2 * arctan (2 * B / c) / π

lemma slack_pos : 0 < slack c B := by
  rw [slack, sub_pos, div_lt_one pi_pos]; /-> ⊢ 2 * arctan (2 * B / c) < π -/ linarith [arctan_lt_pi_div_two (2 * B / c)]

lemma max_principle (hc : 0 < c) {b η : ℝ} (hb : 0 ≤ b) (hbB : b ≤ B) {d : ℝ → ℝ} (hd : Continuous d) (hη : 0 ≤ η)
    (h : ∀ x ∈ Set.Icc (-b) b, d x ≤ Kop c b d x + η) : ∀ x ∈ Set.Icc (-b) b, d x ≤ η / slack c B := by
  have := ker_cont hc
  --> this : Continuous (ker c)
  obtain ⟨z, hz, hm⟩ := isCompact_Icc.exists_isMaxOn (Set.nonempty_Icc.2 (neg_le_self hb)) hd.continuousOn
  --> z : ℝ;  hz : z ∈ Set.Icc (-b) b;  hm : IsMaxOn d (Set.Icc (-b) b) z
  refine fun x hx => le_trans (hm hx) ?_
  --> x : ℝ;  hx : x ∈ Set.Icc (-b) b  ⊢ d z ≤ η / slack c B
  rcases le_total (d z) 0 with h0 | h0
  --> h0 : d z ≤ 0
  · exact h0.trans (div_nonneg hη slack_pos.le)
  --> h0 : 0 ≤ d z
  have h1 : Kop c b d z ≤ ∫ y in -b..b, ker c (z - y) * d z :=
    integral_mono_on (neg_le_self hb) ii ii fun y hy => mul_le_mul_of_nonneg_left (hm hy) (ker_pos hc _).le
  rw [intervalIntegral.integral_mul_const, ker_integral hc] at h1
  --> h1 : Kop c b d z ≤ (arctan ((b - z) / c) + arctan ((b + z) / c)) / π * d z
  have h2 : (arctan ((b - z) / c) + arctan ((b + z) / c)) / π * d z ≤ (arctan (2 * B / c) + arctan (2 * B / c)) / π * d z := by
    gcongr <;> linarith [hz.1, hz.2]
  rw [le_div_iff₀ slack_pos, slack]
  --> ⊢ d z * (1 - 2 * arctan (2 * B / c) / π) ≤ η
  rw [← two_mul] at h2
  --> h2 : (arctan ((b - z) / c) + arctan ((b + z) / c)) / π * d z ≤ 2 * arctan (2 * B / c) / π * d z
  linarith [h z hz]

lemma Kop_sub (hc : 0 < c) {f g : ℝ → ℝ} (hf : Continuous f) (hg : Continuous g) (x) :
    Kop c B (fun y => f y - g y) x = Kop c B f x - Kop c B g x := by
  have := ker_cont hc
  --> this : Continuous (ker c)
  simp only [Kop, mul_sub]; /-> ⊢ ∫ (y : ℝ) in -B..B, ker c (x - y) * f y - ker c (x - y) * g y = (∫ (y : ℝ) in -B..B, ker c (x - y) * f y) - ∫ (y : ℝ) in -B..B, ker c (x - y) * g y -/ exact integral_sub ii ii

/-- A subsolution on a small interval has smaller moments than a positive supersolution on a large one. -/
lemma moment_cmp (hc : 0 < c) {b η : ℝ} (hb : 0 ≤ b) (hbB : b ≤ B) (hB : B ≤ 4) (hη : 0 ≤ η) {f g : ℝ → ℝ}
    (hf : Continuous f) (hg : Continuous g) (hg0 : ∀ x ∈ Set.Icc (-B) B, 0 ≤ g x)
    (h : ∀ x ∈ Set.Icc (-b) b, f x - Kop c b f x ≤ g x - Kop c B g x + η) :
    |(∫ x in -B..B, x ^ 2 * g x) - ∫ x in -b..b, x ^ 2 * f x| ≤
      16 * |(∫ x in -B..B, g x) - ∫ x in -b..b, f x| + 128 * (η / slack c 4) := by
  have := ker_cont hc
  --> this : Continuous (ker c)
  have hmono : ∀ w : ℝ → ℝ, Continuous w → (∀ x ∈ Set.Icc (-B) B, 0 ≤ w x) → ∫ x in -b..b, w x * g x ≤ ∫ x in -B..B, w x * g x :=
    fun w hw h0 => integral_mono_interval (neg_le_neg hbB) (neg_le_self hb) hbB
      (ae_restrict_of_forall_mem measurableSet_Ioc fun x hx => mul_nonneg (h0 x ⟨hx.1.le, hx.2⟩) (hg0 x ⟨hx.1.le, hx.2⟩)) ii
  have h1 := max_principle hc hb (hbB.trans hB) (hf.fun_sub hg) hη fun x hx => by
    --> x : ℝ;  hx : x ∈ Set.Icc (-b) b  ⊢ f x - g x ≤ Kop c b (fun i => f i - g i) x + η
    have : Kop c b g x ≤ Kop c B g x := hmono _ (by fun_prop) fun y _ => (ker_pos hc _).le
    rw [Kop_sub hc hf hg]; /-> ⊢ f x - g x ≤ Kop c b f x - Kop c b g x + η -/ linarith [h x hx]
  --> h1 : ∀ x ∈ Set.Icc (-b) b, f x - g x ≤ η / slack c 4
  have hδ := div_nonneg hη (slack_pos (c := c) (B := 4)).le
  --> hδ : 0 ≤ η / slack c 4
  generalize η / slack c 4 = δ at h1 hδ
  --> δ : ℝ;  h1 : ∀ x ∈ Set.Icc (-b) b, f x - g x ≤ δ;  hδ : 0 ≤ δ  ⊢ … ≤ … + 128 * δ
  have h2 : ∀ w : ℝ → ℝ, Continuous w → (∀ x ∈ Set.Icc (-B) B, 0 ≤ w x ∧ w x ≤ 16) →
      ∫ x in -b..b, w x * f x ≤ (∫ x in -B..B, w x * g x) + 128 * δ := by
    intro w hw h0
    --> w : ℝ → ℝ;  hw : Continuous w;  h0 : ∀ x ∈ Set.Icc (-B) B, 0 ≤ w x ∧ w x ≤ 16
    have h3 : ∫ x in -b..b, w x * f x ≤ ∫ x in -b..b, (w x * g x + 16 * δ) :=
      integral_mono_on (neg_le_self hb) ii ii fun x hx => by
        --> x : ℝ;  hx : x ∈ Set.Icc (-b) b  ⊢ w x * f x ≤ w x * g x + 16 * δ
        have := h0 x (Set.Icc_subset_Icc (neg_le_neg hbB) hbB hx)
        --> this : 0 ≤ w x ∧ w x ≤ 16
        nlinarith [h1 x hx]
    rw [integral_add ii ii, intervalIntegral.integral_const, smul_eq_mul] at h3
    --> h3 : ∫ (x : ℝ) in -b..b, w x * f x ≤ (∫ (x : ℝ) in -b..b, w x * g x) + (b - -b) * (16 * δ)
    nlinarith [hmono w hw fun x hx => (h0 x hx).1]
  have h3 := h2 (fun x => x ^ 2) (by fun_prop) fun x hx => ⟨sq_nonneg _, by nlinarith [hx.1, hx.2]⟩
  --> h3 : ∫ (x : ℝ) in -b..b, x ^ 2 * f x ≤ (∫ (x : ℝ) in -B..B, x ^ 2 * g x) + 128 * δ
  have h4 := h2 (fun x => 16 - x ^ 2) (by fun_prop) fun x hx => ⟨by nlinarith [hx.1, hx.2], by nlinarith⟩
  --> h4 : ∫ (x : ℝ) in -b..b, (16 - x ^ 2) * f x ≤ (∫ (x : ℝ) in -B..B, (16 - x ^ 2) * g x) + 128 * δ
  simp only [sub_mul] at h4
  --> h4 : ∫ (x : ℝ) in -b..b, 16 * f x - x ^ 2 * f x ≤ (∫ (x : ℝ) in -B..B, 16 * g x - x ^ 2 * g x) + 128 * δ
  rw [integral_sub ii ii, integral_sub ii ii, intervalIntegral.integral_const_mul, intervalIntegral.integral_const_mul] at h4
  --> h4 : (16 * ∫ (x : ℝ) in -b..b, f x) - ∫ (x : ℝ) in -b..b, x ^ 2 * f x ≤ ((16 * ∫ (x : ℝ) in -B..B, g x) - ∫ (x : ℝ) in -B..B, x ^ 2 * g x) + 128 * δ
  rw [abs_le]
  --> ⊢ -(… + 128 * δ) ≤ (∫ (x : ℝ) in -B..B, x ^ 2 * g x) - ∫ (x : ℝ) in -b..b, x ^ 2 * f x ∧ (∫ (x : ℝ) in -B..B, x ^ 2 * g x) - ∫ (x : ℝ) in -b..b, x ^ 2 * f x ≤ 16 * |(∫ (x : ℝ) in -B..B, g x) - ∫ (x : ℝ) in -b..b, f x| + 128 * δ
  constructor <;> linarith [abs_nonneg ((∫ x in -B..B, g x) - ∫ x in -b..b, f x), le_abs_self ((∫ x in -B..B, g x) - ∫ x in -b..b, f x)]

def dens {N : ℕ} (c L : ℝ) (k : Vec N) (x : ℝ) : ℝ := 1 / (2 * π) + (∑ l, ker c (x - k l)) / L

lemma dens_cont {N : ℕ} (hc : 0 < c) (k : Vec N) : Continuous (dens c L k) := by
  have := ker_cont hc; unfold dens; /-> this : Continuous (ker c)  ⊢ Continuous fun x => 1 / (2 * π) + (∑ l, ker c (x - k l)) / L -/ fun_prop

lemma dens_ge {N : ℕ} (hc : 0 < c) (hL : 0 < L) (k : Vec N) (x) : 1 / (2 * π) ≤ dens c L k x :=
  le_add_of_nonneg_right (div_nonneg (sum_nonneg fun _ _ => (ker_pos hc _).le) hL.le)

lemma Bethe.count {N : ℕ} {k : Vec N} (h : Bethe c L k) (hc : 0 < c) (hL : 0 < L) (i j) :
    ∫ x in k i..k j, dens c L k x = ((j : ℕ) - (i : ℕ)) / L := by
  have h1 : ∀ x, HasDerivAt (fun x => x / (2 * π) + (∑ l, arctan ((x - k l) / c) / π) / L) (dens c L k x) x := fun x =>
    ((hasDerivAt_id' x).div_const _).add ((HasDerivAt.fun_sum fun l _ => ker_deriv hc (k l) x).div_const L)
  rw [integral_eq_sub_of_hasDerivAt (fun x _ => h1 x) (ii (dens_cont hc k)), ← sum_div, ← sum_div]
  --> ⊢ k j / (2 * π) + (∑ i, arctan ((k j - k i) / c)) / π / L - (k i / (2 * π) + (∑ i_1, arctan ((k i - k i_1) / c)) / π / L) = (↑↑j - ↑↑i) / L
  have hi := h i
  --> hi : L * k i + ∑ l, 2 * arctan ((k i - k l) / c) = π * (2 * ↑↑i + 1 - ↑N)
  have hj := h j
  --> hj : L * k j + ∑ l, 2 * arctan ((k j - k l) / c) = π * (2 * ↑↑j + 1 - ↑N)
  rw [← mul_sum] at hi hj
  --> hi : L * k i + 2 * ∑ i_1, arctan ((k i - k i_1) / c) = π * (2 * ↑↑i + 1 - ↑N)
  --> hj : L * k j + 2 * ∑ i, arctan ((k j - k i) / c) = π * (2 * ↑↑j + 1 - ↑N)
  field_simp
  --> ⊢ k j * L + 2 * ∑ x, arctan ((k j - k x) / c) - (L * k i + 2 * ∑ x, arctan ((k i - k x) / c)) = 2 * π * (↑↑j - ↑↑i)
  linarith

lemma Bethe.riemann {k : Vec (n+1)} (h : Bethe c L k) (hc : 0 < c) (hL : 0 < L) {g : ℝ → ℝ} (hg : Continuous g) {G : ℝ}
    (hG : 0 ≤ G) (hk : ∀ j, k j ∈ Set.Icc (-4) 4) (h0 : ∀ x ∈ Set.Icc (-4:ℝ) 4, |g x| ≤ G)
    (h1 : ∀ x ∈ Set.Icc (-4:ℝ) 4, ∀ y ∈ Set.Icc (-4:ℝ) 4, |g y - g x| ≤ G * |y - x|) :
    |(∑ j, g (k j)) / L - ∫ x in k 0..k (Fin.last n), g x * dens c L k x| ≤ 9 * G / L := by
  have hd := dens_cont (L := L) hc k
  --> hd : Continuous (dens c L k)
  have hm := (h.mono hc hL).monotone
  --> hm : Monotone k
  have tel : ∀ f : Fin (n+1) → ℝ, ∑ j : Fin n, (f j.succ - f j.castSucc) = f (Fin.last n) - f 0 := fun f => by
    --> f : Fin (n + 1) → ℝ  ⊢ ∑ j, (f j.succ - f j.castSucc) = f (Fin.last n) - f 0
    rw [sum_sub_distrib]; /-> ⊢ ∑ x, f x.succ - ∑ x, f x.castSucc = f (Fin.last n) - f 0 -/ linarith [Fin.sum_univ_succ f, Fin.sum_univ_castSucc f]
  have h2 : ∀ j : Fin n, |g (k j.succ) / L - ∫ x in k j.castSucc..k j.succ, g x * dens c L k x| ≤ G * (k j.succ - k j.castSucc) / L := by
    intro j
    --> j : Fin n
    have e : ∀ a, a / L = ∫ x in k j.castSucc..k j.succ, a * dens c L k x := fun a => by
      --> a : ℝ  ⊢ a / L = ∫ (x : ℝ) in k j.castSucc..k j.succ, a * dens c L k x
      rw [intervalIntegral.integral_const_mul, h.count hc hL]; /-> ⊢ a / L = a * ((↑↑j.succ - ↑↑j.castSucc) / L) -/ simp [div_eq_mul_inv]
    rw [e, e, ← integral_sub ii ii]
    --> ⊢ |∫ (x : ℝ) in k j.castSucc..k j.succ, g (k j.succ) * dens c L k x - g x * dens c L k x| ≤ ∫ (x : ℝ) in k j.castSucc..k j.succ, G * (k j.succ - k j.castSucc) * dens c L k x
    refine norm_integral_le_of_norm_le (E := ℝ) (hm (Fin.castSucc_le_succ j)) (Eventually.of_forall fun x hx => ?_) ii
    --> x : ℝ;  hx : x ∈ Set.Ioc (k j.castSucc) (k j.succ)
    --> ⊢ ‖g (k j.succ) * dens c L k x - g x * dens c L k x‖ ≤ G * (k j.succ - k j.castSucc) * dens c L k x
    have hp : 0 ≤ dens c L k x := le_trans (by positivity) (dens_ge hc hL k x)
    rw [← sub_mul, norm_mul, norm_of_nonneg hp]
    --> ⊢ ‖g (k j.succ) - g x‖ * dens c L k x ≤ G * (k j.succ - k j.castSucc) * dens c L k x
    gcongr
    --> ⊢ ‖g (k j.succ) - g x‖ ≤ G * (k j.succ - k j.castSucc)
    refine (h1 x ⟨(hk _).1.trans hx.1.le, hx.2.trans (hk _).2⟩ _ (hk _)).trans ?_
    --> ⊢ G * |k j.succ - x| ≤ G * (k j.succ - k j.castSucc)
    rw [abs_of_nonneg (sub_nonneg.2 hx.2)]; gcongr; /-> ⊢ k j.castSucc ≤ x -/ exact hx.1.le
  have h3 := (abs_sum_le_sum_abs _ _).trans (sum_le_sum (s := univ) fun j _ => h2 j)
  --> h3 : |∑ i, (g (k i.succ) / L - ∫ (x : ℝ) in k i.castSucc..k i.succ, g x * dens c L k x)| ≤ ∑ i, G * (k i.succ - k i.castSucc) / L
  have h4 := tel fun j => ∫ x in k 0..k j, g x * dens c L k x
  --> h4 : ∑ j, ((∫ (x : ℝ) in k 0..k j.succ, g x * dens c L k x) - ∫ (x : ℝ) in k 0..k j.castSucc, g x * dens c L k x) = (∫ (x : ℝ) in k 0..k (Fin.last n), g x * dens c L k x) - ∫ (x : ℝ) in k 0..k 0, g x * dens c L k x
  simp only [integral_interval_sub_left (ii (hg.fun_mul hd)) (ii (hg.fun_mul hd))] at h4
  --> h4 : ∑ x, ∫ (x : ℝ) in k x.castSucc..k x.succ, g x * dens c L k x = ∫ (x : ℝ) in k 0..k (Fin.last n), g x * dens c L k x
  rw [sum_sub_distrib, h4, ← sum_div, ← sum_div, ← mul_sum, tel] at h3
  --> h3 : |(∑ i, g (k i.succ)) / L - ∫ (x : ℝ) in k 0..k (Fin.last n), g x * dens c L k x| ≤ G * (k (Fin.last n) - k 0) / L
  rw [Fin.sum_univ_succ, add_div, add_sub_assoc]
  --> ⊢ |g (k 0) / L + ((∑ i, g (k i.succ)) / L - ∫ (x : ℝ) in k 0..k (Fin.last n), g x * dens c L k x)| ≤ 9 * G / L
  refine (abs_add_le _ _).trans ((add_le_add le_rfl h3).trans ?_)
  --> ⊢ |g (k 0) / L| + G * (k (Fin.last n) - k 0) / L ≤ 9 * G / L
  rw [abs_div, abs_of_pos hL, ← add_div]; gcongr
  --> ⊢ |g (k 0)| + G * (k (Fin.last n) - k 0) ≤ 9 * G
  nlinarith [h0 _ (hk 0), (hk 0).1, (hk (Fin.last n)).2]

/-- Lieb and Liniger's integral equation. -/
structure Lieb (c B : ℝ) (ρ : ℝ → ℝ) : Prop where
  cont : Continuous ρ
  eq : ∀ x ∈ Set.Icc (-B) B, ρ x - Kop c B ρ x = 1 / (2 * π)

theorem Lieb.limit {ρ : ℝ → ℝ} (hρ : Lieb c B ρ) (hc : 0 < c) (hB0 : 0 ≤ B) (hB : B ≤ 4) :
    ∃ C : ℝ, ∀ (n : ℕ) (L : ℝ) (k : Vec (n+1)), 4 / 5 * (n + 1) ≤ L → Bethe c L k →
      |(∑ j, k j ^ 2) / L - ∫ x in -B..B, x ^ 2 * ρ x| ≤ 16 * |n / L - ∫ x in -B..B, ρ x| + C / L := by
  have hk1 : ContDiff ℝ 1 (ker c) := contDiff_const.div (by fun_prop) fun x => by positivity
  obtain ⟨G, hG⟩ := (isCompact_Icc (a := (-8:ℝ)) (b := 8)).exists_bound_of_continuousOn
    (hk1.continuous.prodMk (hk1.continuous_deriv le_rfl)).continuousOn
  --> G : ℝ;  hG : ∀ x ∈ Set.Icc (-8) 8, ‖(ker c x, deriv (ker c) x)‖ ≤ G
  have hG0 : 0 ≤ G := (norm_nonneg _).trans (hG 0 (by simp))
  simp only [norm_prod_le_iff] at hG
  --> hG : ∀ x ∈ Set.Icc (-8) 8, ‖ker c x‖ ≤ G ∧ ‖deriv (ker c) x‖ ≤ G
  have hρ0 : ∀ x ∈ Set.Icc (-B) B, 0 ≤ ρ x := fun x hx => by
    --> x : ℝ;  hx : x ∈ Set.Icc (-B) B  ⊢ 0 ≤ ρ x
    simpa using max_principle hc hB0 le_rfl hρ.cont.fun_neg le_rfl (fun x hx => by
      --> hx✝ : x✝ ∈ Set.Icc (-B) B  ⊢ -ρ x ≤ Kop c B (fun i => -ρ i) x + 0
      have h1 := hρ.eq x hx
      --> h1 : ρ x - Kop c B ρ x = 1 / (2 * π)
      have : 0 < 1 / (2 * π) := by positivity
      simp only [Kop, mul_neg, intervalIntegral.integral_neg] at h1 ⊢; linarith) x hx
  refine ⟨144 + 128 * (9 * G / slack c 4), fun n L k hn h => ?_⟩
  --> n : ℕ;  L : ℝ;  k : Vec (n + 1);  hn : 4 / 5 * (↑n + 1) ≤ L;  h : Bethe c L k
  --> ⊢ … ≤ … + (144 + 128 * (9 * G / slack c 4)) / L
  have hL : 0 < L := lt_of_lt_of_le (by positivity) hn
  have hd := dens_cont (L := L) hc k
  --> hd : Continuous (dens c L k)
  have hm := (h.mono hc hL).monotone
  --> hm : Monotone k
  have h0 := h.symm hc hL 0
  --> h0 : k 0 = -k (Fin.rev 0)
  rw [Fin.rev_zero] at h0
  --> h0 : k 0 = -k (Fin.last n)
  have hcount := h.count hc hL 0 (Fin.last n)
  --> hcount : ∫ (x : ℝ) in k 0..k (Fin.last n), dens c L k x = (↑↑(Fin.last n) - ↑↑0) / L
  simp only [h0, Fin.val_last, Fin.val_zero, Nat.cast_zero, sub_zero] at hcount
  --> hcount : ∫ (x : ℝ) in -k (Fin.last n)..k (Fin.last n), dens c L k x = ↑n / L
  have hb0 : 0 ≤ k (Fin.last n) := by linarith [hm (Fin.zero_le (Fin.last n))]
  have hb : k (Fin.last n) ≤ 4 := by
    have := integral_mono_on (neg_le_self hb0) (ii continuous_const) (ii hd) fun x _ => dens_ge hc hL k x
    --> this : ∫ (u : ℝ) in -k (Fin.last n)..k (Fin.last n), 1 / (2 * π) ≤ ∫ (u : ℝ) in -k (Fin.last n)..k (Fin.last n), dens c L k u
    rw [hcount, intervalIntegral.integral_const, smul_eq_mul, mul_one_div, div_le_iff₀ (by positivity)] at this
    --> this : k (Fin.last n) - -k (Fin.last n) ≤ ↑n / L * (2 * π)
    have h2 : n / L ≤ 5 / 4 := by rw [div_le_iff₀ hL]; /-> ⊢ ↑n ≤ 5 / 4 * L -/ linarith
    nlinarith [pi_pos, pi_lt_d2]
  have hk : ∀ j, k j ∈ Set.Icc (-4) 4 := fun j => ⟨by linarith [hm (Fin.zero_le j)], (hm (Fin.le_last j)).trans hb⟩
  have h1 : ∀ x ∈ Set.Icc (-4:ℝ) 4, |dens c L k x - 1 / (2 * π) - Kop c (k (Fin.last n)) (dens c L k) x| ≤ 9 * G / L := by
    intro x hx
    --> x : ℝ;  hx : x ∈ Set.Icc (-4) 4
    have hxy : ∀ y ∈ Set.Icc (-4:ℝ) 4, x - y ∈ Set.Icc (-8:ℝ) 8 := fun y hy => ⟨by linarith [hx.1, hy.2], by linarith [hx.2, hy.1]⟩
    rw [Kop, ← h0, dens, add_sub_cancel_left]
    --> ⊢ |(∑ l, ker c (x - k l)) / L - ∫ (y : ℝ) in k 0..k (Fin.last n), ker c (x - y) * dens c L k y| ≤ 9 * G / L
    refine h.riemann hc hL (g := fun y => ker c (x - y)) (hk1.continuous.comp (by fun_prop)) hG0 hk
      (fun y hy => (hG _ (hxy y hy)).1) fun y hy z hz => ?_
    --> y : ℝ;  hy : y ∈ Set.Icc (-4) 4;  z : ℝ;  hz : z ∈ Set.Icc (-4) 4
    --> ⊢ |ker c (x - z) - ker c (x - y)| ≤ G * |z - y|
    have := (convex_Icc (-8:ℝ) 8).norm_image_sub_le_of_norm_deriv_le (fun x _ => hk1.differentiable one_ne_zero x)
      (fun x hx => (hG x hx).2) (hxy y hy) (hxy z hz)
    --> this : ‖ker c (x - z) - ker c (x - y)‖ ≤ G * ‖x - z - (x - y)‖
    simpa [abs_sub_comm y z] using this
  have h2 := h.riemann hc hL (g := fun x => x ^ 2) (by fun_prop) (G := 16) (by norm_num) hk
    (fun x hx => by rw [abs_of_nonneg (sq_nonneg x)]; nlinarith [hx.1, hx.2]) (fun x hx y hy => by
      --> x : ℝ;  hx : x ∈ Set.Icc (-4) 4;  y : ℝ;  hy : y ∈ Set.Icc (-4) 4  ⊢ |y ^ 2 - x ^ 2| ≤ 16 * |y - x|
      rw [sq_sub_sq, abs_mul]; gcongr; rw [abs_le]; /-> ⊢ -16 ≤ y + x ∧ y + x ≤ 16 -/ constructor <;> linarith [hx.1, hx.2, hy.1, hy.2])
  --> h2 : |(∑ j, k j ^ 2) / L - ∫ (x : ℝ) in k 0..k (Fin.last n), x ^ 2 * dens c L k x| ≤ 9 * 16 / L
  rw [h0] at h2
  --> h2 : |(∑ j, k j ^ 2) / L - ∫ (x : ℝ) in -k (Fin.last n)..k (Fin.last n), x ^ 2 * dens c L k x| ≤ 9 * 16 / L
  generalize k (Fin.last n) = b at *
  --> b : ℝ;  h0 : k 0 = -b;  hcount : ∫ (x : ℝ) in -b..b, dens c L k x = ↑n / L;  hb0 : 0 ≤ b;  hb : b ≤ 4
  --> h1 : ∀ x ∈ Set.Icc (-4) 4, |dens c L k x - 1 / (2 * π) - Kop c b (dens c L k) x| ≤ 9 * G / L
  --> h2 : |(∑ j, k j ^ 2) / L - ∫ (x : ℝ) in -b..b, x ^ 2 * dens c L k x| ≤ 9 * 16 / L
  have h3 : |(∫ x in -b..b, x ^ 2 * dens c L k x) - ∫ x in -B..B, x ^ 2 * ρ x| ≤
      16 * |(∫ x in -b..b, dens c L k x) - ∫ x in -B..B, ρ x| + 128 * (9 * G / L / slack c 4) := by
    rcases le_total B b with hBb | hBb
    --> hBb : B ≤ b
    · refine moment_cmp hc hB0 hBb hb (by positivity) hρ.cont hd (fun x _ => le_trans (by positivity) (dens_ge hc hL k x)) fun x hx => ?_
      --> x : ℝ;  hx : x ∈ Set.Icc (-B) B
      --> ⊢ ρ x - Kop c B ρ x ≤ dens c L k x - Kop c b (dens c L k) x + 9 * G / L
      linarith [hρ.eq x hx, (abs_le.1 (h1 x (Set.Icc_subset_Icc (neg_le_neg hB) hB hx))).1]
    --> hBb : b ≤ B
    · rw [abs_sub_comm, abs_sub_comm (∫ x in -b..b, dens c L k x)]
      --> ⊢ |(∫ (x : ℝ) in -B..B, x ^ 2 * ρ x) - ∫ (x : ℝ) in -b..b, x ^ 2 * dens c L k x| ≤ 16 * |(∫ (x : ℝ) in -B..B, ρ x) - ∫ (x : ℝ) in -b..b, dens c L k x| + 128 * (9 * G / L / slack c 4)
      refine moment_cmp hc hb0 hBb hB (by positivity) hd hρ.cont hρ0 fun x hx => ?_
      --> x : ℝ;  hx : x ∈ Set.Icc (-b) b
      --> ⊢ dens c L k x - Kop c b (dens c L k) x ≤ ρ x - Kop c B ρ x + 9 * G / L
      linarith [hρ.eq x (Set.Icc_subset_Icc (neg_le_neg hBb) hBb hx), (abs_le.1 (h1 x (Set.Icc_subset_Icc (neg_le_neg hb) hb hx))).2]
  rw [hcount] at h3
  --> h3 : … ≤ 16 * |↑n / L - ∫ (x : ℝ) in -B..B, ρ x| + 128 * (9 * G / L / slack c 4)
  exact (abs_sub_le _ _ _).trans ((add_le_add h2 h3).trans (le_of_eq (by ring)))

end LL
end

noncomputable section
namespace LL
open Real Finset Filter Topology MeasureTheory

/-! ## Lieb and Liniger's energy is the true one -/

theorem Lieb.claim {B : ℝ} {ρ : ℝ → ℝ} (hρ : Lieb coupling B ρ) (hc : 0 < coupling) (hB0 : 0 ≤ B) (hB : B ≤ 4) {lo hi : ℝ}
    (hlo : lo < (∫ x in -B..B, x ^ 2 * ρ x) - 16 * |1 - ∫ x in -B..B, ρ x|)
    (hhi : (∫ x in -B..B, x ^ 2 * ρ x) + 16 * |1 - ∫ x in -B..B, ρ x| < hi) : Claim lo ∧ ¬Claim hi := by
  obtain ⟨C, hC⟩ := hρ.limit hc hB0 hB
  --> C : ℝ
  --> hC : ∀ (n : ℕ) (L : ℝ) (k : Vec (n + 1)), 4 / 5 * (↑n + 1) ≤ L → Bethe coupling L k → |(∑ j, k j ^ 2) / L - ∫ (x : ℝ) in -B..B, x ^ 2 * ρ x| ≤ 16 * |↑n / L - ∫ (x : ℝ) in -B..B, ρ x| + C / L
  generalize ∫ x in -B..B, x ^ 2 * ρ x = e at *
  --> e : ℝ;  hlo : lo < e - 16 * |1 - ∫ (x : ℝ) in -B..B, ρ x|
  --> hhi : e + 16 * |1 - ∫ (x : ℝ) in -B..B, ρ x| < hi
  --> hC : ∀ (n : ℕ) (L : ℝ) (k : Vec (n + 1)), 4 / 5 * (↑n + 1) ≤ L → Bethe coupling L k → |(∑ j, k j ^ 2) / L - e| ≤ …
  generalize ∫ x in -B..B, ρ x = m at *
  --> m : ℝ;  hlo : lo < e - 16 * |1 - m|;  hhi : e + 16 * |1 - m| < hi
  --> hC : ∀ (n : ℕ) (L : ℝ) (k : Vec (n + 1)), 4 / 5 * (↑n + 1) ≤ L → Bethe coupling L k → |(∑ j, k j ^ 2) / L - e| ≤ 16 * |↑n / L - m| + C / L
  have key : ∀ (n : ℕ) (L : ℝ) (k : Vec (n+2)), 20 ≤ n → |n + 1 - L| ≤ 2 → Bethe coupling L k →
      |∑ j, k j ^ 2 - e * L| ≤ 16 * |1 - m| * L + (32 + C) := by
    intro n L k hn hL h
    --> n : ℕ;  L : ℝ;  k : Vec (n + 2);  hn : 20 ≤ n;  hL : |↑n + 1 - L| ≤ 2;  h : Bethe coupling L k
    have hn : (20:ℝ) ≤ n := by exact_mod_cast hn
    have hL' := abs_le.1 hL
    --> hL' : -2 ≤ ↑n + 1 - L ∧ ↑n + 1 - L ≤ 2
    have h0 : 0 < L := by linarith
    have h1 := hC (n+1) L k (by push_cast; linarith) h
    --> h1 : |(∑ j, k j ^ 2) / L - e| ≤ 16 * |↑(n + 1) / L - m| + C / L
    push_cast at h1
    --> h1 : |(∑ j, k j ^ 2) / L - e| ≤ 16 * |(↑n + 1) / L - m| + C / L
    have h2 : |(n + 1) / L - 1| ≤ 2 / L := by
      rw [div_sub_one h0.ne', abs_div, abs_of_pos h0]; /-> ⊢ |↑n + 1 - L| / L ≤ 2 / L -/ gcongr
    have h3 := abs_sub_le ((n + 1) / L) 1 m
    --> h3 : |(↑n + 1) / L - m| ≤ |(↑n + 1) / L - 1| + |1 - m|
    calc _ = |(∑ j, k j ^ 2) / L - e| * |L| := by rw [← abs_mul, sub_mul, div_mul_cancel₀ _ h0.ne']
      _ ≤ (16 * |1 - m| + 16 * (2 / L) + C / L) * L := by rw [abs_of_pos h0]; gcongr; /-> ⊢ |(∑ j, k j ^ 2) / L - e| ≤ 16 * |1 - m| + 16 * (2 / L) + C / L -/ linarith
      _ = _ := by field_simp; /-> ⊢ 16 * (|1 - m| * L + 2) + C = 16 * |1 - m| * L + (32 + C) -/ ring
  have big : ∀ a b : ℝ, 0 < a → ∀ᶠ n : ℕ in atTop, b < n * a := fun a b ha =>
    (tendsto_natCast_atTop_atTop.atTop_mul_const ha).eventually_gt_atTop b
  generalize 16 * |1 - m| = δ at *
  --> δ : ℝ;  hlo : lo < e - δ;  hhi : e + δ < hi
  --> key : ∀ (n : ℕ) (L : ℝ) (k : Vec (n + 2)), 20 ≤ n → |↑n + 1 - L| ≤ 2 → Bethe coupling L k → |∑ j, k j ^ 2 - e * L| ≤ δ * L + (32 + C)
  unfold Claim
  --> ⊢ (∀ᶠ (n : ℕ) in atTop, ∀ (ψ : (Fin n → ℝ) → ℝ), IsState n ψ → (Function.support ψ ⊆ Set.Icc 0 fun x => ↑n) → ↑n * lo ≤ energy ψ) ∧ ¬∀ᶠ (n : ℕ) in atTop, ∀ (ψ : (Fin n → ℝ) → ℝ), IsState n ψ → (Function.support ψ ⊆ Set.Icc 0 fun x => ↑n) → ↑n * hi ≤ energy ψ
  rw [← map_add_atTop_eq_nat 2, eventually_map, eventually_map]
  --> ⊢ (∀ᶠ (a : ℕ) in atTop, ∀ (ψ : (Fin (a + 2) → ℝ) → ℝ), IsState (a + 2) ψ → (Function.support ψ ⊆ Set.Icc 0 fun x => ↑(a + 2)) → ↑(a + 2) * lo ≤ energy ψ) ∧ ¬∀ᶠ (a : ℕ) in atTop, ∀ (ψ : (Fin (a + 2) → ℝ) → ℝ), IsState (a + 2) ψ → (Function.support ψ ⊆ Set.Icc 0 fun x => ↑(a + 2)) → ↑(a + 2) * hi ≤ energy ψ
  constructor
  --> ⊢ ∀ᶠ (a : ℕ) in atTop, …
  · filter_upwards [eventually_ge_atTop 20, big (e - δ - lo) (32 + C) (by linarith)] with n hn hb ψ hψ hs
    --> n : ℕ;  hn : 20 ≤ n;  hb : 32 + C < ↑n * (e - δ - lo);  ψ : (Fin (n + 2) → ℝ) → ℝ
    --> hψ : IsState (n + 2) ψ;  hs : Function.support ψ ⊆ Set.Icc 0 fun x => ↑(n + 2)
    --> ⊢ ↑(n + 2) * lo ≤ energy ψ
    obtain ⟨k, F, h1, h2, h3⟩ := exists_pos_sol n hc (L := (n + 2 : ℕ)) (by positivity)
    --> k : Vec (n + 2);  F : Vec (n + 2) → ℝ;  h1 : Bethe coupling (↑(n + 2)) k
    --> h2 : Sol coupling (↑(n + 2)) (∑ j, k j ^ 2) F;  h3 : ∀ x ∈ Alc n ↑(n + 2), 0 < F x
    have h4 := h2.lower h3 hψ hs
    --> h4 : ∑ j, k j ^ 2 ≤ energy ψ
    have h5 := (abs_le.1 (key n _ k hn (by push_cast; norm_num) h1)).1
    --> h5 : -(δ * ↑(n + 2) + (32 + C)) ≤ ∑ j, k j ^ 2 - e * ↑(n + 2)
    push_cast at h5 ⊢
    --> h5 : -(δ * (↑n + 2) + (32 + C)) ≤ ∑ j, k j ^ 2 - e * (↑n + 2)  ⊢ (↑n + 2) * lo ≤ energy ψ
    linarith
  --> ⊢ ¬∀ᶠ (a : ℕ) in atTop, ∀ (ψ : (Fin (a + 2) → ℝ) → ℝ), IsState (a + 2) ψ → (Function.support ψ ⊆ Set.Icc 0 fun x => ↑(a + 2)) → ↑(a + 2) * hi ≤ energy ψ
  · intro h
    --> h : ∀ᶠ (a : ℕ) in atTop, ∀ (ψ : (Fin (a + 2) → ℝ) → ℝ), IsState (a + 2) ψ → (Function.support ψ ⊆ Set.Icc 0 fun x => ↑(a + 2)) → ↑(a + 2) * hi ≤ energy ψ
    --> ⊢ False
    obtain ⟨C', hC'⟩ := upper_const
    --> C' : ℝ
    --> hC' : ∀ (n : ℕ) (L E e : ℝ) (F : Vec (n + 2) → ℝ), Sol coupling L E F → (∀ x ∈ Alc n L, 0 < F x) → 3 / 4 * (↑n + 2) ≤ L → Below (n + 2) (L + 3) e → e ≤ E + C'
    obtain ⟨n, h, hn, hb⟩ := (h.and ((eventually_ge_atTop 20).and (big (hi - e - δ) (32 + C + C' - 2 * hi - e - δ) (by linarith)))).exists
    --> n : ℕ
    --> h : ∀ (ψ : (Fin (n + 2) → ℝ) → ℝ), IsState (n + 2) ψ → (Function.support ψ ⊆ Set.Icc 0 fun x => ↑(n + 2)) → ↑(n + 2) * hi ≤ energy ψ
    --> hn : 20 ≤ n;  hb : 32 + C + C' - 2 * hi - e - δ < ↑n * (hi - e - δ)
    have hn' : (20:ℝ) ≤ n := by exact_mod_cast hn
    obtain ⟨k, F, h1, h2, h3⟩ := exists_pos_sol n hc (L := (n + 2 : ℕ) - 3) (by push_cast; /-> ⊢ 0 < ↑n + 2 - 3 -/ linarith)
    --> k : Vec (n + 2);  F : Vec (n + 2) → ℝ;  h1 : Bethe coupling (↑(n + 2) - 3) k
    --> h2 : Sol coupling (↑(n + 2) - 3) (∑ j, k j ^ 2) F;  h3 : ∀ x ∈ Alc n (↑(n + 2) - 3), 0 < F x
    have h4 := hC' n _ _ ((n + 2 : ℕ) * hi) F h2 h3 (by push_cast; linarith) (by rw [sub_add_cancel]; /-> ⊢ Below (n + 2) (↑(n + 2)) (↑(n + 2) * hi) -/ exact h)
    --> h4 : ↑(n + 2) * hi ≤ ∑ j, k j ^ 2 + C'
    have h5 := (abs_le.1 (key n _ k hn (by push_cast; rw [abs_le]; constructor <;> linarith) h1)).2
    --> h5 : ∑ j, k j ^ 2 - e * (↑(n + 2) - 3) ≤ δ * (↑(n + 2) - 3) + (32 + C)
    push_cast at h5 h4
    --> h5 : ∑ j, k j ^ 2 - e * (↑n + 2 - 3) ≤ δ * (↑n + 2 - 3) + (32 + C)
    --> h4 : (↑n + 2) * hi ≤ ∑ j, k j ^ 2 + C'
    linarith

end LL
end

noncomputable section
namespace LL
open Real Finset Filter Topology MeasureTheory intervalIntegral

/-! ## A variational principle for the moments of the Love equation -/

variable {l β : ℝ} {f g : ℝ → ℝ}

/-- The scaled Fermi sea. -/
structure Sea (l β : ℝ) : Prop where
  l0 : 0 < l
  b0 : 0 ≤ β
  b1 : β ≤ 1

def av (l β : ℝ) (f : ℝ → ℝ) : ℝ := l / π * ∫ x in -β..β, f x

lemma av_add (hf : Continuous f := by fun_prop) (hg : Continuous g := by fun_prop) :
    av l β (fun x => f x + g x) = av l β f + av l β g := by
  rw [av, integral_add ii ii, mul_add]; /-> ⊢ (l / π * ∫ (x : ℝ) in -β..β, f x) + l / π * ∫ (x : ℝ) in -β..β, g x = av l β f + av l β g -/ rfl

lemma av_sub (hf : Continuous f := by fun_prop) (hg : Continuous g := by fun_prop) :
    av l β (fun x => f x - g x) = av l β f - av l β g := by
  rw [av, integral_sub ii ii, mul_sub]; /-> ⊢ (l / π * ∫ (x : ℝ) in -β..β, f x) - l / π * ∫ (x : ℝ) in -β..β, g x = av l β f - av l β g -/ rfl

lemma av_mul (a : ℝ) : av l β (fun x => a * f x) = a * av l β f := by
  simp only [av, intervalIntegral.integral_const_mul]; /-> ⊢ l / π * (a * ∫ (x : ℝ) in -β..β, f x) = a * (l / π * ∫ (x : ℝ) in -β..β, f x) -/ ring

lemma av_sum {n : ℕ} (a : ℕ → ℝ) {f : ℕ → ℝ → ℝ} (hf : ∀ i, Continuous (f i)) :
    ∑ i ∈ range n, a i * av l β (f i) = av l β (fun x => ∑ i ∈ range n, a i * f i x) := by
  induction n with
  --> ⊢ ∑ i ∈ range 0, a i * av l β (f i) = av l β fun x => ∑ i ∈ range 0, a i * f i x
  | zero => simp [av]
  --> ih : ∑ i ∈ range n, a i * av l β (f i) = av l β fun x => ∑ i ∈ range n, a i * f i x
  --> ⊢ ∑ i ∈ range (n + 1), a i * av l β (f i) = av l β fun x => ∑ i ∈ range (n + 1), a i * f i x
  | succ n ih => simp only [sum_range_succ]; /-> ⊢ ∑ i ∈ range n, a i * av l β (f i) + a n * av l β (f n) = av l β fun x => ∑ i ∈ range n, a i * f i x + a n * f n x -/ rw [av_add, ih, av_mul]

lemma Sea.mono (h : Sea l β) (hle : ∀ x ∈ Set.Icc (-β) β, f x ≤ g x) (hf : Continuous f := by fun_prop)
    (hg : Continuous g := by fun_prop) : av l β f ≤ av l β g :=
  mul_le_mul_of_nonneg_left (integral_mono_on (neg_le_self h.b0) ii ii hle) (div_pos h.l0 pi_pos).le

lemma Sea.congr (h : Sea l β) (he : ∀ x ∈ Set.Icc (-β) β, f x = g x) : av l β f = av l β g := by
  rw [av, av, integral_congr (Set.uIcc_of_le (neg_le_self h.b0) ▸ he)]

lemma Sea.sq (h : Sea l β) (f : ℝ → ℝ) : 0 ≤ av l β fun x => f x ^ 2 :=
  mul_nonneg (div_pos h.l0 pi_pos).le (intervalIntegral.integral_nonneg (neg_le_self h.b0) fun _ _ => sq_nonneg _)

lemma Sea.bound (h : Sea l β) {N : ℝ} (hN : ∀ x, |x| ≤ 1 → |f x| ≤ N) : |av l β f| ≤ 2 * l / π * N := by
  have h0 : 0 ≤ N := (abs_nonneg _).trans (hN 0 (by simp))
  have h1 := norm_integral_le_of_norm_le_const (a := -β) (b := β) (f := f) (C := N) fun x hx => by
    --> x : ℝ;  hx : x ∈ Set.uIoc (-β) β  ⊢ ‖f x‖ ≤ N
    rw [Set.uIoc_of_le (neg_le_self h.b0)] at hx
    --> hx : x ∈ Set.Ioc (-β) β
    exact hN x ((abs_le.2 ⟨hx.1.le, hx.2⟩).trans h.b1)
  --> h1 : ‖∫ (x : ℝ) in -β..β, f x‖ ≤ N * |β - -β|
  have h2 := div_pos h.l0 pi_pos
  --> h2 : 0 < l / π
  rw [Real.norm_eq_abs, abs_of_nonneg (a := β - -β) (by linarith [h.b0])] at h1
  --> h1 : |∫ (x : ℝ) in -β..β, f x| ≤ N * (β - -β)
  rw [av, abs_mul, abs_of_pos h2]
  --> ⊢ l / π * |∫ (x : ℝ) in -β..β, f x| ≤ 2 * l / π * N
  calc _ ≤ l / π * (2 * N) := by gcongr; /-> ⊢ |∫ (x : ℝ) in -β..β, f x| ≤ 2 * N -/ nlinarith [h.b1]
    _ = _ := by ring

lemma Sea.cont (h : Sea l β) (hf : Continuous f) : Continuous (Kop l β f) := by
  have := ker_cont h.l0
  --> this : Continuous (ker l)
  exact continuous_parametric_intervalIntegral_of_continuous' (f := fun x y => ker l (x - y) * f y) (by fun_prop) _ _

lemma Sea.symm (h : Sea l β) (hf : Continuous f) (hg : Continuous g) :
    av l β (fun x => g x * Kop l β f x) = av l β (fun x => f x * Kop l β g x) := by
  have := ker_cont h.l0
  --> this : Continuous (ker l)
  simp only [av, Kop, integral_of_le (neg_le_self h.b0)]
  --> ⊢ l / π * ∫ (x : ℝ) in Set.Ioc (-β) β, g x * ∫ (y : ℝ) in Set.Ioc (-β) β, ker l (x - y) * f y ∂volume ∂volume = l / π * ∫ (x : ℝ) in Set.Ioc (-β) β, f x * ∫ (y : ℝ) in Set.Ioc (-β) β, ker l (x - y) * g y ∂volume ∂volume
  congr 1
  --> ⊢ ∫ (x : ℝ) in Set.Ioc (-β) β, g x * ∫ (y : ℝ) in Set.Ioc (-β) β, ker l (x - y) * f y ∂volume ∂volume = ∫ (x : ℝ) in Set.Ioc (-β) β, f x * ∫ (y : ℝ) in Set.Ioc (-β) β, ker l (x - y) * g y ∂volume ∂volume
  simp only [← MeasureTheory.integral_const_mul]
  --> ⊢ ∫ (x : ℝ) in Set.Ioc (-β) β, ∫ (a : ℝ) in Set.Ioc (-β) β, g x * (ker l (x - a) * f a) ∂volume ∂volume = ∫ (x : ℝ) in Set.Ioc (-β) β, ∫ (a : ℝ) in Set.Ioc (-β) β, f x * (ker l (x - a) * g a) ∂volume ∂volume
  rw [integral_integral_swap]
  --> ⊢ ∫ (y : ℝ) in Set.Ioc (-β) β, ∫ (x : ℝ) in Set.Ioc (-β) β, g x * (ker l (x - y) * f y) ∂volume ∂volume = …
  · congr 1; ext x; congr 1; ext y; rw [ker_symm]; /-> x y : ℝ  ⊢ g y * (ker l (x - y) * f x) = f x * (ker l (x - y) * g y) -/ ring
  --> ⊢ Integrable (Function.uncurry fun x a => g x * (ker l (x - a) * f a)) ((volume.restrict (Set.Ioc (-β) β)).prod (volume.restrict (Set.Ioc (-β) β)))
  · rw [Measure.prod_restrict]
    --> ⊢ Integrable … ((volume.prod volume).restrict (Set.Ioc (-β) β ×ˢ Set.Ioc (-β) β))
    exact (ContinuousOn.integrableOn_compact (isCompact_Icc.prod isCompact_Icc) (by fun_prop)).mono_set
      (Set.prod_mono Set.Ioc_subset_Icc_self Set.Ioc_subset_Icc_self)

lemma Sea.mass (h : Sea l β) {x : ℝ} (hx : x ∈ Set.Icc (-β) β) : ∫ y in -β..β, ker l (x - y) ≤ 1 - slack l 1 := by
  have := h.l0
  --> this : 0 < l
  rw [ker_integral h.l0, slack, sub_sub_cancel, two_mul (arctan _)]
  --> ⊢ (arctan ((β - x) / l) + arctan ((β + x) / l)) / π ≤ (arctan (2 * 1 / l) + arctan (2 * 1 / l)) / π
  gcongr <;> linarith [hx.1, hx.2, h.b1]

lemma Sea.form (h : Sea l β) (hf : Continuous f) :
    av l β (fun x => f x * Kop l β f x) ≤ (1 - slack l 1) * av l β fun x => f x ^ 2 := by
  have := ker_cont h.l0
  --> this : Continuous (ker l)
  have c1 := h.cont hf
  --> c1 : Continuous (Kop l β f)
  have c2 := h.cont (hf.fun_pow 2)
  --> c2 : Continuous (Kop l β fun i => f i ^ 2)
  have c3 := h.cont (f := fun _ => 1) continuous_const
  --> c3 : Continuous (Kop l β fun x => 1)
  have h1 : av l β (fun x => 2 * (f x * Kop l β f x)) ≤
      av l β fun x => f x ^ 2 * Kop l β (fun _ => 1) x + 1 * Kop l β (fun y => f y ^ 2) x := h.mono fun x _ => by
    --> x : ℝ;  x✝ : x ∈ Set.Icc (-β) β
    --> ⊢ 2 * (f x * Kop l β f x) ≤ f x ^ 2 * Kop l β (fun x => 1) x + 1 * Kop l β (fun y => f y ^ 2) x
    simp only [Kop, ← intervalIntegral.integral_const_mul]
    --> ⊢ ∫ (x_1 : ℝ) in -β..β, 2 * (f x * (ker l (x - x_1) * f x_1)) ≤ (∫ (x_1 : ℝ) in -β..β, f x ^ 2 * (ker l (x - x_1) * 1)) + ∫ (x_1 : ℝ) in -β..β, 1 * (ker l (x - x_1) * f x_1 ^ 2)
    rw [← integral_add ii ii]
    --> ⊢ … ≤ ∫ (x_1 : ℝ) in -β..β, f x ^ 2 * (ker l (x - x_1) * 1) + 1 * (ker l (x - x_1) * f x_1 ^ 2)
    exact integral_mono_on (neg_le_self h.b0) ii ii fun y _ => by
      --> y : ℝ;  x✝ : y ∈ Set.Icc (-β) β
      --> ⊢ 2 * (f x * (ker l (x - y) * f y)) ≤ f x ^ 2 * (ker l (x - y) * 1) + 1 * (ker l (x - y) * f y ^ 2)
      nlinarith [mul_nonneg (ker_pos h.l0 (x - y)).le (sq_nonneg (f x - f y))]
  --> h1 : (av l β fun x => 2 * (f x * Kop l β f x)) ≤ av l β fun x => f x ^ 2 * Kop l β (fun x => 1) x + 1 * Kop l β (fun y => f y ^ 2) x
  have h2 : av l β (fun x => f x ^ 2 * Kop l β (fun _ => 1) x) ≤ av l β fun x => (1 - slack l 1) * f x ^ 2 := h.mono fun x hx => by
    --> x : ℝ;  hx : x ∈ Set.Icc (-β) β  ⊢ f x ^ 2 * Kop l β (fun x => 1) x ≤ (1 - slack l 1) * f x ^ 2
    simp only [Kop, mul_one]; rw [mul_comm]; gcongr; /-> ⊢ ∫ (y : ℝ) in -β..β, ker l (x - y) ≤ 1 - slack l 1 -/ exact h.mass hx
  --> h2 : (av l β fun x => f x ^ 2 * Kop l β (fun x => 1) x) ≤ av l β fun x => (1 - slack l 1) * f x ^ 2
  rw [av_mul, av_add, h.symm (g := fun _ => 1) (hf.fun_pow 2) continuous_const] at h1
  --> h1 : (2 * av l β fun x => f x * Kop l β f x) ≤ (av l β fun x => f x ^ 2 * Kop l β (fun x => 1) x) + av l β fun x => f x ^ 2 * Kop l β (fun x => 1) x
  rw [av_mul] at h2
  --> h2 : (av l β fun x => f x ^ 2 * Kop l β (fun x => 1) x) ≤ (1 - slack l 1) * av l β fun x => f x ^ 2
  linarith

lemma Sea.exists_love (h : Sea l β) : ∃ u : ℝ → ℝ, Continuous u ∧ ∀ x ∈ Set.Icc (-β) β, u x - Kop l β u x = 1 := by
  have := ker_cont h.l0
  --> this : Continuous (ker l)
  have hb := neg_le_self h.b0
  --> hb : -β ≤ β
  have h0 : 0 ≤ 1 - slack l 1 := le_trans (intervalIntegral.integral_nonneg hb fun _ _ => (ker_pos h.l0 _).le) (h.mass ⟨hb, le_rfl⟩)
  have hc : ∀ u : C(Set.Icc (-β) β, ℝ), Continuous (Kop l β (Set.IccExtend hb u)) := fun u => h.cont u.continuous.Icc_extend'
  obtain ⟨T, eT⟩ : ∃ T : C(Set.Icc (-β) β, ℝ) → C(Set.Icc (-β) β, ℝ), ∀ u x, T u x = Kop l β (Set.IccExtend hb u) x + 1 :=
    ⟨fun u => ⟨fun x => Kop l β (Set.IccExtend hb u) x + 1, by have := hc u; fun_prop⟩, fun _ _ => rfl⟩
  have hT : ContractingWith (Real.toNNReal (1 - slack l 1)) T := by
    refine ⟨by rw [Real.toNNReal_lt_one]; linarith [slack_pos (c := l) (B := 1)], LipschitzWith.of_dist_le' fun u v => ?_⟩
    --> u v : C(↑(Set.Icc (-β) β), ℝ)  ⊢ dist (T u) (T v) ≤ (1 - slack l 1) * dist u v
    refine (ContinuousMap.dist_le (by positivity)).2 fun x => ?_
    --> x : ↑(Set.Icc (-β) β)  ⊢ dist ((T u) x) ((T v) x) ≤ (1 - slack l 1) * dist u v
    simp only [eT, dist_add_right]
    --> ⊢ dist (Kop l β (Set.IccExtend hb ⇑u) ↑x) (Kop l β (Set.IccExtend hb ⇑v) ↑x) ≤ (1 - slack l 1) * dist u v
    rw [dist_eq_norm, ← Kop_sub h.l0 u.continuous.Icc_extend' v.continuous.Icc_extend', Kop]
    --> ⊢ ‖∫ (y : ℝ) in -β..β, ker l (↑x - y) * (Set.IccExtend hb (⇑u) y - Set.IccExtend hb (⇑v) y)‖ ≤ (1 - slack l 1) * dist u v
    refine (intervalIntegral.norm_integral_le_of_norm_le (g := fun y => ker l (x - y) * dist u v) hb (Eventually.of_forall fun y _ => ?_) ii).trans ?_
    --> y : ℝ;  x✝ : y ∈ Set.Ioc (-β) β
    --> ⊢ ‖ker l (↑x - y) * (Set.IccExtend hb (⇑u) y - Set.IccExtend hb (⇑v) y)‖ ≤ ker l (↑x - y) * dist u v
    · rw [norm_mul, norm_of_nonneg (ker_pos h.l0 _).le, ← dist_eq_norm]
      --> ⊢ ker l (↑x - y) * dist (Set.IccExtend hb (⇑u) y) (Set.IccExtend hb (⇑v) y) ≤ ker l (↑x - y) * dist u v
      exact mul_le_mul_of_nonneg_left (ContinuousMap.dist_apply_le_dist _) (ker_pos h.l0 _).le
    --> ⊢ ∫ (t : ℝ) in -β..β, ker l (↑x - t) * dist u v ≤ (1 - slack l 1) * dist u v
    · rw [intervalIntegral.integral_mul_const]; gcongr; /-> ⊢ ∫ (x_1 : ℝ) in -β..β, ker l (↑x - x_1) ≤ 1 - slack l 1 -/ exact h.mass x.2
  obtain ⟨u, hu⟩ : ∃ u, T u = u := ⟨_, hT.fixedPoint_isFixedPt⟩
  refine ⟨Set.IccExtend hb u, u.continuous.Icc_extend', fun x hx => ?_⟩
  --> x : ℝ;  hx : x ∈ Set.Icc (-β) β  ⊢ Set.IccExtend hb (⇑u) x - Kop l β (Set.IccExtend hb ⇑u) x = 1
  have : Kop l β (Set.IccExtend hb u) x + 1 = u ⟨x, hx⟩ := by rw [← eT u ⟨x, hx⟩, hu]
  rw [Set.IccExtend_of_mem _ _ hx]; /-> ⊢ u ⟨x, hx⟩ - Kop l β (Set.IccExtend hb ⇑u) x = 1 -/ linarith

/-- The residual of `f` in the equation whose source is `x ^ (2 * e)`. -/
def resid (l β : ℝ) (e : ℕ) (f : ℝ → ℝ) (x : ℝ) : ℝ := Kop l β f x - f x + x ^ (2 * e)

def mom (l β : ℝ) (f : ℝ → ℝ) (n : ℕ) : ℝ := av l β fun x => x ^ (2 * n) * f x

/-- The functional that is stationary at the moment `e` of the solution. -/
def lagr (l β : ℝ) (e : ℕ) (f g : ℝ → ℝ) : ℝ :=
  mom l β f e + mom l β g 0 - av l β (fun x => f x * g x) + av l β fun x => g x * Kop l β f x

lemma Sea.variational (h : Sea l β) {u : ℝ → ℝ} (hu : Continuous u) (he : ∀ x ∈ Set.Icc (-β) β, u x - Kop l β u x = 1)
    (hf : Continuous f) (hg : Continuous g) (e : ℕ) : |mom l β u e - lagr l β e f g| ≤
      (av l β (fun x => resid l β 0 f x ^ 2) + av l β fun x => resid l β e g x ^ 2) / (2 * slack l 1) := by
  have cf := h.cont hf
  --> cf : Continuous (Kop l β f)
  have cg := h.cont hg
  --> cg : Continuous (Kop l β g)
  obtain ⟨d, hd, ed, Kd⟩ : ∃ d : ℝ → ℝ, Continuous d ∧ (∀ x, u x = f x + d x) ∧ ∀ x ∈ Set.Icc (-β) β, Kop l β d x = d x - resid l β 0 f x :=
    ⟨_, hu.fun_sub hf, fun x => by ring, fun x hx => by rw [Kop_sub h.l0 hu hf, resid]; /-> x : ℝ;  hx : x ∈ Set.Icc (-β) β  ⊢ Kop l β u x - Kop l β f x = u x - f x - (Kop l β f x - f x + x ^ (2 * 0)) -/ linear_combination -he x hx⟩
  have cd := h.cont hd
  --> cd : Continuous (Kop l β d)
  have r0 : Continuous (resid l β 0 f) := by unfold resid; /-> ⊢ Continuous fun x => Kop l β f x - f x + x ^ (2 * 0) -/ fun_prop
  have r1 : Continuous (resid l β e g) := by unfold resid; /-> ⊢ Continuous fun x => Kop l β g x - g x + x ^ (2 * e) -/ fun_prop
  have h1 : mom l β u e - lagr l β e f g = av l β fun x => resid l β e g x * d x := by
    apply add_right_cancel (b := av l β fun x => d x * Kop l β g x)
    --> ⊢ (mom l β u e - lagr l β e f g + av l β fun x => d x * Kop l β g x) = (av l β fun x => resid l β e g x * d x) + av l β fun x => d x * Kop l β g x
    nth_rw 2 [h.symm hg hd]
    --> ⊢ … = … + av l β fun x => g x * Kop l β d x
    simp only [mom, lagr]
    --> ⊢ ((av l β fun x => x ^ (2 * e) * u x) - ((((av l β fun x => x ^ (2 * e) * f x) + av l β fun x => x ^ (2 * 0) * g x) - av l β fun x => f x * g x) + av l β fun x => g x * Kop l β f x) + av l β fun x => d x * Kop l β g x) = …
    rw [← av_add, ← av_sub, ← av_add, ← av_sub, ← av_add, ← av_add]
    --> ⊢ (av l β fun x => x ^ (2 * e) * u x - (x ^ (2 * e) * f x + x ^ (2 * 0) * g x - f x * g x + g x * Kop l β f x) + d x * Kop l β g x) = av l β fun x => resid l β e g x * d x + g x * Kop l β d x
    exact h.congr fun x hx => by rw [Kd x hx, ed, resid, resid]; /-> x : ℝ;  hx : x ∈ Set.Icc (-β) β  ⊢ x ^ (2 * e) * (f x + d x) - … + d x * Kop l β g x = (Kop l β g x - g x + x ^ (2 * e)) * d x + g x * (d x - (Kop l β f x - f x + x ^ (2 * 0))) -/ ring
  have hs := slack_pos (c := l) (B := 1)
  --> hs : 0 < slack l 1
  have h2 := h.form hd
  --> h2 : (av l β fun x => d x * Kop l β d x) ≤ (1 - slack l 1) * av l β fun x => d x ^ 2
  generalize slack l 1 = s at *
  --> s : ℝ;  hs : 0 < s;  h2 : (av l β fun x => d x * Kop l β d x) ≤ (1 - s) * av l β fun x => d x ^ 2
  --> ⊢ |mom l β u e - lagr l β e f g| ≤ … / (2 * s)
  rw [h.congr (g := fun x => d x ^ 2 - resid l β 0 f x * d x) fun x hx => by rw [Kd x hx]; ring, av_sub] at h2
  --> h2 : ((av l β fun x => d x ^ 2) - av l β fun x => resid l β 0 f x * d x) ≤ (1 - s) * av l β fun x => d x ^ 2
  have young : ∀ r : ℝ → ℝ, Continuous r → ∀ a : ℝ, 2 * a * av l β (fun x => r x * d x) ≤ av l β (fun x => r x ^ 2) + a ^ 2 * av l β fun x => d x ^ 2 := by
    intro r hr a
    --> r : ℝ → ℝ;  hr : Continuous r;  a : ℝ
    rw [← av_mul, ← av_mul, ← av_add]
    --> ⊢ (av l β fun x => 2 * a * (r x * d x)) ≤ av l β fun x => r x ^ 2 + a ^ 2 * d x ^ 2
    exact h.mono fun x _ => by nlinarith [sq_nonneg (r x - a * d x)]
  have h3 := mul_le_mul_of_nonneg_left h2 hs.le
  --> h3 : s * ((av l β fun x => d x ^ 2) - av l β fun x => resid l β 0 f x * d x) ≤ s * ((1 - s) * av l β fun x => d x ^ 2)
  rw [h1, le_div_iff₀ (by positivity)]
  --> ⊢ |av l β fun x => resid l β e g x * d x| * (2 * s) ≤ … + av l β fun x => resid l β e g x ^ 2
  rcases abs_choice (av l β fun x => resid l β e g x * d x) with e | e <;> rw [e] <;>
    linarith [young _ r0 s, young _ r1 s, young _ r1 (-s)]

/-- Two trial functions give both bounds. -/
theorem Sea.claim (h : Sea l β) (hc : 0 < coupling) (hB : coupling / l * β ≤ 4) {f : ℕ → ℝ → ℝ} (hf : ∀ e, Continuous (f e))
    {m : ℕ → ℝ} {δ lo hi : ℝ}
    (hm : ∀ e < 2, |lagr l β e (f 0) (f e) - m e| + (∑ e ∈ range 2, av l β fun x => resid l β e (f e) x ^ 2) / slack l 1 ≤ δ)
    (hlo : lo < coupling ^ 3 / (2 * (l ^ 2) ^ 2) * (m 1 - δ) - 16 * (|1 - coupling / (2 * l ^ 2) * m 0| + coupling / (2 * l ^ 2) * δ))
    (hhi : coupling ^ 3 / (2 * (l ^ 2) ^ 2) * (m 1 + δ) + 16 * (|1 - coupling / (2 * l ^ 2) * m 0| + coupling / (2 * l ^ 2) * δ) < hi) :
    Claim lo ∧ ¬Claim hi := by
  obtain ⟨u, hu, he⟩ := h.exists_love
  --> u : ℝ → ℝ;  hu : Continuous u;  he : ∀ x ∈ Set.Icc (-β) β, u x - Kop l β u x = 1
  have hl := h.l0
  --> hl : 0 < l
  have hs := slack_pos (c := l) (B := 1)
  --> hs : 0 < slack l 1
  have h1 : ∀ e < 2, |mom l β u e - m e| ≤ δ := by
    intro e e2
    --> e : ℕ;  e2 : e < 2
    refine (abs_sub_le _ (lagr l β e (f 0) (f e)) _).trans (le_trans ?_ (hm e e2))
    --> ⊢ |mom l β u e - lagr l β e (f 0) (f e)| + |lagr l β e (f 0) (f e) - m e| ≤ |lagr l β e (f 0) (f e) - m e| + (∑ e ∈ range 2, av l β fun x => resid l β e (f e) x ^ 2) / slack l 1
    rw [add_comm]; gcongr
    --> ⊢ |mom l β u e - lagr l β e (f 0) (f e)| ≤ (∑ e ∈ range 2, av l β fun x => resid l β e (f e) x ^ 2) / slack l 1
    refine (h.variational hu he (hf 0) (hf e) e).trans ?_
    --> ⊢ ((av l β fun x => resid l β 0 (f 0) x ^ 2) + …) / (2 * slack l 1) ≤ (∑ e ∈ range 2, av l β fun x => resid l β e (f e) x ^ 2) / slack l 1
    rw [← div_div]; gcongr
    --> ⊢ … / 2 ≤ ∑ e ∈ range 2, …
    simp only [sum_range_succ, sum_range_zero]
    --> ⊢ … ≤ (0 + av l β fun x => resid l β 0 (f 0) x ^ 2) + av l β fun x => resid l β 1 (f 1) x ^ 2
    interval_cases e <;> linarith [h.sq (resid l β 0 (f 0)), h.sq (resid l β 1 (f 1))]
  have hσ : 0 < coupling / l := by positivity
  have sc : ∀ g : ℝ → ℝ, ∫ x in -(coupling / l * β)..coupling / l * β, g x = ∫ x in -β..β, coupling / l * g (coupling / l * x) := fun g => by
    --> g : ℝ → ℝ
    --> ⊢ ∫ (x : ℝ) in -(coupling / l * β)..coupling / l * β, g x = ∫ (x : ℝ) in -β..β, coupling / l * g (coupling / l * x)
    rw [intervalIntegral.integral_const_mul, mul_integral_comp_mul_left, mul_neg]
  have hρ : Lieb coupling (coupling / l * β) fun k => u (k / (coupling / l)) / (2 * π) := by
    refine ⟨by fun_prop, fun k hk => ?_⟩
    --> k : ℝ;  hk : k ∈ Set.Icc (-(coupling / l * β)) (coupling / l * β)
    --> ⊢ u (k / (coupling / l)) / (2 * π) - Kop coupling (coupling / l * β) (fun k => u (k / (coupling / l)) / (2 * π)) k = 1 / (2 * π)
    obtain ⟨x, rfl⟩ : ∃ x, k = coupling / l * x := ⟨_, (mul_div_cancel₀ k hσ.ne').symm⟩
    --> ⊢ u (coupling / l * x / (coupling / l)) / (2 * π) - Kop coupling (coupling / l * β) … (coupling / l * x) = 1 / (2 * π)
    rw [← he x ⟨by nlinarith [hk.1], by nlinarith [hk.2]⟩, Kop, sc, sub_div, Kop, ← intervalIntegral.integral_div]
    --> ⊢ … - ∫ (x_1 : ℝ) in -β..β, coupling / l * (ker coupling (coupling / l * x - coupling / l * x_1) * (u (coupling / l * x_1 / (coupling / l)) / (2 * π))) = u x / (2 * π) - ∫ (x_1 : ℝ) in -β..β, ker l (x - x_1) * u x_1 / (2 * π)
    simp only [mul_div_cancel_left₀ _ hσ.ne']
    --> ⊢ u x / (2 * π) - ∫ (x_1 : ℝ) in -β..β, coupling / l * (… * (u x_1 / (2 * π))) = …
    congr 2; ext y; unfold ker; /-> y : ℝ  ⊢ coupling / l * (coupling / (π * (coupling ^ 2 + (coupling / l * x - coupling / l * y) ^ 2)) * (u y / (2 * π))) = l / (π * (l ^ 2 + (x - y) ^ 2)) * u y / (2 * π) -/ field_simp
  have e0 : ∫ k in -(coupling / l * β)..coupling / l * β, u (k / (coupling / l)) / (2 * π) = coupling / (2 * l ^ 2) * mom l β u 0 := by
    rw [sc]; simp only [mom, av, ← intervalIntegral.integral_const_mul, mul_div_cancel_left₀ _ hσ.ne']
    --> ⊢ ∫ (x : ℝ) in -β..β, coupling / l * (u x / (2 * π)) = ∫ (x : ℝ) in -β..β, coupling / (2 * l ^ 2) * (l / π * (x ^ (2 * 0) * u x))
    congr 1; ext y; field_simp; /-> y : ℝ  ⊢ u y = u y * y ^ (2 * 0) -/ ring
  have e1 : ∫ k in -(coupling / l * β)..coupling / l * β, k ^ 2 * (u (k / (coupling / l)) / (2 * π)) = coupling ^ 3 / (2 * (l ^ 2) ^ 2) * mom l β u 1 := by
    rw [sc]; simp only [mom, av, ← intervalIntegral.integral_const_mul, mul_div_cancel_left₀ _ hσ.ne']
    --> ⊢ ∫ (x : ℝ) in -β..β, coupling / l * ((coupling / l * x) ^ 2 * (u x / (2 * π))) = ∫ (x : ℝ) in -β..β, coupling ^ 3 / (2 * (l ^ 2) ^ 2) * (l / π * (x ^ (2 * 1) * u x))
    congr 1; ext y; field_simp; /-> y : ℝ  ⊢ y ^ 2 * u y = u y * y ^ (2 * 1) -/ ring
  have p0 : 0 < coupling / (2 * l ^ 2) := by positivity
  have p1 : 0 < coupling ^ 3 / (2 * (l ^ 2) ^ 2) := by positivity
  generalize coupling / (2 * l ^ 2) = a at *
  --> a : ℝ;  hlo : lo < coupling ^ 3 / (2 * (l ^ 2) ^ 2) * (m 1 - δ) - 16 * (|1 - a * m 0| + a * δ)
  --> hhi : coupling ^ 3 / (2 * (l ^ 2) ^ 2) * (m 1 + δ) + 16 * (|1 - a * m 0| + a * δ) < hi
  --> e0 : ∫ (k : ℝ) in -(coupling / l * β)..coupling / l * β, u (k / (coupling / l)) / (2 * π) = a * mom l β u 0
  --> p0 : 0 < a
  generalize coupling ^ 3 / (2 * (l ^ 2) ^ 2) = b at *
  --> b : ℝ;  e1 : … = b * mom l β u 1;  p1 : 0 < b
  --> hlo : lo < b * (m 1 - δ) - 16 * (|1 - a * m 0| + a * δ)
  --> hhi : b * (m 1 + δ) + 16 * (|1 - a * m 0| + a * δ) < hi
  have h2 : |1 - a * mom l β u 0| ≤ |1 - a * m 0| + a * δ := by
    refine (abs_sub_le _ (a * m 0) _).trans ?_
    --> ⊢ |1 - a * m 0| + |a * m 0 - a * mom l β u 0| ≤ |1 - a * m 0| + a * δ
    rw [← mul_sub, abs_mul, abs_of_pos p0, abs_sub_comm (m 0)]; gcongr; /-> ⊢ |mom l β u 0 - m 0| ≤ δ -/ exact h1 0 (by simp)
  have h3 := abs_le.1 (h1 1 (by simp))
  --> h3 : -δ ≤ mom l β u 1 - m 1 ∧ mom l β u 1 - m 1 ≤ δ
  refine hρ.claim hc (mul_nonneg hσ.le h.b0) hB ?_ ?_ <;> rw [e0, e1] <;> nlinarith

end LL
end

noncomputable section
namespace LL
open Finset

/-! ## A polynomial kernel with integer coefficients -/

section Ring
variable {R : Type} [CommRing R]

/-- The Morgan-Voyce polynomials, which are Chebyshev polynomials for `[-4, 0]`. -/
def mvp (n : ℕ) (z : R) : R := ∑ i ∈ range (n+1), ((n+i).choose (2*i) : R) * z ^ i
def mvq (n : ℕ) (z : R) : R := ∑ i ∈ range (n+1), ((n+i+1).choose (2*i+1) : R) * z ^ i

@[simp] lemma mvp_zero (z : R) : mvp 0 z = 1 := by simp [mvp]
@[simp] lemma mvq_zero (z : R) : mvq 0 z = 1 := by simp [mvq]

lemma mvp_succ (n : ℕ) (z : R) : mvp (n+1) z = mvp n z + z * mvq n z := by
  have : mvp n z = ∑ i ∈ range (n+1+1), ((n+i).choose (2*i) : R) * z ^ i := by
    rw [sum_range_succ, Nat.choose_eq_zero_of_lt (by omega)]; /-> ⊢ mvp n z = ∑ x ∈ range (n + 1), ↑((n + x).choose (2 * x)) * z ^ x + ↑0 * z ^ (n + 1) -/ simp [mvp]
  rw [this, mvp, mvq, sum_range_succ' _ (n+1), sum_range_succ' _ (n+1), add_right_comm (∑ i ∈ _, _), mul_sum, ← sum_add_distrib]
  --> ⊢ ∑ k ∈ range (n + 1), ↑((n + 1 + (k + 1)).choose (2 * (k + 1))) * z ^ (k + 1) + ↑((n + 1 + 0).choose (2 * 0)) * z ^ 0 = ∑ x ∈ range (n + 1), (↑((n + (x + 1)).choose (2 * (x + 1))) * z ^ (x + 1) + z * (↑((n + x + 1).choose (2 * x + 1)) * z ^ x)) + ↑((n + 0).choose (2 * 0)) * z ^ 0
  congr 1
  --> ⊢ ∑ k ∈ range (n + 1), ↑((n + 1 + (k + 1)).choose (2 * (k + 1))) * z ^ (k + 1) = ∑ x ∈ range (n + 1), (↑((n + (x + 1)).choose (2 * (x + 1))) * z ^ (x + 1) + z * (↑((n + x + 1).choose (2 * x + 1)) * z ^ x))
  · refine sum_congr rfl fun i _ => ?_
    --> i : ℕ;  x✝ : i ∈ range (n + 1)
    --> ⊢ ↑((n + 1 + (i + 1)).choose (2 * (i + 1))) * z ^ (i + 1) = ↑((n + (i + 1)).choose (2 * (i + 1))) * z ^ (i + 1) + z * (↑((n + i + 1).choose (2 * i + 1)) * z ^ i)
    rw [show n + 1 + (i+1) = n + i + 1 + 1 by ring, show 2 * (i+1) = 2 * i + 1 + 1 by ring, Nat.choose_succ_succ' (n+i+1), ← add_assoc]
    --> ⊢ ↑((n + i + 1).choose (2 * i + 1) + (n + i + 1).choose (2 * i + 1 + 1)) * z ^ (i + 1) = ↑((n + i + 1).choose (2 * i + 1 + 1)) * z ^ (i + 1) + …
    push_cast; /-> ⊢ (↑((n + i + 1).choose (2 * i + 1)) + …) * z ^ (i + 1) = ↑((n + i + 1).choose (2 * i + 1 + 1)) * z ^ (i + 1) + … -/ ring
  --> ⊢ ↑((n + 1 + 0).choose (2 * 0)) * z ^ 0 = ↑((n + 0).choose (2 * 0)) * z ^ 0
  · simp

lemma mvq_succ (n : ℕ) (z : R) : mvq (n+1) z = mvq n z + mvp (n+1) z := by
  have : mvq n z = ∑ i ∈ range (n+1+1), ((n+i+1).choose (2*i+1) : R) * z ^ i := by
    rw [sum_range_succ, Nat.choose_eq_zero_of_lt (by omega)]; /-> ⊢ mvq n z = ∑ x ∈ range (n + 1), ↑((n + x + 1).choose (2 * x + 1)) * z ^ x + ↑0 * z ^ (n + 1) -/ simp [mvq]
  rw [this, mvp, mvq, ← sum_add_distrib]
  --> ⊢ ∑ i ∈ range (n + 1 + 1), ↑((n + 1 + i + 1).choose (2 * i + 1)) * z ^ i = ∑ x ∈ range (n + 1 + 1), (↑((n + x + 1).choose (2 * x + 1)) * z ^ x + ↑((n + 1 + x).choose (2 * x)) * z ^ x)
  refine sum_congr rfl fun i _ => ?_
  --> i : ℕ;  x✝ : i ∈ range (n + 1 + 1)
  --> ⊢ … = ↑((n + i + 1).choose (2 * i + 1)) * z ^ i + ↑((n + 1 + i).choose (2 * i)) * z ^ i
  rw [Nat.choose_succ_succ' (n+1+i), add_right_comm n i]; push_cast; /-> ⊢ (↑((n + 1 + i).choose (2 * i)) + ↑((n + 1 + i).choose (2 * i + 1))) * z ^ i = ↑((n + 1 + i).choose (2 * i + 1)) * z ^ i + … -/ ring

lemma mvp_one (z : R) : mvp 1 z = 1 + z := by simp [mvp_succ]

lemma mvp_rec (n : ℕ) (z : R) : mvp (n+2) z = (2 + z) * mvp (n+1) z - mvp n z := by
  rw [mvp_succ (n+1), mvq_succ, mvp_succ]; /-> ⊢ mvp n z + z * mvq n z + z * (mvq n z + (mvp n z + z * mvq n z)) = (2 + z) * (mvp n z + z * mvq n z) - mvp n z -/ ring

lemma even_binomial (x y : R) (j : ℕ) : ((x - y) ^ 2) ^ j + ((x + y) ^ 2) ^ j =
    2 * ∑ m ∈ range (j+1), ((2*j).choose (2*m) : R) * y ^ (2*(j-m)) * x ^ (2*m) := by
  rw [← pow_mul, ← pow_mul, ← neg_sub, Even.neg_pow (even_two_mul j), sub_eq_neg_add, add_pow, add_pow, ← sum_add_distrib]
  --> ⊢ ∑ x_1 ∈ range (2 * j + 1), ((-x) ^ x_1 * y ^ (2 * j - x_1) * ↑((2 * j).choose x_1) + x ^ x_1 * y ^ (2 * j - x_1) * ↑((2 * j).choose x_1)) = …
  suffices ∀ n, ∑ m ∈ range (2*n+1), ((-x) ^ m * y ^ (2*j-m) * (2*j).choose m + x ^ m * y ^ (2*j-m) * (2*j).choose m) =
    2 * ∑ m ∈ range (n+1), ((2*j).choose (2*m) : R) * y ^ (2*(j-m)) * x ^ (2*m) from this j
  intro n
  --> n : ℕ
  induction n with
  --> ⊢ ∑ m ∈ range (2 * 0 + 1), … = 2 * ∑ m ∈ range (0 + 1), …
  | zero => simp; /-> ⊢ y ^ (2 * j) + y ^ (2 * j) = 2 * y ^ (2 * j) -/ ring
  | succ n ih =>
    --> ih : ∑ m ∈ range (2 * n + 1), ((-x) ^ m * y ^ (2 * j - m) * ↑((2 * j).choose m) + x ^ m * y ^ (2 * j - m) * ↑((2 * j).choose m)) = 2 * ∑ m ∈ range (n + 1), ↑((2 * j).choose (2 * m)) * y ^ (2 * (j - m)) * x ^ (2 * m)
    --> ⊢ ∑ m ∈ range (2 * (n + 1) + 1), … = 2 * ∑ m ∈ range (n + 1 + 1), …
    rw [sum_range_succ, sum_range_succ _ (n+1), mul_add (2:R), ← ih, Even.neg_pow (even_two_mul _), Nat.mul_sub]
    nth_rw 1 [show 2 * (n+1) = 2 * n + 1 + 1 by ring]
    rw [sum_range_succ _ (2*n+1), Odd.neg_pow (odd_two_mul_add_one n)]; ring

lemma kernel_expand {J : ℕ} {κ : ℕ → R} (h : ∀ j, J ≤ j → κ j = 0) (x y : R) :
    2 * ∑ m ∈ range J, (∑ n ∈ range J, κ (m+n) * (2*(m+n)).choose (2*m) * y ^ (2*n)) * x ^ (2*m) =
      ∑ j ∈ range J, κ j * (((x - y) ^ 2) ^ j + ((x + y) ^ 2) ^ j) := by
  trans 2 * ∑ m ∈ range J, ∑ n ∈ range (J - m), κ (m+n) * (2*(m+n)).choose (2*m) * y ^ (2*n) * x ^ (2*m)
  --> ⊢ … = 2 * ∑ m ∈ range J, ∑ n ∈ range (J - m), κ (m + n) * ↑((2 * (m + n)).choose (2 * m)) * y ^ (2 * n) * x ^ (2 * m)
  · congr 1; refine sum_congr rfl fun m _ => ?_
    --> m : ℕ;  x✝ : m ∈ range J
    --> ⊢ (∑ n ∈ range J, κ (m + n) * ↑((2 * (m + n)).choose (2 * m)) * y ^ (2 * n)) * x ^ (2 * m) = ∑ n ∈ range (J - m), κ (m + n) * ↑((2 * (m + n)).choose (2 * m)) * y ^ (2 * n) * x ^ (2 * m)
    rw [sum_mul]
    --> ⊢ ∑ i ∈ range J, κ (m + i) * ↑((2 * (m + i)).choose (2 * m)) * y ^ (2 * i) * x ^ (2 * m) = …
    refine (sum_subset (range_mono (Nat.sub_le _ _)) fun n _ hn => ?_).symm
    --> n : ℕ;  x✝ : n ∈ range J;  hn : n ∉ range (J - m)
    --> ⊢ κ (m + n) * ↑((2 * (m + n)).choose (2 * m)) * y ^ (2 * n) * x ^ (2 * m) = 0
    rw [h _ (by simp at hn; omega)]; /-> ⊢ 0 * ↑((2 * (m + n)).choose (2 * m)) * y ^ (2 * n) * x ^ (2 * m) = 0 -/ simp
  --> ⊢ 2 * ∑ m ∈ range J, ∑ n ∈ range (J - m), … * x ^ (2 * m) = …
  rw [← sum_range_diag_flip, mul_sum]
  --> ⊢ ∑ i ∈ range J, 2 * ∑ k ∈ range (i + 1), κ (k + (i - k)) * ↑((2 * (k + (i - k))).choose (2 * k)) * y ^ (2 * (i - k)) * x ^ (2 * k) = …
  refine sum_congr rfl fun j _ => ?_
  --> j : ℕ;  x✝ : j ∈ range J
  --> ⊢ 2 * ∑ k ∈ range (j + 1), κ (k + (j - k)) * ↑((2 * (k + (j - k))).choose (2 * k)) * y ^ (2 * (j - k)) * x ^ (2 * k) = …
  rw [even_binomial, mul_left_comm, mul_sum _ _ (κ j)]
  --> ⊢ … = 2 * ∑ i ∈ range (j + 1), κ j * (↑((2 * j).choose (2 * i)) * y ^ (2 * (j - i)) * x ^ (2 * i))
  congr 1; refine sum_congr rfl fun m hm => ?_
  --> m : ℕ;  hm : m ∈ range (j + 1)
  --> ⊢ κ (m + (j - m)) * ↑((2 * (m + (j - m))).choose (2 * m)) * y ^ (2 * (j - m)) * x ^ (2 * m) = κ j * (↑((2 * j).choose (2 * m)) * y ^ (2 * (j - m)) * x ^ (2 * m))
  rw [Nat.add_sub_cancel' (mem_range_succ_iff.1 hm)]; /-> ⊢ κ j * ↑((2 * j).choose (2 * m)) * y ^ (2 * (j - m)) * x ^ (2 * m) = … -/ ring

end Ring

def sint (a b J j : ℕ) : ℕ := ∑ i ∈ range (J+1), (J + (j+i)).choose (2*(j+i)) * a ^ i * b ^ (J-i)
def kint (a b J j : ℕ) : ℤ := (-1) ^ j * sint a b J (j+1)
def kmat (a b J m n : ℕ) : ℤ := kint a b J (m+n) * (2*(m+n)).choose (2*m)

variable {a b J : ℕ}

lemma sint_zero {j} (h : J < j) : sint a b J j = 0 :=
  sum_eq_zero fun i _ => by rw [Nat.choose_eq_zero_of_lt (by omega)]; /-> ⊢ 0 * a ^ i * b ^ (J - i) = 0 -/ simp

lemma kint_zero {j} (h : J ≤ j) : kint a b J j = 0 := by simp [kint, sint_zero (Nat.lt_succ_of_le h)]

lemma sint_rec (a b J j : ℕ) : b * sint a b J j = b * b ^ J * (J+j).choose (2*j) + a * sint a b J (j+1) := by
  rw [sint, sint, sum_range_succ', sum_range_succ, Nat.choose_eq_zero_of_lt (n := J + (j+1+J)) (by omega)]
  --> ⊢ b * (∑ k ∈ range J, (J + (j + (k + 1))).choose (2 * (j + (k + 1))) * a ^ (k + 1) * b ^ (J - (k + 1)) + (J + (j + 0)).choose (2 * (j + 0)) * a ^ 0 * b ^ (J - 0)) = b * b ^ J * (J + j).choose (2 * j) + a * (∑ x ∈ range J, (J + (j + 1 + x)).choose (2 * (j + 1 + x)) * a ^ x * b ^ (J - x) + 0 * a ^ J * b ^ (J - J))
  simp only [zero_mul, add_zero, mul_add b, mul_sum, Nat.sub_zero]
  --> ⊢ ∑ i ∈ range J, b * ((J + (j + (i + 1))).choose (2 * (j + (i + 1))) * a ^ (i + 1) * b ^ (J - (i + 1))) + b * ((J + j).choose (2 * j) * a ^ 0 * b ^ J) = b * b ^ J * (J + j).choose (2 * j) + ∑ i ∈ range J, a * ((J + (j + 1 + i)).choose (2 * (j + 1 + i)) * a ^ i * b ^ (J - i))
  rw [add_comm]; congr 1
  --> ⊢ b * ((J + j).choose (2 * j) * a ^ 0 * b ^ J) = b * b ^ J * (J + j).choose (2 * j)
  · ring
  --> ⊢ ∑ i ∈ range J, b * ((J + (j + (i + 1))).choose (2 * (j + (i + 1))) * a ^ (i + 1) * b ^ (J - (i + 1))) = ∑ i ∈ range J, a * ((J + (j + 1 + i)).choose (2 * (j + 1 + i)) * a ^ i * b ^ (J - i))
  refine sum_congr rfl fun i hi => ?_
  --> i : ℕ;  hi : i ∈ range J
  --> ⊢ b * ((J + (j + (i + 1))).choose (2 * (j + (i + 1))) * a ^ (i + 1) * b ^ (J - (i + 1))) = a * ((J + (j + 1 + i)).choose (2 * (j + 1 + i)) * a ^ i * b ^ (J - i))
  rw [show J - i = J - (i+1) + 1 by simp at hi; omega, show j + 1 + i = j + (i+1) by ring]; /-> ⊢ … = a * ((J + (j + (i + 1))).choose (2 * (j + (i + 1))) * a ^ i * b ^ (J - (i + 1) + 1)) -/ ring

def kp (a b J : ℕ) (z : ℂ) : ℂ := ∑ j ∈ range J, sint a b J (j+1) / (b : ℂ) ^ J * z ^ j

lemma kp_aux (hb : 0 < b) (z : ℂ) : (a / b - z) * kp a b J z = sint a b J 0 / (b : ℂ) ^ J - mvp J z := by
  have hb' : (b : ℂ) ≠ 0 := by exact_mod_cast hb.ne'
  have : ∀ n, (a / b - z) * ∑ j ∈ range n, sint a b J (j+1) / (b : ℂ) ^ J * z ^ j =
      sint a b J 0 / (b : ℂ) ^ J - ∑ i ∈ range n, ((J+i).choose (2*i) : ℂ) * z ^ i - sint a b J n / (b : ℂ) ^ J * z ^ n := by
    intro n
    --> n : ℕ
    induction n with
    --> ⊢ (↑a / ↑b - z) * ∑ j ∈ range 0, … = ↑(sint a b J 0) / ↑b ^ J - ∑ i ∈ range 0, ↑((J + i).choose (2 * i)) * z ^ i - ↑(sint a b J 0) / ↑b ^ J * z ^ 0
    | zero => simp
    | succ n ih =>
      --> ih : (↑a / ↑b - z) * ∑ j ∈ range n, ↑(sint a b J (j + 1)) / ↑b ^ J * z ^ j = ↑(sint a b J 0) / ↑b ^ J - ∑ i ∈ range n, ↑((J + i).choose (2 * i)) * z ^ i - ↑(sint a b J n) / ↑b ^ J * z ^ n
      --> ⊢ (↑a / ↑b - z) * ∑ j ∈ range (n + 1), … = ↑(sint a b J 0) / ↑b ^ J - ∑ i ∈ range (n + 1), ↑((J + i).choose (2 * i)) * z ^ i - ↑(sint a b J (n + 1)) / ↑b ^ J * z ^ (n + 1)
      have : (sint a b J n : ℂ) = (b * b ^ J * (J+n).choose (2*n) + a * sint a b J (n+1)) / b := by
        rw [eq_div_iff hb', mul_comm]; /-> ⊢ ↑b * ↑(sint a b J n) = ↑b * ↑b ^ J * ↑((J + n).choose (2 * n)) + ↑a * ↑(sint a b J (n + 1)) -/ exact_mod_cast sint_rec a b J n
      rw [sum_range_succ, sum_range_succ, mul_add, ih, this]; field_simp; /-> ⊢ (↑(sint a b J 0) - ↑b ^ J * ∑ x ∈ range n, ↑((J + x).choose (2 * x)) * z ^ x) * ↑b - (↑b ^ J * ↑b * ↑((J + n).choose (2 * n)) + ↑a * ↑(sint a b J (n + 1))) * z ^ n + ↑(sint a b J (n + 1)) * z ^ n * (↑a - ↑b * z) = ↑b * (↑(sint a b J 0) - ↑b ^ J * (∑ x ∈ range n, ↑((J + x).choose (2 * x)) * z ^ x + ↑((J + n).choose (2 * n)) * z ^ n) - ↑(sint a b J (n + 1)) * z ^ (n + 1)) -/ ring
  have := this (J+1)
  --> this : (↑a / ↑b - z) * ∑ j ∈ range (J + 1), … = ↑(sint a b J 0) / ↑b ^ J - ∑ i ∈ range (J + 1), ↑((J + i).choose (2 * i)) * z ^ i - ↑(sint a b J (J + 1)) / ↑b ^ J * z ^ (J + 1)
  rw [sum_range_succ, sint_zero (Nat.lt_succ_self J)] at this
  --> this : (↑a / ↑b - z) * (∑ x ∈ range J, ↑(sint a b J (x + 1)) / ↑b ^ J * z ^ x + ↑0 / ↑b ^ J * z ^ J) = … - ↑0 / ↑b ^ J * z ^ (J + 1)
  simpa [kp, mvp] using this

lemma mvp_real (n) (x : ℝ) : ((mvp n x : ℝ) : ℂ) = mvp n (x : ℂ) := by simp [mvp]

lemma sint_top (hb : 0 < b) : (sint a b J 0 : ℝ) = b ^ J * mvp J (a / b : ℝ) := by
  have hb' : (b : ℂ) ≠ 0 := by exact_mod_cast hb.ne'
  have := kp_aux (a := a) (J := J) hb (a / b)
  --> this : (↑a / ↑b - ↑a / ↑b) * kp a b J (↑a / ↑b) = ↑(sint a b J 0) / ↑b ^ J - mvp J (↑a / ↑b)
  rw [sub_self, zero_mul, eq_comm, sub_eq_zero, div_eq_iff (pow_ne_zero _ hb')] at this
  --> this : ↑(sint a b J 0) = mvp J (↑a / ↑b) * ↑b ^ J
  apply Complex.ofReal_injective
  --> ⊢ ↑↑(sint a b J 0) = ↑(↑b ^ J * mvp J (↑a / ↑b))
  push_cast [mvp_real]; /-> ⊢ ↑(sint a b J 0) = ↑b ^ J * mvp J (↑a / ↑b) -/ rw [this, mul_comm]

lemma kp_eq (hb : 0 < b) (J) (z : ℂ) : (a / b - z) * kp a b J z = mvp J (a / b : ℂ) - mvp J z := by
  linear_combination kp_aux (a := a) (J := J) hb z - kp_aux (a := a) (J := J) hb (a / b)

lemma kp_rec (hb : 0 < b) (n) (z : ℂ) : kp a b (n+2) z = (2 + a / b) * kp a b (n+1) z - kp a b n z + mvp (n+1) z := by
  revert z; rw [← funext_iff]
  --> ⊢ kp a b (n + 2) = fun z => (2 + ↑a / ↑b) * kp a b (n + 1) z - kp a b n z + mvp (n + 1) z
  refine Continuous.ext_on (dense_compl_singleton (a / b : ℂ)) (by unfold kp; fun_prop) (by unfold kp mvp; fun_prop) fun z hz => ?_
  --> hz : z ∈ {↑a / ↑b}ᶜ
  --> ⊢ kp a b (n + 2) z = (2 + ↑a / ↑b) * kp a b (n + 1) z - kp a b n z + mvp (n + 1) z
  apply mul_left_cancel₀ (sub_ne_zero.2 (Ne.symm hz))
  --> ⊢ (↑a / ↑b - z) * kp a b (n + 2) z = (↑a / ↑b - z) * (… + mvp (n + 1) z)
  linear_combination kp_eq (a := a) hb (n+2) z - (2 + a / b : ℂ) * kp_eq (a := a) hb (n+1) z + kp_eq (a := a) hb n z
    + mvp_rec n (a / b : ℂ) - mvp_rec n z

lemma rec_bound1 {u : ℕ → ℂ} {α : ℂ} {R G : ℝ} (hR : 1 ≤ R) (hα : ‖α‖ ≤ R) (h0 : ‖u 0‖ ≤ G)
    (h : ∀ n < J, ‖u (n+1) - α * u n‖ ≤ G * R ^ n) : ∀ n ≤ J, ‖u n‖ ≤ (J + 1) * G * R ^ n := by
  have hG := (norm_nonneg _).trans h0
  --> hG : 0 ≤ G
  suffices ∀ n ≤ J, ‖u n‖ ≤ (n + 1) * G * R ^ n from fun n hn => (this n hn).trans (by gcongr)
  intro n hn
  --> n : ℕ;  hn : n ≤ J
  induction n with
  --> hn : 0 ≤ J  ⊢ ‖u 0‖ ≤ (↑0 + 1) * G * R ^ 0
  | zero => simpa
  | succ n ih =>
    --> ih : n ≤ J → ‖u n‖ ≤ (↑n + 1) * G * R ^ n;  hn : n + 1 ≤ J
    --> ⊢ ‖u (n + 1)‖ ≤ (↑(n + 1) + 1) * G * R ^ (n + 1)
    calc _ ≤ ‖u (n+1) - α * u n‖ + ‖α * u n‖ := norm_le_norm_sub_add _ _
      _ ≤ G * R ^ (n+1) + R * ((n + 1) * G * R ^ n) := by
        rw [norm_mul]; gcongr
        --> ⊢ ‖u (n + 1) - α * u n‖ ≤ G * R ^ (n + 1)
        · exact (h n hn).trans (by gcongr; /-> ⊢ n ≤ n + 1 -/ omega)
        --> ⊢ ‖u n‖ ≤ (↑n + 1) * G * R ^ n
        · exact ih (by omega)
      _ = _ := by push_cast; /-> ⊢ G * R ^ (n + 1) + R * ((↑n + 1) * G * R ^ n) = (↑n + 1 + 1) * G * R ^ (n + 1) -/ ring

lemma rec_bound {v : ℕ → ℂ} {α α' : ℂ} {R G : ℝ} (hR : 1 ≤ R) (hα : ‖α‖ ≤ R) (hα' : ‖α'‖ ≤ R) (h0 : ‖v 0‖ ≤ G)
    (h1 : ‖v 1 - α * v 0‖ ≤ G) (h : ∀ n < J, ‖v (n+2) - (α + α') * v (n+1) + α * α' * v n‖ ≤ G * R ^ n) :
    ∀ n ≤ J, ‖v n‖ ≤ G * (J + 1) ^ 2 * R ^ n := by
  have := rec_bound1 (J := J) (u := fun n => v (n+1) - α * v n) hR hα' h1 fun n hn => by convert h n hn using 2; /-> n : ℕ;  hn : n < J  ⊢ v (n + 1 + 1) - α * v (n + 1) - α' * (v (n + 1) - α * v n) = v (n + 2) - (α + α') * v (n + 1) + α * α' * v n -/ ring
  --> this : ∀ n ≤ J, ‖v (n + 1) - α * v n‖ ≤ (↑J + 1) * G * R ^ n
  exact fun n hn => (rec_bound1 hR hα (h0.trans (le_mul_of_one_le_left ((norm_nonneg _).trans h0) (by simp))) (fun n hn => this n hn.le) n hn).trans (le_of_eq (by ring))

lemma mvp_bound {u : ℂ} {R : ℝ} (hR : 1 ≤ R) (hR3 : R ≤ 3) (h : ∀ γ : ℂ, γ ≠ 0 → u = γ + γ⁻¹ → Complex.normSq γ ≤ R) :
    ∀ n ≤ J, ‖mvp n (-u ^ 2)‖ ≤ 4 * (J + 1) ^ 2 * R ^ n := by
  obtain ⟨γ, γ', h1, rfl⟩ : ∃ γ γ' : ℂ, γ * γ' = 1 ∧ u = γ + γ' := by
    obtain ⟨d, hd⟩ := IsAlgClosed.exists_eq_mul_self (u ^ 2 / 4 - 1)
    --> d : ℂ;  hd : u ^ 2 / 4 - 1 = d * d
    exact ⟨u / 2 + d, u / 2 - d, by linear_combination hd, by ring⟩
  --> ⊢ ∀ n ≤ J, ‖mvp n (-(γ + γ') ^ 2)‖ ≤ 4 * (↑J + 1) ^ 2 * R ^ n
  have key : ∀ δ δ' : ℂ, δ * δ' = 1 → γ + γ' = δ + δ' → ‖-δ ^ 2‖ ≤ R := fun δ δ' h2 h3 => by
    --> δ δ' : ℂ;  h2 : δ * δ' = 1;  h3 : γ + γ' = δ + δ'  ⊢ ‖-δ ^ 2‖ ≤ R
    rw [norm_neg, norm_pow, ← Complex.normSq_eq_norm_sq]
    --> ⊢ Complex.normSq δ ≤ R
    exact h δ (left_ne_zero_of_mul_eq_one h2) (by rw [h3, eq_inv_of_mul_eq_one_right h2])
  have k2 := key γ' γ (by rw [mul_comm, h1]) (add_comm _ _)
  --> k2 : ‖-γ' ^ 2‖ ≤ R
  refine rec_bound (v := fun n => mvp n (-(γ + γ') ^ 2)) hR (key γ γ' h1 rfl) k2 (by simp) ?_ fun n _ => ?_
  --> ⊢ ‖mvp 1 (-(γ + γ') ^ 2) - -γ ^ 2 * mvp 0 (-(γ + γ') ^ 2)‖ ≤ 4
  · rw [mvp_one, mvp_zero, show 1 + -(γ + γ') ^ 2 - -γ ^ 2 * 1 = -γ' ^ 2 - 1 by linear_combination -2 * h1]
    --> ⊢ ‖-γ' ^ 2 - 1‖ ≤ 4
    exact (norm_sub_le _ _).trans (by rw [norm_one]; /-> ⊢ ‖-γ' ^ 2‖ + 1 ≤ 4 -/ linarith)
  --> n : ℕ;  x✝ : n < J
  --> ⊢ ‖mvp (n + 2) (-(γ + γ') ^ 2) - (-γ ^ 2 + -γ' ^ 2) * mvp (n + 1) (-(γ + γ') ^ 2) + -γ ^ 2 * -γ' ^ 2 * mvp n (-(γ + γ') ^ 2)‖ ≤ 4 * R ^ n
  · refine le_trans (norm_le_zero_iff.2 ?_) (by positivity)
    --> ⊢ mvp (n + 2) (-(γ + γ') ^ 2) - (-γ ^ 2 + -γ' ^ 2) * mvp (n + 1) (-(γ + γ') ^ 2) + -γ ^ 2 * -γ' ^ 2 * mvp n (-(γ + γ') ^ 2) = 0
    rw [mvp_rec]
    --> ⊢ (2 + -(γ + γ') ^ 2) * mvp (n + 1) (-(γ + γ') ^ 2) - mvp n (-(γ + γ') ^ 2) - … + … = 0
    linear_combination (-2 * mvp (n+1) (-(γ + γ') ^ 2) + (γ * γ' + 1) * mvp n (-(γ + γ') ^ 2)) * h1

lemma mvp_interval {u : ℝ} (hu : |u| ≤ 2) : |mvp J (-u ^ 2)| ≤ 4 * (J + 1) ^ 2 := by
  have := mvp_bound (J := J) (u := u) le_rfl (by norm_num) (fun γ h0 h => ?_) J le_rfl
  --> this : ‖mvp J (-↑u ^ 2)‖ ≤ 4 * (↑J + 1) ^ 2 * 1 ^ J
  · rw [← Real.norm_eq_abs, ← Complex.norm_real, mvp_real]; /-> ⊢ ‖mvp J ↑(-u ^ 2)‖ ≤ 4 * (↑J + 1) ^ 2 -/ simpa using this
  --> γ : ℂ;  h0 : γ ≠ 0;  h : ↑u = γ + γ⁻¹  ⊢ Complex.normSq γ ≤ 1
  have h1 : u * γ = γ * γ + 1 := by rw [h]; /-> ⊢ (γ + γ⁻¹) * γ = γ * γ + 1 -/ field_simp
  have h2 := congrArg Complex.re h1
  --> h2 : (↑u * γ).re = (γ * γ + 1).re
  have h3 := congrArg Complex.im h1
  --> h3 : (↑u * γ).im = (γ * γ + 1).im
  simp at h2 h3
  --> h2 : u * γ.re = γ.re * γ.re - γ.im * γ.im + 1;  h3 : u * γ.im = γ.re * γ.im + γ.im * γ.re
  have h4 : u ^ 2 ≤ 4 := by nlinarith [abs_le.1 hu]
  have h5 : u = 2 * γ.re := by
    by_cases hi : γ.im = 0
    --> hi : γ.im = 0
    · rw [hi] at h2; /-> h2 : u * γ.re = γ.re * γ.re - 0 * 0 + 1 -/ nlinarith [sq_nonneg (u - 2 * γ.re)]
    --> hi : ¬γ.im = 0
    · exact mul_right_cancel₀ hi (by linarith)
  rw [Complex.normSq_apply]; subst h5; /-> hu : |2 * γ.re| ≤ 2;  h : ↑(2 * γ.re) = γ + γ⁻¹;  h1 : ↑(2 * γ.re) * γ = γ * γ + 1;  h2 : 2 * γ.re * γ.re = γ.re * γ.re - γ.im * γ.im + 1;  h3 : 2 * γ.re * γ.im = γ.re * γ.im + γ.im * γ.re;  h4 : (2 * γ.re) ^ 2 ≤ 4  ⊢ γ.re * γ.re + γ.im * γ.im ≤ 1 -/ linarith

lemma mvp_stadium {x : ℂ} (hx : ‖x‖ = 1) {y : ℝ} (hy : |y| ≤ 1) : ∀ n ≤ J, ‖mvp n (-(x + y) ^ 2)‖ ≤ 4 * (J + 1) ^ 2 * 3 ^ n := by
  refine mvp_bound (by norm_num) le_rfl fun γ h0 h => not_lt.1 fun hN => ?_
  --> γ : ℂ;  h0 : γ ≠ 0;  h : x + ↑y = γ + γ⁻¹;  hN : 3 < Complex.normSq γ  ⊢ False
  have h1 : x.re * x.re + x.im * x.im = 1 := by rw [← Complex.normSq_apply, Complex.normSq_eq_norm_sq, hx, one_pow]
  have h2 := congrArg Complex.re h
  --> h2 : (x + ↑y).re = (γ + γ⁻¹).re
  have h3 := congrArg Complex.im h
  --> h3 : (x + ↑y).im = (γ + γ⁻¹).im
  simp at h2 h3
  --> h2 : x.re + y = γ.re + γ.re / Complex.normSq γ;  h3 : x.im = γ.im + -γ.im / Complex.normSq γ
  have h4 : 3 * (x.re + y) ^ 2 + 12 * x.im ^ 2 ≤ 16 := by nlinarith [abs_le.1 hy, sq_nonneg (3 * x.re - y)]
  have h5 := Complex.normSq_apply γ
  --> h5 : Complex.normSq γ = γ.re * γ.re + γ.im * γ.im
  generalize Complex.normSq γ = N at *
  --> N : ℝ;  hN : 3 < N;  h2 : x.re + y = γ.re + γ.re / N;  h3 : x.im = γ.im + -γ.im / N
  --> h5 : N = γ.re * γ.re + γ.im * γ.im
  have hp : 0 < N := by linarith
  have h6 : 3 * (N + 1) ^ 2 * γ.re ^ 2 + 12 * (N - 1) ^ 2 * γ.im ^ 2 ≤ 16 * N ^ 2 := by
    refine le_trans (le_of_eq ?_) (mul_le_mul_of_nonneg_right h4 (sq_nonneg N))
    --> ⊢ 3 * (N + 1) ^ 2 * γ.re ^ 2 + 12 * (N - 1) ^ 2 * γ.im ^ 2 = (3 * (x.re + y) ^ 2 + 12 * x.im ^ 2) * N ^ 2
    rw [h2, h3]; field_simp; /-> ⊢ … = 3 * (N + 1) ^ 2 * γ.re ^ 2 + 12 * γ.im ^ 2 * (N + -1) ^ 2 -/ ring
  have h7 : 3 * (N + 1) ^ 2 * γ.im ^ 2 ≤ 12 * (N - 1) ^ 2 * γ.im ^ 2 := mul_le_mul_of_nonneg_right (by nlinarith) (sq_nonneg _)
  have h8 : 16 * N * N < 3 * (N + 1) ^ 2 * N := mul_lt_mul_of_pos_right (by nlinarith) hp
  linarith [congrArg (3 * (N + 1) ^ 2 * ·) h5]

lemma kp_stadium (hb : 0 < b) {x : ℂ} (hx : ‖x‖ = 1) {y X : ℝ} (hy : |y| ≤ 1) (hX : X = a / b) :
    ‖kp a b J (-(x + y) ^ 2)‖ ≤ 4 * (J + 1) ^ 4 * max 3 ((2 + X + √(X * X + 4 * X)) / 2) ^ (J + 1) := by
  have hb' : (b : ℂ) ≠ 0 := by exact_mod_cast hb.ne'
  have X0 : 0 ≤ X := by rw [hX]; /-> ⊢ 0 ≤ ↑a / ↑b -/ positivity
  have d0 := Real.sqrt_nonneg (X * X + 4 * X)
  --> d0 : 0 ≤ √(X * X + 4 * X)
  have d1 := Real.mul_self_sqrt (show 0 ≤ X * X + 4 * X by positivity)
  --> d1 : √(X * X + 4 * X) * √(X * X + 4 * X) = X * X + 4 * X
  generalize √(X * X + 4 * X) = d at *
  --> d : ℝ;  d0 : 0 ≤ d;  d1 : d * d = X * X + 4 * X
  --> ⊢ ‖kp a b J (-(x + ↑y) ^ 2)‖ ≤ 4 * (↑J + 1) ^ 4 * max 3 ((2 + X + d) / 2) ^ (J + 1)
  have R3 := le_max_left 3 ((2 + X + d) / 2)
  --> R3 : 3 ≤ max 3 ((2 + X + d) / 2)
  have R2 := le_max_right 3 ((2 + X + d) / 2)
  --> R2 : (2 + X + d) / 2 ≤ max 3 ((2 + X + d) / 2)
  generalize max 3 ((2 + X + d) / 2) = R at *
  --> R : ℝ;  R3 : 3 ≤ R;  R2 : (2 + X + d) / 2 ≤ R
  --> ⊢ ‖kp a b J (-(x + ↑y) ^ 2)‖ ≤ 4 * (↑J + 1) ^ 4 * R ^ (J + 1)
  have hJ : (1:ℝ) ≤ (J + 1) ^ 2 := one_le_pow₀ (by simp)
  refine (rec_bound (J := J) (v := fun n => kp a b n (-(x + y) ^ 2)) (α := ((2 + X + d) / 2 : ℝ)) (α' := ((2 + X - d) / 2 : ℝ))
    (R := R) (G := 4 * (J + 1) ^ 2 * R) (by linarith) ?_ ?_ ?_ ?_ (fun n hn => ?_) J le_rfl).trans (le_of_eq (by ring))
  --> ⊢ ‖↑((2 + X + d) / 2)‖ ≤ R
  · rw [Complex.norm_real, Real.norm_eq_abs, abs_le]; /-> ⊢ -R ≤ (2 + X + d) / 2 ∧ (2 + X + d) / 2 ≤ R -/ constructor <;> linarith
  --> ⊢ ‖↑((2 + X - d) / 2)‖ ≤ R
  · rw [Complex.norm_real, Real.norm_eq_abs, abs_le]; /-> ⊢ -R ≤ (2 + X - d) / 2 ∧ (2 + X - d) / 2 ≤ R -/ constructor <;> linarith
  --> ⊢ ‖kp a b 0 (-(x + ↑y) ^ 2)‖ ≤ 4 * (↑J + 1) ^ 2 * R
  · simp [kp]; /-> ⊢ 0 ≤ 4 * (↑J + 1) ^ 2 * R -/ positivity
  --> ⊢ ‖kp a b 1 (-(x + ↑y) ^ 2) - ↑((2 + X + d) / 2) * kp a b 0 (-(x + ↑y) ^ 2)‖ ≤ 4 * (↑J + 1) ^ 2 * R
  · simp [kp, sint, sum_range_succ, hb', Nat.choose]; /-> ⊢ 1 ≤ 4 * (↑J + 1) ^ 2 * R -/ nlinarith
  --> n : ℕ;  hn : n < J
  --> ⊢ ‖kp a b (n + 2) (-(x + ↑y) ^ 2) - (↑((2 + X + d) / 2) + ↑((2 + X - d) / 2)) * kp a b (n + 1) (-(x + ↑y) ^ 2) + ↑((2 + X + d) / 2) * ↑((2 + X - d) / 2) * kp a b n (-(x + ↑y) ^ 2)‖ ≤ 4 * (↑J + 1) ^ 2 * R * R ^ n
  · rw [← Complex.ofReal_add, ← Complex.ofReal_mul, show (2 + X + d) / 2 + (2 + X - d) / 2 = 2 + a / b by linarith,
      show (2 + X + d) / 2 * ((2 + X - d) / 2) = 1 by linarith, kp_rec hb]
    --> ⊢ ‖(2 + ↑a / ↑b) * kp a b (n + 1) (-(x + ↑y) ^ 2) - kp a b n (-(x + ↑y) ^ 2) + mvp (n + 1) (-(x + ↑y) ^ 2) - ↑(2 + ↑a / ↑b) * kp a b (n + 1) (-(x + ↑y) ^ 2) + ↑1 * kp a b n (-(x + ↑y) ^ 2)‖ ≤ 4 * (↑J + 1) ^ 2 * R * R ^ n
    calc _ = ‖mvp (n+1) (-(x + y) ^ 2)‖ := by congr 1; push_cast; /-> ⊢ … - (2 + ↑a / ↑b) * kp a b (n + 1) (-(x + ↑y) ^ 2) + 1 * kp a b n (-(x + ↑y) ^ 2) = mvp (n + 1) (-(x + ↑y) ^ 2) -/ ring
      _ ≤ 4 * (J + 1) ^ 2 * R ^ (n+1) := (mvp_stadium hx hy _ hn).trans (by gcongr)
      _ = _ := by ring

open Polynomial in
lemma cauchy_bound {c : ℕ → ℂ} {A : ℝ} (h : ∀ x : ℂ, ‖x‖ = 1 → ‖∑ m ∈ range J, c m * x ^ (2*m)‖ ≤ A) {m} (hm : m < J) : ‖c m‖ ≤ A := by
  have hA := (norm_nonneg _).trans (h 1 (by simp))
  --> hA : 0 ≤ A
  let P : ℂ[X] := ∑ m ∈ range J, C (c m) * X ^ (2*m)
  have h1 : P.coeff (2*m) = c m := by simp [P, hm]
  by_cases h0 : c m = 0
  --> h0 : c m = 0
  · simpa [h0]
  --> h0 : ¬c m = 0
  refine le_of_sq_le_sq ?_ hA
  --> ⊢ ‖c m‖ ^ 2 ≤ A ^ 2
  calc _ ≤ ∑ i ∈ P.support, ‖P.coeff i‖ ^ 2 :=
        h1 ▸ single_le_sum (f := fun i => ‖P.coeff i‖ ^ 2) (fun _ _ => sq_nonneg _) (mem_support_iff.2 (h1 ▸ h0))
    _ ≤ _ := by
      rw [P.sum_sq_norm_coeff_eq_circleAverage]
      --> ⊢ Real.circleAverage (fun θ => ‖eval θ P‖ ^ 2) 0 1 ≤ A ^ 2
      refine Real.circleAverage_mono_on_of_le_circle (ContinuousOn.circleIntegrable' (by fun_prop)) fun x hx => ?_
      --> x : ℂ;  hx : x ∈ Metric.sphere 0 |1|  ⊢ ‖eval x P‖ ^ 2 ≤ A ^ 2
      gcongr
      --> ⊢ ‖eval x P‖ ≤ A
      simpa [P, eval_finsetSum] using h x (by simpa using hx)

/-- The matrix `A` stands for the even part of the kernel. -/
structure KerApp (X : ℝ) (J : ℕ) (A : ℕ → ℕ → ℝ) (η A1 A2 : ℝ) : Prop where
  ker : ∀ x y : ℝ, |x| ≤ 1 → |y| ≤ 1 → |∑ m ∈ range J, (∑ n ∈ range J, A m n * y ^ (2*n)) * x ^ (2*m)
    - (1 / (X + (x - y) ^ 2) + 1 / (X + (x + y) ^ 2)) / 2| ≤ η
  row : ∀ y : ℝ, |y| ≤ 1 → ∀ m < J, |∑ n ∈ range J, A m n * y ^ (2*n)| ≤ A1
  ent : ∀ m n, |A m n| ≤ A2
  symm : ∀ m n, A m n = A n m

lemma mvp_pos {x : ℝ} (hx : 0 ≤ x) (n) : 0 < mvp n x := by
  rw [mvp, sum_range_succ']; simp; /-> ⊢ 0 < ∑ k ∈ range n, ↑((n + (k + 1)).choose (2 * (k + 1))) * x ^ (k + 1) + 1 -/ positivity

lemma mvp_le {y : ℝ} (hy : 0 ≤ y) : ∀ n, mvp n y ≤ (2 + y) ^ n
  | 0 => by simp
  | 1 => by rw [mvp_one]; /-> ⊢ 1 + y ≤ (2 + y) ^ 1 -/ linarith
  | n+2 => by rw [mvp_rec, pow_succ _ (n+1)]; /-> ⊢ (2 + y) * mvp (n + 1) y - mvp n y ≤ (2 + y) ^ (n + 1) * (2 + y) -/ nlinarith [mvp_le hy (n+1), mvp_pos hy n]

theorem kerApp (ha : 0 < a) (hb : 0 < b) {X : ℝ} (hX : X = a / b) (J : ℕ) :
    KerApp X J (fun m n => kmat a b J m n / (b ^ J * mvp J X)) (4 * (J + 1) ^ 2 / (X * mvp J X))
      (4 * (J + 1) ^ 4 * max 3 ((2 + X + √(X * X + 4 * X)) / 2) ^ (J + 1) / mvp J X) ((2 + max 4 X) ^ J / mvp J X) := by
  have X0 : 0 < X := by rw [hX]; /-> ⊢ 0 < ↑a / ↑b -/ positivity
  have Z0 := mvp_pos X0.le J
  --> Z0 : 0 < mvp J X
  have ex : ∀ x y : ℂ, ∑ m ∈ range J, (∑ n ∈ range J, kmat a b J m n / ((b : ℂ) ^ J * (mvp J X : ℝ)) * y ^ (2*n)) * x ^ (2*m) =
      (kp a b J (-(x - y) ^ 2) + kp a b J (-(x + y) ^ 2)) / 2 / (mvp J X : ℝ) := by
    intro x y
    --> x y : ℂ
    have := kernel_expand (J := J) (κ := fun j => kint a b J j / ((b : ℂ) ^ J * (mvp J X : ℝ))) (fun j hj => by simp [kint_zero hj]) x y
    --> this : 2 * ∑ m ∈ range J, (∑ n ∈ range J, ↑(kint a b J (m + n)) / (↑b ^ J * ↑(mvp J X)) * ↑((2 * (m + n)).choose (2 * m)) * y ^ (2 * n)) * x ^ (2 * m) = ∑ j ∈ range J, ↑(kint a b J j) / (↑b ^ J * ↑(mvp J X)) * (((x - y) ^ 2) ^ j + ((x + y) ^ 2) ^ j)
    rw [div_right_comm, eq_div_iff two_ne_zero, mul_comm]
    --> ⊢ 2 * … = … / ↑(mvp J X)
    simp only [kmat, Int.cast_mul, Int.cast_natCast, mul_div_right_comm]
    --> ⊢ 2 * ∑ x_1 ∈ range J, (∑ x ∈ range J, ↑(kint a b J (x_1 + x)) / (↑b ^ J * ↑(mvp J X)) * ↑((2 * (x_1 + x)).choose (2 * x_1)) * y ^ (2 * x)) * x ^ (2 * x_1) = …
    rw [this, kp, kp, ← sum_add_distrib, sum_div]
    --> ⊢ ∑ j ∈ range J, ↑(kint a b J j) / (↑b ^ J * ↑(mvp J X)) * (((x - y) ^ 2) ^ j + ((x + y) ^ 2) ^ j) = ∑ i ∈ range J, (↑(sint a b J (i + 1)) / ↑b ^ J * (-(x - y) ^ 2) ^ i + ↑(sint a b J (i + 1)) / ↑b ^ J * (-(x + y) ^ 2) ^ i) / ↑(mvp J X)
    refine sum_congr rfl fun j _ => ?_
    --> j : ℕ;  x✝ : j ∈ range J
    --> ⊢ … = (↑(sint a b J (j + 1)) / ↑b ^ J * (-(x - y) ^ 2) ^ j + ↑(sint a b J (j + 1)) / ↑b ^ J * (-(x + y) ^ 2) ^ j) / ↑(mvp J X)
    rw [neg_pow, neg_pow ((x + y) ^ 2), kint]; push_cast; /-> ⊢ (-1) ^ j * ↑(sint a b J (j + 1)) / (↑b ^ J * ↑(mvp J X)) * … = (↑(sint a b J (j + 1)) / ↑b ^ J * ((-1) ^ j * ((x - y) ^ 2) ^ j) + ↑(sint a b J (j + 1)) / ↑b ^ J * ((-1) ^ j * ((x + y) ^ 2) ^ j)) / ↑(mvp J X) -/ ring
  refine ⟨fun x y hx hy => ?_, fun y hy m hm => ?_, fun m n => ?_, fun m n => ?_⟩
  --> x y : ℝ;  hx : |x| ≤ 1;  hy : |y| ≤ 1
  --> ⊢ |∑ m ∈ range J, (∑ n ∈ range J, … * y ^ (2 * n)) * x ^ (2 * m) - (1 / (X + (x - y) ^ 2) + 1 / (X + (x + y) ^ 2)) / 2| ≤ 4 * (↑J + 1) ^ 2 / (X * mvp J X)
  · have key : ∀ u : ℝ, |u| ≤ 2 → ‖kp a b J (-(u : ℂ) ^ 2) / (mvp J X : ℝ) - 1 / (X + u ^ 2)‖ ≤ 4 * (J + 1) ^ 2 / (X * mvp J X) := by
      intro u hu
      --> u : ℝ;  hu : |u| ≤ 2
      have h0 : 0 < X + u ^ 2 := by positivity
      have h1 : kp a b J (-(u : ℂ) ^ 2) = ((mvp J X - mvp J (-u ^ 2)) / (X + u ^ 2) : ℝ) := by
        rw [Complex.ofReal_div, eq_div_iff (Complex.ofReal_ne_zero.2 h0.ne'), hX]
        --> ⊢ kp a b J (-↑u ^ 2) * ↑(↑a / ↑b + u ^ 2) = ↑(mvp J (↑a / ↑b) - mvp J (-u ^ 2))
        push_cast [mvp_real]; /-> ⊢ kp a b J (-↑u ^ 2) * (↑a / ↑b + ↑u ^ 2) = mvp J (↑a / ↑b) - mvp J (-↑u ^ 2) -/ linear_combination kp_eq (a := a) hb J (-(u : ℂ) ^ 2)
      calc _ = ‖(((mvp J X - mvp J (-u ^ 2)) / (X + u ^ 2) / mvp J X - 1 / (X + u ^ 2) : ℝ) : ℂ)‖ := by rw [h1]; push_cast; /-> ⊢ ‖(↑(mvp J X) - ↑(mvp J (-u ^ 2))) / (↑X + ↑u ^ 2) / ↑(mvp J X) - 1 / (↑X + ↑u ^ 2)‖ = ‖(↑(mvp J X) - ↑(mvp J (-u ^ 2))) / (↑X + ↑u ^ 2) / ↑(mvp J X) - 1 / (↑X + ↑u ^ 2)‖ -/ rfl
        _ = |mvp J (-u ^ 2) / ((X + u ^ 2) * mvp J X)| := by
          rw [Complex.norm_real, Real.norm_eq_abs, ← abs_neg]; congr 1; field_simp; /-> ⊢ -(mvp J X - mvp J (-u ^ 2) - mvp J X) = mvp J (-u ^ 2) -/ ring
        _ ≤ _ := by
          rw [abs_div, abs_of_pos (mul_pos h0 Z0)]; gcongr
          --> ⊢ |mvp J (-u ^ 2)| ≤ 4 * (↑J + 1) ^ 2
          · exact mvp_interval hu
          --> ⊢ X ≤ X + u ^ 2
          · nlinarith
    have h1 := norm_add_le_of_le (key (x - y) (by linarith [abs_sub x y])) (key (x + y) (by linarith [abs_add_le x y]))
    --> h1 : ‖kp a b J (-↑(x - y) ^ 2) / ↑(mvp J X) - 1 / (↑X + ↑(x - y) ^ 2) + (kp a b J (-↑(x + y) ^ 2) / ↑(mvp J X) - 1 / (↑X + ↑(x + y) ^ 2))‖ ≤ 4 * (↑J + 1) ^ 2 / (X * mvp J X) + 4 * (↑J + 1) ^ 2 / (X * mvp J X)
    rw [← mul_two, ← div_le_iff₀ two_pos, ← Complex.norm_two, ← norm_div] at h1
    --> h1 : ‖(… + …) / 2‖ ≤ 4 * (↑J + 1) ^ 2 / (X * mvp J X)
    rw [← Real.norm_eq_abs, ← Complex.norm_real]
    --> ⊢ ‖↑(… - …)‖ ≤ 4 * (↑J + 1) ^ 2 / (X * mvp J X)
    push_cast at h1 ⊢
    --> h1 : ‖(kp a b J (-(↑x - ↑y) ^ 2) / ↑(mvp J X) - 1 / (↑X + (↑x - ↑y) ^ 2) + (kp a b J (-(↑x + ↑y) ^ 2) / ↑(mvp J X) - 1 / (↑X + (↑x + ↑y) ^ 2))) / 2‖ ≤ 4 * (↑J + 1) ^ 2 / (X * mvp J X)
    --> ⊢ ‖∑ x_1 ∈ range J, (∑ x ∈ range J, ↑(kmat a b J x_1 x) / (↑b ^ J * ↑(mvp J X)) * ↑y ^ (2 * x)) * ↑x ^ (2 * x_1) - (1 / (↑X + (↑x - ↑y) ^ 2) + 1 / (↑X + (↑x + ↑y) ^ 2)) / 2‖ ≤ 4 * (↑J + 1) ^ 2 / (X * mvp J X)
    rw [ex]; /-> ⊢ ‖(kp a b J (-(↑x - ↑y) ^ 2) + kp a b J (-(↑x + ↑y) ^ 2)) / 2 / ↑(mvp J X) - …‖ ≤ 4 * (↑J + 1) ^ 2 / (X * mvp J X) -/ exact le_trans (le_of_eq (congrArg _ (by ring))) h1
  --> y : ℝ;  hy : |y| ≤ 1;  m : ℕ;  hm : m < J  ⊢ |∑ n ∈ range J, … * y ^ (2 * n)| ≤ … / mvp J X
  · rw [← Real.norm_eq_abs, ← Complex.norm_real]
    --> ⊢ ‖↑(∑ n ∈ range J, …)‖ ≤ …
    push_cast
    --> ⊢ ‖∑ x ∈ range J, ↑(kmat a b J m x) / (↑b ^ J * ↑(mvp J X)) * ↑y ^ (2 * x)‖ ≤ …
    refine cauchy_bound (c := fun m => ∑ n ∈ range J, kmat a b J m n / ((b : ℂ) ^ J * (mvp J X : ℝ)) * y ^ (2*n)) (fun x hx => ?_) hm
    --> x : ℂ;  hx : ‖x‖ = 1
    --> ⊢ ‖∑ m ∈ range J, (∑ n ∈ range J, ↑(kmat a b J m n) / (↑b ^ J * ↑(mvp J X)) * ↑y ^ (2 * n)) * x ^ (2 * m)‖ ≤ …
    have h1 := norm_add_le_of_le (kp_stadium (J := J) hb hx (y := -y) (by rwa [abs_neg]) hX) (kp_stadium (J := J) hb hx hy hX)
    --> h1 : ‖kp a b J (-(x + ↑(-y)) ^ 2) + kp a b J (-(x + ↑y) ^ 2)‖ ≤ 4 * (↑J + 1) ^ 4 * max 3 ((2 + X + √(X * X + 4 * X)) / 2) ^ (J + 1) + 4 * (↑J + 1) ^ 4 * max 3 ((2 + X + √(X * X + 4 * X)) / 2) ^ (J + 1)
    rw [Complex.ofReal_neg, ← sub_eq_add_neg] at h1
    --> h1 : ‖kp a b J (-(x - ↑y) ^ 2) + kp a b J (-(x + ↑y) ^ 2)‖ ≤ …
    rw [ex, norm_div, norm_div, Complex.norm_real, Real.norm_of_nonneg Z0.le, Complex.norm_two]
    --> ⊢ ‖kp a b J (-(x - ↑y) ^ 2) + kp a b J (-(x + ↑y) ^ 2)‖ / 2 / mvp J X ≤ …
    gcongr; /-> ⊢ ‖kp a b J (-(x - ↑y) ^ 2) + kp a b J (-(x + ↑y) ^ 2)‖ / 2 ≤ 4 * (↑J + 1) ^ 4 * max 3 ((2 + X + √(X * X + 4 * X)) / 2) ^ (J + 1) -/ linarith
  --> m n : ℕ  ⊢ |↑(kmat a b J m n) / (↑b ^ J * mvp J X)| ≤ (2 + max 4 X) ^ J / mvp J X
  · have y0 : 0 ≤ max 4 X := by positivity
    rcases le_or_gt J (m + n) with h | h
    --> h : J ≤ m + n
    · simp [kmat, kint_zero h]; /-> ⊢ 0 ≤ (2 + max 4 X) ^ J / mvp J X -/ positivity
    --> h : m + n < J
    have hm : Monotone fun j => sint a b J j * max 4 X ^ j + b ^ J * ∑ i ∈ range j, ((J+i).choose (2*i) : ℝ) * max 4 X ^ i := by
      refine monotone_nat_of_le_succ fun j => ?_
      --> j : ℕ
      --> ⊢ … ≤ ↑(sint a b J (j + 1)) * max 4 X ^ (j + 1) + ↑b ^ J * ∑ i ∈ range (j + 1), ↑((J + i).choose (2 * i)) * max 4 X ^ i
      have : (sint a b J j : ℝ) = b ^ J * (J+j).choose (2*j) + X * sint a b J (j+1) := by
        have : (b * sint a b J j : ℝ) = b * b ^ J * (J+j).choose (2*j) + a * sint a b J (j+1) := by exact_mod_cast sint_rec a b J j
        rw [hX]; field_simp; /-> ⊢ ↑(sint a b J j) * ↑b = ↑b ^ J * ↑((J + j).choose (2 * j)) * ↑b + ↑a * ↑(sint a b J (j + 1)) -/ linarith
      rw [this, sum_range_succ, pow_succ]
      --> ⊢ (↑b ^ J * ↑((J + j).choose (2 * j)) + X * ↑(sint a b J (j + 1))) * max 4 X ^ j + … ≤ ↑(sint a b J (j + 1)) * (max 4 X ^ j * max 4 X) + ↑b ^ J * (∑ x ∈ range j, ↑((J + x).choose (2 * x)) * max 4 X ^ x + ↑((J + j).choose (2 * j)) * max 4 X ^ j)
      linarith [mul_le_mul_of_nonneg_left (le_max_right 4 X) (show 0 ≤ sint a b J (j+1) * max 4 X ^ j by positivity)]
    have h1 := hm (show m + n + 1 ≤ J + 1 by omega)
    --> h1 : (fun j => ↑(sint a b J j) * max 4 X ^ j + ↑b ^ J * ∑ i ∈ range j, ↑((J + i).choose (2 * i)) * max 4 X ^ i) (m + n + 1) ≤ (fun j => ↑(sint a b J j) * max 4 X ^ j + ↑b ^ J * ∑ i ∈ range j, ↑((J + i).choose (2 * i)) * max 4 X ^ i) (J + 1)
    simp only [sint_zero (Nat.lt_succ_self J), Nat.cast_zero, zero_mul, zero_add] at h1
    --> h1 : ↑(sint a b J (m + n + 1)) * max 4 X ^ (m + n + 1) + ↑b ^ J * ∑ i ∈ range (m + n + 1), … ≤ ↑b ^ J * ∑ i ∈ range (J + 1), …
    rw [← div_div, abs_div, abs_of_pos Z0]; gcongr
    --> ⊢ |↑(kmat a b J m n) / ↑b ^ J| ≤ (2 + max 4 X) ^ J
    rw [abs_div, abs_of_pos (a := (b : ℝ) ^ J) (by positivity), div_le_iff₀' (by positivity)]
    --> ⊢ |↑(kmat a b J m n)| ≤ ↑b ^ J * (2 + max 4 X) ^ J
    calc _ = (sint a b J (m+n+1) : ℝ) * (2*(m+n)).choose (2*m) := by simp [kmat, kint, abs_mul]
      _ ≤ sint a b J (m+n+1) * max 4 X ^ (m+n+1) := by
        gcongr
        --> ⊢ ↑((2 * (m + n)).choose (2 * m)) ≤ max 4 X ^ (m + n + 1)
        calc _ ≤ (2:ℝ) ^ (2*(m+n)) := by exact_mod_cast Nat.choose_le_two_pow _ _
          _ ≤ _ := by rw [pow_mul]; /-> ⊢ (2 ^ 2) ^ (m + n) ≤ max 4 X ^ (m + n + 1) -/ exact (pow_le_pow_left₀ (by norm_num) (by norm_num) _).trans (pow_le_pow_right₀ (a := max 4 X) (by norm_num) (Nat.le_succ _))
      _ ≤ b ^ J * mvp J (max 4 X) := le_trans (le_add_of_nonneg_right (by positivity)) h1
      _ ≤ _ := by gcongr; /-> ⊢ mvp J (max 4 X) ≤ (2 + max 4 X) ^ J -/ exact mvp_le y0 J
  --> m n : ℕ  ⊢ ↑(kmat a b J m n) / (↑b ^ J * mvp J X) = ↑(kmat a b J n m) / (↑b ^ J * mvp J X)
  · simp only [kmat, add_comm n m]
    --> ⊢ ↑(kint a b J (m + n) * ↑((2 * (m + n)).choose (2 * m))) / (↑b ^ J * mvp J X) = ↑(kint a b J (m + n) * ↑((2 * (m + n)).choose (2 * n))) / (↑b ^ J * mvp J X)
    rw [Nat.choose_symm_of_eq_add (mul_add 2 m n)]

end LL
end

noncomputable section
namespace LL
open Real Finset

/-! ## The errors from the polynomial kernel and from rounding the moments of the interval -/

def ev (M : ℕ) (c : ℕ → ℝ) (x : ℝ) : ℝ := ∑ m ∈ range M, c m * x ^ (2*m)

/-- A Hankel matrix times a vector. -/
def hk {R : Type} [CommRing R] (M : ℕ) (h c : ℕ → R) (i : ℕ) : R := ∑ j ∈ range M, h (i + j) * c j

def mul {R : Type} [CommRing R] (J : ℕ) (A : ℕ → ℕ → R) (F : ℕ → R) (m : ℕ) : R := ∑ n ∈ range J, A m n * F n

def dot {R : Type} [CommRing R] (J : ℕ) (u v : ℕ → R) : R := ∑ n ∈ range J, u n * v n

@[fun_prop] lemma ev_cont (M c) : Continuous (ev M c) := by unfold ev; /-> ⊢ Continuous fun x => ∑ m ∈ range M, c m * x ^ (2 * m) -/ fun_prop

variable {l β ε η A1 A2 C V : ℝ} {M J : ℕ} {c c' h v : ℕ → ℝ} {A : ℕ → ℕ → ℝ}

lemma sum_bound {u v : ℕ → ℝ} {a b : ℝ} (hu : ∀ n < J, |u n| ≤ a) (hv : ∀ n < J, |v n| ≤ b) :
    |∑ n ∈ range J, u n * v n| ≤ J * (a * b) := by
  refine (abs_sum_le_sum_abs _ _).trans ((sum_le_card_nsmul _ _ (a * b) fun n hn => ?_).trans (by simp))
  --> n : ℕ;  hn : n ∈ range J  ⊢ |u n * v n| ≤ a * b
  rw [mem_range] at hn
  --> hn : n < J
  rw [abs_mul]; /-> ⊢ |u n| * |v n| ≤ a * b -/ exact mul_le_mul (hu n hn) (hv n hn) (abs_nonneg _) ((abs_nonneg _).trans (hu n hn))

lemma ev_bound (hc : ∀ m < M, |c m| ≤ C) {x : ℝ} (hx : |x| ≤ 1) : |ev M c x| ≤ M * C := by
  have := sum_bound hc (v := fun m => x ^ (2*m)) (b := 1) fun n _ => by rw [abs_pow]; /-> n : ℕ;  x✝ : n < M  ⊢ |x| ^ (2 * n) ≤ 1 -/ exact pow_le_one₀ (abs_nonneg _) hx
  --> this : |∑ n ∈ range M, c n * x ^ (2 * n)| ≤ ↑M * (C * 1)
  rwa [mul_one] at this

lemma Sea.bound2 (s : Sea l β) (hc : ∀ m < M, |c m| ≤ C) {g : ℝ → ℝ} {a : ℝ} (hg : ∀ x, |x| ≤ 1 → |g x| ≤ a) :
    |av l β fun x => g x * ev M c x| ≤ 2 * l / π * (a * (M * C)) := s.bound fun x hx => by
  --> ⊢ |g x * ev M c x| ≤ a * (↑M * C)
  rw [abs_mul]; /-> ⊢ |g x| * |ev M c x| ≤ a * (↑M * C) -/ exact mul_le_mul (hg x hx) (ev_bound hc hx) (abs_nonneg _) ((abs_nonneg _).trans (hg x hx))

lemma Sea.bound1 (s : Sea l β) {f g : ℝ → ℝ} {a N : ℝ} (hN : (av l β fun x => |f x|) ≤ N) (hg : ∀ x, |x| ≤ 1 → |g x| ≤ a)
    (cf : Continuous f) (cg : Continuous g) : |av l β fun x => g x * f x| ≤ a * N := by
  have h : ∀ x ∈ Set.Icc (-β) β, |g x * f x| ≤ a * |f x| := fun x hx => by
    --> x : ℝ;  hx : x ∈ Set.Icc (-β) β  ⊢ |g x * f x| ≤ a * |f x|
    rw [abs_mul]; gcongr; /-> ⊢ |g x| ≤ a -/ exact hg x ((abs_le.2 hx).trans s.b1)
  have h1 := s.mono fun x hx => (abs_le.1 (h x hx)).2
  --> h1 : (av l β fun x => g x * f x) ≤ av l β fun x => a * |f x|
  have h2 := s.mono (f := fun x => -a * |f x|) (g := fun x => g x * f x) fun x hx => by linarith [(abs_le.1 (h x hx)).1]
  --> h2 : (av l β fun x => -a * |f x|) ≤ av l β fun x => g x * f x
  rw [av_mul] at h1 h2
  --> h1 : (av l β fun x => g x * f x) ≤ a * av l β fun x => |f x|
  --> h2 : (-a * av l β fun x => |f x|) ≤ av l β fun x => g x * f x
  have := mul_le_mul_of_nonneg_left hN ((abs_nonneg _).trans (hg 0 (by simp)))
  --> this : (a * av l β fun x => |f x|) ≤ a * N
  rw [abs_le]; /-> ⊢ (-(a * N) ≤ av l β fun x => g x * f x) ∧ (av l β fun x => g x * f x) ≤ a * N -/ constructor <;> linarith

lemma dot_mom (J v) {f : ℝ → ℝ} (hf : Continuous f) : dot J v (mom l β f) = av l β fun x => ev J v x * f x := by
  simp only [dot, mom]
  --> ⊢ (∑ n ∈ range J, v n * av l β fun x => x ^ (2 * n) * f x) = av l β fun x => ev J v x * f x
  rw [av_sum _ (by fun_prop)]; /-> ⊢ (av l β fun x => ∑ i ∈ range J, v i * (x ^ (2 * i) * f x)) = av l β fun x => ev J v x * f x -/ simp only [ev, sum_mul, mul_assoc]

lemma mom_ev (n) : mom l β (ev M c) n = hk M (mom l β fun _ => 1) c n := by
  simp only [hk, mom, mul_comm _ (c _)]
  --> ⊢ (av l β fun x => x ^ (2 * n) * ev M c x) = ∑ j ∈ range M, c j * av l β fun x => x ^ (2 * (n + j)) * 1
  rw [av_sum _ (by fun_prop)]; simp only [ev, mul_sum]
  --> ⊢ (av l β fun x => ∑ i ∈ range M, x ^ (2 * n) * (c i * x ^ (2 * i))) = av l β fun x => ∑ i ∈ range M, c i * (x ^ (2 * (n + i)) * 1)
  congr 1; ext x; /-> x : ℝ  ⊢ ∑ i ∈ range M, x ^ (2 * n) * (c i * x ^ (2 * i)) = ∑ i ∈ range M, c i * (x ^ (2 * (n + i)) * 1) -/ exact sum_congr rfl fun m _ => by ring

lemma mom_one (n) : mom l β (fun _ => 1) n = 2 * l * β / π * (β ^ 2) ^ n / (2 * n + 1) := by
  simp only [mom, av, mul_one, integral_pow, Odd.neg_pow (odd_two_mul_add_one n)]
  --> ⊢ l / π * ((β ^ (2 * n + 1) - -β ^ (2 * n + 1)) / (↑(2 * n) + 1)) = 2 * l * β / π * (β ^ 2) ^ n / (2 * ↑n + 1)
  push_cast; /-> ⊢ l / π * ((β ^ (2 * n + 1) - -β ^ (2 * n + 1)) / (2 * ↑n + 1)) = 2 * l * β / π * (β ^ 2) ^ n / (2 * ↑n + 1) -/ ring

/-- `h` stands for the moments of the interval. -/
def HilApp (l β : ℝ) (L : ℕ) (h : ℕ → ℝ) (ε : ℝ) : Prop := ∀ n < L, |h n - mom l β (fun _ => 1) n| ≤ ε

lemma HilApp.mono {L L'} (H : HilApp l β L h ε) (hL : L' ≤ L) : HilApp l β L' h ε := fun n hn => H n (hn.trans_le hL)

lemma HilApp.err (H : HilApp l β (J + M) h ε) (hc : ∀ m < M, |c m| ≤ C) :
    ∀ n < J, |hk M h c n - mom l β (ev M c) n| ≤ ε * (M * C) := by
  intro n hn
  --> n : ℕ;  hn : n < J
  rw [mom_ev, mul_left_comm]; simp only [hk, ← sum_sub_distrib, ← sub_mul]
  --> ⊢ |∑ x ∈ range M, (h (n + x) - mom l β (fun x => 1) (n + x)) * c x| ≤ ↑M * (ε * C)
  exact sum_bound (fun j hj => H _ (by omega)) hc

lemma HilApp.size (H : HilApp l β (J + M) h ε) (s : Sea l β) (hc : ∀ m < M, |c m| ≤ C) :
    ∀ n < J, |hk M h c n| ≤ M * ((2 * l / π + ε) * C) := by
  refine fun n hn => sum_bound (fun j hj => ?_) hc
  --> n : ℕ;  hn : n < J;  j : ℕ;  hj : j < M  ⊢ |h (n + j)| ≤ 2 * l / π + ε
  have : |mom l β (fun _ => 1) (n + j)| ≤ 2 * l / π * 1 := s.bound fun x hx => by
    --> x : ℝ;  hx : |x| ≤ 1  ⊢ |x ^ (2 * (n + j)) * (fun x => 1) x| ≤ 1
    rw [mul_one, abs_pow]; /-> ⊢ |x| ^ (2 * (n + j)) ≤ 1 -/ exact pow_le_one₀ (abs_nonneg _) hx
  --> this : |mom l β (fun x => 1) (n + j)| ≤ 2 * l / π * 1
  linarith [(abs_sub_abs_le_abs_sub _ _).trans (H (n + j) (by omega))]

lemma HilApp.pair (H : HilApp l β (J + M) h ε) (hc : ∀ m < M, |c m| ≤ C) (hv : ∀ m < J, |v m| ≤ V) :
    |dot J v (hk M h c) - av l β fun x => ev J v x * ev M c x| ≤ J * (V * (ε * (M * C))) := by
  rw [← dot_mom _ _ (ev_cont _ _)]; simp only [dot, ← sum_sub_distrib, ← mul_sub]
  --> ⊢ |∑ x ∈ range J, v x * (hk M h c x - mom l β (ev M c) x)| ≤ ↑J * (V * (ε * (↑M * C)))
  exact sum_bound hv (H.err hc)

lemma KerApp.size (K : KerApp (l ^ 2) J A η A1 A2) (s : Sea l β) (H : HilApp l β (J + M) h ε) (hc : ∀ m < M, |c m| ≤ C) :
    ∀ m < J, |mul J A (hk M h c) m| ≤ 2 * l / π * (A1 * (M * C)) + J * (A2 * (ε * (M * C))) := by
  intro m hm
  --> m : ℕ;  hm : m < J
  have h1 := (abs_sub_abs_le_abs_sub _ _).trans (H.pair hc fun n _ => K.ent m n)
  --> h1 : |dot J (A m) (hk M h c)| - |av l β fun x => ev J (A m) x * ev M c x| ≤ ↑J * (A2 * (ε * (↑M * C)))
  have h2 := s.bound2 hc (g := ev J (A m)) fun y hy => K.row y hy m hm
  --> h2 : |av l β fun x => ev J (A m) x * ev M c x| ≤ 2 * l / π * (A1 * (↑M * C))
  change |dot J (A m) (hk M h c)| ≤ _
  --> ⊢ |dot J (A m) (hk M h c)| ≤ 2 * l / π * (A1 * (↑M * C)) + ↑J * (A2 * (ε * (↑M * C)))
  linarith

lemma KerApp.err (K : KerApp (l ^ 2) J A η A1 A2) (s : Sea l β) (H : HilApp l β (J + M) h ε) (hc : ∀ m < M, |c m| ≤ C)
    {N : ℝ} (hN : (av l β fun x => |ev M c x|) ≤ N) :
    ∀ x, |x| ≤ 1 → |ev J (mul J A (hk M h c)) x - Kop l β (ev M c) x| ≤ η * N + J * (A1 * (ε * (M * C))) := by
  intro x hx
  --> x : ℝ;  hx : |x| ≤ 1
  have hl := s.l0
  --> hl : 0 < l
  have tr : ∀ F, ev J (mul J A F) x = dot J (fun n => ev J (A n) x) F := fun F => by
    --> F : ℕ → ℝ  ⊢ ev J (mul J A F) x = dot J (fun n => ev J (A n) x) F
    simp only [ev, mul, dot, sum_mul]; rw [sum_comm]
    --> ⊢ ∑ y ∈ range J, ∑ x_1 ∈ range J, A x_1 y * F y * x ^ (2 * x_1) = ∑ n ∈ range J, ∑ i ∈ range J, A n i * x ^ (2 * i) * F n
    exact sum_congr rfl fun m _ => sum_congr rfl fun n _ => by rw [K.symm]; /-> m : ℕ;  x✝¹ : m ∈ range J;  n : ℕ;  x✝ : n ∈ range J  ⊢ A m n * F m * x ^ (2 * n) = A m n * x ^ (2 * n) * F m -/ ring
  have h1 := H.pair hc (v := fun n => ev J (A n) x) (K.row x hx)
  --> h1 : |dot J (fun n => ev J (A n) x) (hk M h c) - av l β fun x_1 => ev J (fun n => ev J (A n) x) x_1 * ev M c x_1| ≤ ↑J * (A1 * (ε * (↑M * C)))
  have c1 : Continuous fun y => 1 / (l ^ 2 + (x - y) ^ 2) := continuous_const.div (by fun_prop) fun y => by positivity
  have c2 : Continuous fun y => 1 / (l ^ 2 + (x + y) ^ 2) := continuous_const.div (by fun_prop) fun y => by positivity
  have e1 : av l β (fun y => 1 / (l ^ 2 + (x - y) ^ 2) * ev M c y) = Kop l β (ev M c) x := by
    rw [av, ← intervalIntegral.integral_const_mul, Kop]; congr 1; ext y; unfold LL.ker; /-> y : ℝ  ⊢ l / π * (1 / (l ^ 2 + (x - y) ^ 2) * ev M c y) = l / (π * (l ^ 2 + (x - y) ^ 2)) * ev M c y -/ field_simp
  have e2 : av l β (fun y => 1 / (l ^ 2 + (x + y) ^ 2) * ev M c y) = Kop l β (ev M c) x := by
    have := intervalIntegral.integral_comp_neg (a := -β) (b := β) fun y => 1 / (l ^ 2 + (x - y) ^ 2) * ev M c y
    --> this : ∫ (x_1 : ℝ) in -β..β, 1 / (l ^ 2 + (x - -x_1) ^ 2) * ev M c (-x_1) = ∫ (x_1 : ℝ) in -β..- -β, 1 / (l ^ 2 + (x - x_1) ^ 2) * ev M c x_1
    rw [neg_neg] at this
    --> this : … = ∫ (x_1 : ℝ) in -β..β, …
    rw [← e1, av, av, ← this]; /-> ⊢ l / π * ∫ (x_1 : ℝ) in -β..β, 1 / (l ^ 2 + (x + x_1) ^ 2) * ev M c x_1 = l / π * ∫ (x_1 : ℝ) in -β..β, 1 / (l ^ 2 + (x - -x_1) ^ 2) * ev M c (-x_1) -/ simp [ev]
  have h2 := s.bound1 hN (g := fun y => ev J (fun n => ev J (A n) x) y - 2⁻¹ * (1 / (l ^ 2 + (x - y) ^ 2) + 1 / (l ^ 2 + (x + y) ^ 2))) (a := η)
    (fun y hy => by rw [inv_mul_eq_div]; convert K.ker x y hx hy using 3; /-> y : ℝ;  hy : |y| ≤ 1  ⊢ ev J (fun n => ev J (A n) x) y = ∑ m ∈ range J, (∑ n ∈ range J, A m n * y ^ (2 * n)) * x ^ (2 * m) -/ exact (tr fun n => y ^ (2*n)).symm)
    (ev_cont M c) ((ev_cont _ _).fun_sub (continuous_const.fun_mul (c1.fun_add c2)))
  --> h2 : |av l β fun x_1 => (ev J (fun n => ev J (A n) x) x_1 - 2⁻¹ * (1 / (l ^ 2 + (x - x_1) ^ 2) + 1 / (l ^ 2 + (x + x_1) ^ 2))) * ev M c x_1| ≤ η * N
  simp only [sub_mul, mul_assoc (2⁻¹ : ℝ), add_mul] at h2
  --> h2 : |av l β fun x_1 => ev J (fun n => ev J (A n) x) x_1 * ev M c x_1 - 2⁻¹ * (1 / (l ^ 2 + (x - x_1) ^ 2) * ev M c x_1 + 1 / (l ^ 2 + (x + x_1) ^ 2) * ev M c x_1)| ≤ η * N
  have c3 := c1.fun_mul (ev_cont M c)
  --> c3 : Continuous fun i => 1 / (l ^ 2 + (x - i) ^ 2) * ev M c i
  have c4 := c2.fun_mul (ev_cont M c)
  --> c4 : Continuous fun i => 1 / (l ^ 2 + (x + i) ^ 2) * ev M c i
  rw [av_sub (by fun_prop) (continuous_const.fun_mul (c3.fun_add c4)), av_mul, av_add c3 c4, e1, e2] at h2
  --> h2 : |(av l β fun x_1 => …) - 2⁻¹ * (Kop l β (ev M c) x + Kop l β (ev M c) x)| ≤ η * N
  rw [tr]
  --> ⊢ |dot J (fun n => ev J (A n) x) (hk M h c) - Kop l β (ev M c) x| ≤ η * N + ↑J * (A1 * (ε * (↑M * C)))
  rw [abs_le] at h1 h2 ⊢
  --> h1 : (-(↑J * (A1 * (ε * (↑M * C)))) ≤ …) ∧ (dot J (fun n => ev J (A n) x) (hk M h c) - av l β fun x_1 => ev J (fun n => ev J (A n) x) x_1 * ev M c x_1) ≤ ↑J * (A1 * (ε * (↑M * C)))
  --> h2 : -(η * N) ≤ … ∧ (av l β fun x_1 => ev J (fun n => ev J (A n) x) x_1 * ev M c x_1) - 2⁻¹ * (Kop l β (ev M c) x + Kop l β (ev M c) x) ≤ η * N
  --> ⊢ -(η * N + ↑J * (A1 * (ε * (↑M * C)))) ≤ … ∧ dot J (fun n => ev J (A n) x) (hk M h c) - Kop l β (ev M c) x ≤ η * N + ↑J * (A1 * (ε * (↑M * C)))
  constructor <;> linarith [h1.1, h1.2, h2.1, h2.2]

lemma lagr_error {U : ℝ} (s : Sea l β) (H : HilApp l β (J + M) h ε) (hc : ∀ m < M, |c m| ≤ C) (hc' : ∀ m < M, |c' m| ≤ C)
    (hv : ∀ m < J, |v m| ≤ V) (hU : ∀ x, |x| ≤ 1 → |ev J v x - Kop l β (ev M c) x| ≤ U) {e : ℕ} (he : e < J) (hM : M ≤ J)
    {N : ℝ} (hN : (av l β fun x => |ev M c' x|) ≤ N) :
    |lagr l β e (ev M c) (ev M c') - (hk M h c e + hk M h c' 0 - dot M c (hk M h c') + dot J v (hk M h c'))| ≤
      ε * (M * C) * (2 + M * C + J * V) + U * N := by
  have := s.cont (ev_cont M c)
  --> this : Continuous (Kop l β (ev M c))
  have h1 := H.err hc e he
  --> h1 : |hk M h c e - mom l β (ev M c) e| ≤ ε * (↑M * C)
  have h2 := H.err hc' 0 (by omega)
  --> h2 : |hk M h c' 0 - mom l β (ev M c') 0| ≤ ε * (↑M * C)
  have h3 := (H.mono (Nat.add_le_add_right hM M)).pair hc' hc
  --> h3 : |dot M c (hk M h c') - av l β fun x => ev M c x * ev M c' x| ≤ ↑M * (C * (ε * (↑M * C)))
  have h4 := H.pair hc' hv
  --> h4 : |dot J v (hk M h c') - av l β fun x => ev J v x * ev M c' x| ≤ ↑J * (V * (ε * (↑M * C)))
  have h5 := s.bound1 hN hU (ev_cont M c') (by fun_prop)
  --> h5 : |av l β fun x => (ev J v x - Kop l β (ev M c) x) * ev M c' x| ≤ U * N
  simp only [sub_mul, mul_comm (Kop _ _ _ _)] at h5
  --> h5 : |av l β fun x => ev J v x * ev M c' x - ev M c' x * Kop l β (ev M c) x| ≤ U * N
  rw [av_sub] at h5
  --> h5 : |(av l β fun x => ev J v x * ev M c' x) - av l β fun x => ev M c' x * Kop l β (ev M c) x| ≤ U * N
  rw [abs_le] at *
  --> h1 : -(ε * (↑M * C)) ≤ hk M h c e - mom l β (ev M c) e ∧ hk M h c e - mom l β (ev M c) e ≤ ε * (↑M * C)
  --> h2 : -(ε * (↑M * C)) ≤ hk M h c' 0 - mom l β (ev M c') 0 ∧ hk M h c' 0 - mom l β (ev M c') 0 ≤ ε * (↑M * C)
  --> h3 : (-(↑M * (C * (ε * (↑M * C)))) ≤ …) ∧ (dot M c (hk M h c') - av l β fun x => ev M c x * ev M c' x) ≤ ↑M * (C * (ε * (↑M * C)))
  --> h4 : (-(↑J * (V * (ε * (↑M * C)))) ≤ …) ∧ (dot J v (hk M h c') - av l β fun x => ev J v x * ev M c' x) ≤ ↑J * (V * (ε * (↑M * C)))
  --> h5 : (-(U * N) ≤ …) ∧ ((av l β fun x => ev J v x * ev M c' x) - av l β fun x => ev M c' x * Kop l β (ev M c) x) ≤ U * N
  --> ⊢ -(… + U * N) ≤ lagr l β e (ev M c) (ev M c') - (hk M h c e + hk M h c' 0 - dot M c (hk M h c') + dot J v (hk M h c')) ∧ lagr l β e (ev M c) (ev M c') - (hk M h c e + hk M h c' 0 - dot M c (hk M h c') + dot J v (hk M h c')) ≤ ε * (↑M * C) * (2 + ↑M * C + ↑J * V) + U * N
  unfold lagr
  --> ⊢ … ≤ ((mom l β (ev M c) e + mom l β (ev M c') 0 - av l β fun x => ev M c x * ev M c' x) + av l β fun x => ev M c' x * Kop l β (ev M c) x) - … ∧ ((mom l β (ev M c) e + mom l β (ev M c') 0 - av l β fun x => ev M c x * ev M c' x) + av l β fun x => ev M c' x * Kop l β (ev M c) x) - … ≤ …
  constructor <;> linarith [h1.1, h1.2, h2.1, h2.2, h3.1, h3.2, h4.1, h4.2, h5.1, h5.2]

lemma ev_resid {e : ℕ} (he : e < M) {r : ℕ → ℝ} (hr : ∀ m, r m = v m - c m + if m = e then 1 else 0) (x) :
    ev M r x = ev M v x - ev M c x + x ^ (2*e) := by simp [ev, hr, add_mul, sub_mul, sum_add_distrib, he]

/-- A trial function with a small residual is not large, even if its coefficients are. -/
lemma mass_bound {U : ℝ} (s : Sea l β) {e : ℕ} (he : e < M) {r : ℕ → ℝ} (hr : ∀ m, r m = v m - c m + if m = e then 1 else 0)
    (hU : ∀ x, |x| ≤ 1 → |ev M v x - Kop l β (ev M c) x| ≤ η * (av l β fun x => |ev M c x|) + U) (h0 : U ≤ 1)
    (hη : 2 * (2 * l / π * η) ≤ slack l 1) (hR : (av l β fun x => ev M r x ^ 2) ≤ 2 * l / π) :
    (av l β fun x => |ev M c x|) ≤ 8 * (2 * l / π) / slack l 1 := by
  have := ker_cont s.l0
  --> this : Continuous (ker l)
  have c1 := s.cont (ev_cont M c).abs
  --> c1 : Continuous (Kop l β fun x => |ev M c x|)
  have c2 := s.cont (f := fun _ => 1) continuous_const
  --> c2 : Continuous (Kop l β fun x => 1)
  have N0 : 0 ≤ av l β fun x => |ev M c x| := by simpa using s.sq fun x => √|ev M c x|
  have h1 : (av l β fun x => 1 * Kop l β (fun y => |ev M c y|) x) ≤ (1 - slack l 1) * av l β fun x => |ev M c x| := by
    rw [s.symm (g := fun _ => 1) (ev_cont M c).abs continuous_const, ← av_mul]
    --> ⊢ (av l β fun x => |ev M c x| * Kop l β (fun x => 1) x) ≤ av l β fun x => (1 - slack l 1) * |ev M c x|
    exact s.mono fun x hx => by simp only [Kop, mul_one]; rw [mul_comm]; gcongr; /-> x : ℝ;  hx : x ∈ Set.Icc (-β) β  ⊢ ∫ (y : ℝ) in -β..β, ker l (x - y) ≤ 1 - slack l 1 -/ exact s.mass hx
  generalize hN : (av l β fun x => |ev M c x|) = N at *
  --> N : ℝ;  hN : (av l β fun x => |ev M c x|) = N
  --> hU : ∀ (x : ℝ), |x| ≤ 1 → |ev M v x - Kop l β (ev M c) x| ≤ η * N + U;  N0 : 0 ≤ N
  --> h1 : (av l β fun x => 1 * Kop l β (fun y => |ev M c y|) x) ≤ (1 - slack l 1) * N
  --> ⊢ N ≤ 8 * (2 * l / π) / slack l 1
  have U0 := (abs_nonneg _).trans (hU 0 (by simp))
  --> U0 : 0 ≤ η * N + U
  have h2 : (av l β fun x => |ev M c x|) ≤ av l β fun x => 1 * Kop l β (fun y => |ev M c y|) x + ev M r x ^ 2 + (η * N + 3) := by
    refine s.mono fun x hx => ?_
    --> x : ℝ;  hx : x ∈ Set.Icc (-β) β
    --> ⊢ |ev M c x| ≤ 1 * Kop l β (fun y => |ev M c y|) x + ev M r x ^ 2 + (η * N + 3)
    have hx := (abs_le.2 hx).trans s.b1
    --> hx : |x| ≤ 1
    have a1 : |Kop l β (ev M c) x| ≤ Kop l β (fun y => |ev M c y|) x :=
      (intervalIntegral.abs_integral_le_integral_abs (neg_le_self s.b0)).trans (by simp [Kop, abs_mul, abs_of_pos (ker_pos s.l0 _)])
    have a2 := hU x hx
    --> a2 : |ev M v x - Kop l β (ev M c) x| ≤ η * N + U
    have a3 : |x ^ (2*e)| ≤ 1 := by rw [abs_pow]; /-> ⊢ |x| ^ (2 * e) ≤ 1 -/ exact pow_le_one₀ (abs_nonneg _) hx
    rw [abs_le] at a1 a2 a3 ⊢
    --> a1 : -Kop l β (fun y => |ev M c y|) x ≤ Kop l β (ev M c) x ∧ Kop l β (ev M c) x ≤ Kop l β (fun y => |ev M c y|) x
    --> a2 : -(η * N + U) ≤ ev M v x - Kop l β (ev M c) x ∧ ev M v x - Kop l β (ev M c) x ≤ η * N + U
    --> a3 : -1 ≤ x ^ (2 * e) ∧ x ^ (2 * e) ≤ 1
    --> ⊢ -(… + (η * N + 3)) ≤ ev M c x ∧ ev M c x ≤ 1 * Kop l β (fun y => |ev M c y|) x + ev M r x ^ 2 + (η * N + 3)
    constructor <;> linarith [a1.1, a1.2, a2.1, a2.2, a3.1, a3.2, ev_resid he hr x, sq_nonneg (ev M r x - 1/2), sq_nonneg (ev M r x + 1/2)]
  have h3 := (le_abs_self _).trans (s.bound (f := fun _ => η * N + 3) fun _ _ => (abs_of_nonneg (by linarith)).le)
  --> h3 : (av l β fun x => η * N + 3) ≤ 2 * l / π * (η * N + 3)
  rw [av_add, av_add, hN] at h2
  --> h2 : N ≤ ((av l β fun x => 1 * Kop l β (fun y => |ev M c y|) x) + av l β fun x => ev M r x ^ 2) + av l β fun x => η * N + 3
  rw [le_div_iff₀ slack_pos]
  --> ⊢ N * slack l 1 ≤ 8 * (2 * l / π)
  linarith [mul_le_mul_of_nonneg_right hη N0]

lemma resid_error {U : ℝ} (s : Sea l β) {e : ℕ} (he : e < M) {r : ℕ → ℝ}
    (hr : ∀ m, r m = v m - c m + if m = e then 1 else 0)
    (hU : ∀ x, |x| ≤ 1 → |ev M v x - Kop l β (ev M c) x| ≤ U) :
    (av l β fun x => resid l β e (ev M c) x ^ 2) ≤ 2 * (av l β fun x => ev M r x ^ 2) + 2 * (2 * l / π * U ^ 2) := by
  have := s.cont (ev_cont M c)
  --> this : Continuous (Kop l β (ev M c))
  have h2 := (le_abs_self _).trans (s.bound (f := fun x => (ev M v x - Kop l β (ev M c) x) ^ 2) (N := U ^ 2) fun x hx => by
    --> x : ℝ;  hx : |x| ≤ 1  ⊢ |(ev M v x - Kop l β (ev M c) x) ^ 2| ≤ U ^ 2
    rw [abs_pow]; gcongr; /-> ⊢ |ev M v x - Kop l β (ev M c) x| ≤ U -/ exact hU x hx)
  --> h2 : (av l β fun x => (ev M v x - Kop l β (ev M c) x) ^ 2) ≤ 2 * l / π * U ^ 2
  have h3 : (av l β fun x => resid l β e (ev M c) x ^ 2) ≤ av l β fun x => 2 * (ev M r x ^ 2 + (ev M v x - Kop l β (ev M c) x) ^ 2) := by
    unfold resid
    --> ⊢ (av l β fun x => (Kop l β (ev M c) x - ev M c x + x ^ (2 * e)) ^ 2) ≤ …
    refine s.mono fun x _ => ?_
    --> x : ℝ;  x✝ : x ∈ Set.Icc (-β) β
    --> ⊢ (Kop l β (ev M c) x - ev M c x + x ^ (2 * e)) ^ 2 ≤ 2 * (ev M r x ^ 2 + (ev M v x - Kop l β (ev M c) x) ^ 2)
    rw [ev_resid he hr]; /-> ⊢ … ≤ 2 * ((ev M v x - ev M c x + x ^ (2 * e)) ^ 2 + (ev M v x - Kop l β (ev M c) x) ^ 2) -/ nlinarith [sq_nonneg (2 * ev M v x - ev M c x + x ^ (2*e) - Kop l β (ev M c) x)]
  rw [av_mul, av_add] at h3
  --> h3 : … ≤ 2 * ((av l β fun x => ev M r x ^ 2) + av l β fun x => (ev M v x - Kop l β (ev M c) x) ^ 2)
  linarith

end LL
end

noncomputable section
namespace LL
open Real Finset

/-! ## Machin's formula in integer arithmetic -/

/-- The sum of `f (a + i)` over `i < 2 ^ d`, as a tree so that the kernel's recursion is shallow. -/
def tsum2 (f : ℕ → ℕ) (d : ℕ) : ℕ → ℕ :=
  Nat.rec f (fun d ih a => Nat.add (ih a) (ih (Nat.add a (Nat.pow 2 d)))) d

lemma tsum2_eq (f : ℕ → ℕ) (d a : ℕ) : tsum2 f d a = ∑ i ∈ range (2 ^ d), f (a + i) := by
  induction d generalizing a with
  --> ⊢ tsum2 f 0 a = ∑ i ∈ range (2 ^ 0), f (a + i)
  | zero => simp [tsum2]
  | succ d ih =>
    --> ih : ∀ (a : ℕ), tsum2 f d a = ∑ i ∈ range (2 ^ d), f (a + i)
    --> ⊢ tsum2 f (d + 1) a = ∑ i ∈ range (2 ^ (d + 1)), f (a + i)
    change tsum2 f d a + tsum2 f d (a + 2 ^ d) = _
    --> ⊢ tsum2 f d a + tsum2 f d (a + 2 ^ d) = ∑ i ∈ range (2 ^ (d + 1)), f (a + i)
    rw [ih, ih, pow_succ, mul_two, sum_range_add]; /-> ⊢ ∑ i ∈ range (2 ^ d), f (a + i) + ∑ i ∈ range (2 ^ d), f (a + 2 ^ d + i) = ∑ x ∈ range (2 ^ d), f (a + x) + ∑ x ∈ range (2 ^ d), f (a + (2 ^ d + x)) -/ simp [add_assoc]

def quarter (q K r : ℕ) : ℕ :=
  tsum2 (fun k => Nat.div (Nat.pow q (Nat.mul 4 (Nat.sub K k))) (Nat.add (Nat.mul 4 k) r)) (K.log2 + 1) 0

lemma quarter_err {q K r : ℕ} (hq : 0 < q) (hK : 0 < K) (hr : 0 < r) :
    |∑ k ∈ range K, (q : ℝ)⁻¹ ^ (4 * k + r) / (4 * k + r) - quarter q K r / (q : ℝ) ^ (4 * K + r)| ≤ K / (q : ℝ) ^ (4 * K) := by
  have h1 : quarter q K r = ∑ k ∈ range K, q ^ (4 * (K - k)) / (4 * k + r) := by
    rw [quarter, tsum2_eq]; simp only [zero_add]
    --> ⊢ ∑ x ∈ range (2 ^ (K.log2 + 1)), (q.pow (Nat.mul 4 (K.sub x))).div ((Nat.mul 4 x).add r) = …
    refine (sum_subset (range_mono Nat.lt_log2_self.le) fun k _ hk => ?_).symm
    --> k : ℕ;  x✝ : k ∈ range (2 ^ (K.log2 + 1));  hk : k ∉ range K
    --> ⊢ (q.pow (Nat.mul 4 (K.sub k))).div ((Nat.mul 4 k).add r) = 0
    rw [mem_range, not_lt] at hk
    --> hk : K ≤ k
    change q ^ (4 * (K - k)) / (4 * k + r) = 0
    rw [Nat.sub_eq_zero_of_le hk]; /-> ⊢ q ^ (4 * 0) / (4 * k + r) = 0 -/ exact Nat.div_eq_of_lt (by simp; /-> ⊢ 1 < 4 * k + r -/ omega)
  rw [h1, Nat.cast_sum, sum_div, ← sum_sub_distrib]
  --> ⊢ |∑ x ∈ range K, ((↑q)⁻¹ ^ (4 * x + r) / (4 * ↑x + ↑r) - ↑(q ^ (4 * (K - x)) / (4 * x + r)) / ↑q ^ (4 * K + r))| ≤ ↑K / ↑q ^ (4 * K)
  refine (abs_sum_le_sum_abs _ _).trans ((sum_le_card_nsmul _ _ (1 / (q : ℝ) ^ (4 * K)) fun k hk => ?_).trans (by simp [div_eq_mul_inv]))
  --> k : ℕ;  hk : k ∈ range K
  --> ⊢ |(↑q)⁻¹ ^ (4 * k + r) / (4 * ↑k + ↑r) - ↑(q ^ (4 * (K - k)) / (4 * k + r)) / ↑q ^ (4 * K + r)| ≤ 1 / ↑q ^ (4 * K)
  have e : (q : ℝ)⁻¹ ^ (4 * k + r) / (4 * k + r) = (q ^ (4 * (K - k)) : ℕ) / (4 * k + r : ℕ) / (q : ℝ) ^ (4 * K + r) := by
    rw [show 4 * K + r = 4 * (K - k) + (4 * k + r) by simp at hk; omega, pow_add _ (4 * (K - k)), inv_pow]; push_cast; /-> ⊢ (↑q ^ (4 * k + r))⁻¹ / (4 * ↑k + ↑r) = ↑q ^ (4 * (K - k)) / (4 * ↑k + ↑r) / (↑q ^ (4 * (K - k)) * ↑q ^ (4 * k + r)) -/ field_simp
  rw [e, ← sub_div, abs_div, abs_pow, Nat.abs_cast, ← Nat.floor_div_eq_div (K := ℝ)]
  --> ⊢ |↑(q ^ (4 * (K - k))) / ↑(4 * k + r) - ↑⌊↑(q ^ (4 * (K - k))) / ↑(4 * k + r)⌋₊| / ↑q ^ (4 * K + r) ≤ 1 / ↑q ^ (4 * K)
  gcongr
  --> ⊢ |↑(q ^ (4 * (K - k))) / ↑(4 * k + r) - ↑⌊↑(q ^ (4 * (K - k))) / ↑(4 * k + r)⌋₊| ≤ 1
  · exact Nat.abs_sub_floor_le (by positivity)
  --> ⊢ 1 ≤ ↑q
  · exact_mod_cast hq
  --> ⊢ 4 * K ≤ 4 * K + r
  · omega

def atanQ (q K : ℕ) : ℚ := quarter q K 1 / (q ^ (4 * K + 1) : ℕ) - quarter q K 3 / (q ^ (4 * K + 3) : ℕ)
def atanE (q K : ℕ) : ℚ := (2 * K + 1 : ℕ) / (q ^ (4 * K) : ℕ)

lemma atan_err {q K : ℕ} (hq : 1 < q) (hK : 0 < K) : |arctan (q : ℝ)⁻¹ - atanQ q K| ≤ atanE q K := by
  have q1 : (1:ℝ) < q := by exact_mod_cast hq
  have q2 := inv_lt_one_of_one_lt₀ q1
  --> q2 : (↑q)⁻¹ < 1
  have h := (hasSum_arctan (x := (q : ℝ)⁻¹) (by simpa using q2)).tendsto_sum_nat
  --> h : Filter.Tendsto (fun n => ∑ i ∈ range n, (-1) ^ i * (↑q)⁻¹ ^ (2 * i + 1) / ↑(2 * i + 1)) Filter.atTop (nhds (arctan (↑q)⁻¹))
  simp only [mul_div_assoc] at h
  --> h : Filter.Tendsto (fun n => ∑ x ∈ range n, (-1) ^ x * ((↑q)⁻¹ ^ (2 * x + 1) / ↑(2 * x + 1))) Filter.atTop (nhds (arctan (↑q)⁻¹))
  have ha : Antitone fun n : ℕ => (q : ℝ)⁻¹ ^ (2 * n + 1) / (2 * n + 1 : ℕ) := fun m n hmn =>
    div_le_div₀ (by positivity) (pow_le_pow_of_le_one (by positivity) q2.le (by omega)) (by positivity) (by gcongr)
  have h1 := ha.alternating_series_le_tendsto h K
  --> h1 : ∑ i ∈ range (2 * K), (-1) ^ i * ((↑q)⁻¹ ^ (2 * i + 1) / ↑(2 * i + 1)) ≤ arctan (↑q)⁻¹
  have h2 := ha.tendsto_le_alternating_series h K
  --> h2 : arctan (↑q)⁻¹ ≤ ∑ i ∈ range (2 * K + 1), (-1) ^ i * ((↑q)⁻¹ ^ (2 * i + 1) / ↑(2 * i + 1))
  have e : ∀ K, ∑ i ∈ range (2 * K), (-1) ^ i * ((q : ℝ)⁻¹ ^ (2 * i + 1) / (2 * i + 1 : ℕ)) =
      ∑ k ∈ range K, (q : ℝ)⁻¹ ^ (4 * k + 1) / (4 * k + 1) - ∑ k ∈ range K, (q : ℝ)⁻¹ ^ (4 * k + 3) / (4 * k + 3) := by
    intro K
    --> hK : 0 < K✝
    --> h1 : ∑ i ∈ range (2 * K✝), (-1) ^ i * ((↑q)⁻¹ ^ (2 * i + 1) / ↑(2 * i + 1)) ≤ arctan (↑q)⁻¹
    --> h2 : arctan (↑q)⁻¹ ≤ ∑ i ∈ range (2 * K✝ + 1), (-1) ^ i * ((↑q)⁻¹ ^ (2 * i + 1) / ↑(2 * i + 1))
    induction K with
    --> hK : 0 < K
    --> h1 : ∑ i ∈ range (2 * K), (-1) ^ i * ((↑q)⁻¹ ^ (2 * i + 1) / ↑(2 * i + 1)) ≤ arctan (↑q)⁻¹
    --> h2 : arctan (↑q)⁻¹ ≤ ∑ i ∈ range (2 * K + 1), (-1) ^ i * ((↑q)⁻¹ ^ (2 * i + 1) / ↑(2 * i + 1))
    --> ⊢ ∑ i ∈ range (2 * 0), … = ∑ k ∈ range 0, (↑q)⁻¹ ^ (4 * k + 1) / (4 * ↑k + 1) - ∑ k ∈ range 0, (↑q)⁻¹ ^ (4 * k + 3) / (4 * ↑k + 3)
    | zero => simp
    | succ K ih =>
      --> ih : ∑ i ∈ range (2 * K), (-1) ^ i * ((↑q)⁻¹ ^ (2 * i + 1) / ↑(2 * i + 1)) = ∑ k ∈ range K, (↑q)⁻¹ ^ (4 * k + 1) / (4 * ↑k + 1) - ∑ k ∈ range K, (↑q)⁻¹ ^ (4 * k + 3) / (4 * ↑k + 3)
      --> ⊢ ∑ i ∈ range (2 * (K + 1)), … = ∑ k ∈ range (K + 1), (↑q)⁻¹ ^ (4 * k + 1) / (4 * ↑k + 1) - ∑ k ∈ range (K + 1), (↑q)⁻¹ ^ (4 * k + 3) / (4 * ↑k + 3)
      rw [show 2 * (K + 1) = 2 * K + 1 + 1 by ring]
      --> ⊢ ∑ i ∈ range (2 * K + 1 + 1), … = …
      simp only [sum_range_succ, ih, (even_two_mul K).neg_one_pow, (odd_two_mul_add_one K).neg_one_pow]; push_cast; /-> ⊢ ∑ k ∈ range K, (↑q)⁻¹ ^ (4 * k + 1) / (4 * ↑k + 1) - ∑ k ∈ range K, (↑q)⁻¹ ^ (4 * k + 3) / (4 * ↑k + 3) + 1 * ((↑q)⁻¹ ^ (2 * (2 * K) + 1) / (2 * (2 * ↑K) + 1)) + -1 * ((↑q)⁻¹ ^ (2 * (2 * K + 1) + 1) / (2 * (2 * ↑K + 1) + 1)) = ∑ k ∈ range K, (↑q)⁻¹ ^ (4 * k + 1) / (4 * ↑k + 1) + (↑q)⁻¹ ^ (4 * K + 1) / (4 * ↑K + 1) - (∑ k ∈ range K, (↑q)⁻¹ ^ (4 * k + 3) / (4 * ↑k + 3) + (↑q)⁻¹ ^ (4 * K + 3) / (4 * ↑K + 3)) -/ ring
  rw [sum_range_succ, (even_two_mul K).neg_one_pow] at h2
  --> h2 : arctan (↑q)⁻¹ ≤ ∑ x ∈ range (2 * K), (-1) ^ x * ((↑q)⁻¹ ^ (2 * x + 1) / ↑(2 * x + 1)) + 1 * ((↑q)⁻¹ ^ (2 * (2 * K) + 1) / ↑(2 * (2 * K) + 1))
  rw [e] at h1 h2
  --> h1 : ∑ k ∈ range K, (↑q)⁻¹ ^ (4 * k + 1) / (4 * ↑k + 1) - ∑ k ∈ range K, (↑q)⁻¹ ^ (4 * k + 3) / (4 * ↑k + 3) ≤ arctan (↑q)⁻¹
  --> h2 : arctan (↑q)⁻¹ ≤ ∑ k ∈ range K, (↑q)⁻¹ ^ (4 * k + 1) / (4 * ↑k + 1) - ∑ k ∈ range K, (↑q)⁻¹ ^ (4 * k + 3) / (4 * ↑k + 3) + …
  have h3 : (q : ℝ)⁻¹ ^ (2 * (2 * K) + 1) / (2 * (2 * K) + 1 : ℕ) ≤ 1 / (q : ℝ) ^ (4 * K) := by
    rw [one_div, ← inv_pow]
    --> ⊢ (↑q)⁻¹ ^ (2 * (2 * K) + 1) / ↑(2 * (2 * K) + 1) ≤ (↑q)⁻¹ ^ (4 * K)
    exact (div_le_self (by positivity) (by simp)).trans (pow_le_pow_of_le_one (by positivity) q2.le (by omega))
  have h4 := abs_le.1 (quarter_err (q := q) (r := 1) (by omega) hK (by omega))
  --> h4 : -(↑K / ↑q ^ (4 * K)) ≤ ∑ k ∈ range K, (↑q)⁻¹ ^ (4 * k + 1) / (4 * ↑k + ↑1) - ↑(quarter q K 1) / ↑q ^ (4 * K + 1) ∧ ∑ k ∈ range K, (↑q)⁻¹ ^ (4 * k + 1) / (4 * ↑k + ↑1) - ↑(quarter q K 1) / ↑q ^ (4 * K + 1) ≤ ↑K / ↑q ^ (4 * K)
  have h5 := abs_le.1 (quarter_err (q := q) (r := 3) (by omega) hK (by omega))
  --> h5 : -(↑K / ↑q ^ (4 * K)) ≤ ∑ k ∈ range K, (↑q)⁻¹ ^ (4 * k + 3) / (4 * ↑k + ↑3) - ↑(quarter q K 3) / ↑q ^ (4 * K + 3) ∧ ∑ k ∈ range K, (↑q)⁻¹ ^ (4 * k + 3) / (4 * ↑k + ↑3) - ↑(quarter q K 3) / ↑q ^ (4 * K + 3) ≤ ↑K / ↑q ^ (4 * K)
  simp only [atanQ, atanE]; push_cast at h4 h5 ⊢
  --> h4 : -(↑K / ↑q ^ (4 * K)) ≤ ∑ x ∈ range K, (↑q)⁻¹ ^ (4 * x + 1) / (4 * ↑x + 1) - ↑(quarter q K 1) / ↑q ^ (4 * K + 1) ∧ ∑ x ∈ range K, (↑q)⁻¹ ^ (4 * x + 1) / (4 * ↑x + 1) - ↑(quarter q K 1) / ↑q ^ (4 * K + 1) ≤ ↑K / ↑q ^ (4 * K)
  --> h5 : -(↑K / ↑q ^ (4 * K)) ≤ ∑ x ∈ range K, (↑q)⁻¹ ^ (4 * x + 3) / (4 * ↑x + 3) - ↑(quarter q K 3) / ↑q ^ (4 * K + 3) ∧ ∑ x ∈ range K, (↑q)⁻¹ ^ (4 * x + 3) / (4 * ↑x + 3) - ↑(quarter q K 3) / ↑q ^ (4 * K + 3) ≤ ↑K / ↑q ^ (4 * K)
  --> ⊢ |arctan (↑q)⁻¹ - (↑(quarter q K 1) / ↑q ^ (4 * K + 1) - ↑(quarter q K 3) / ↑q ^ (4 * K + 3))| ≤ (2 * ↑K + 1) / ↑q ^ (4 * K)
  rw [abs_le, add_div, mul_div_assoc]
  --> ⊢ -(2 * (↑K / ↑q ^ (4 * K)) + 1 / ↑q ^ (4 * K)) ≤ … ∧ arctan (↑q)⁻¹ - (↑(quarter q K 1) / ↑q ^ (4 * K + 1) - ↑(quarter q K 3) / ↑q ^ (4 * K + 3)) ≤ 2 * (↑K / ↑q ^ (4 * K)) + 1 / ↑q ^ (4 * K)
  constructor <;> linarith [h4.1, h4.2, h5.1, h5.2]

def piQ (K K' : ℕ) : ℚ := 16 * atanQ 5 K - 4 * atanQ 239 K'
def piE (K K' : ℕ) : ℚ := 16 * atanE 5 K + 4 * atanE 239 K'

lemma pi_err {K K' : ℕ} (hK : 0 < K) (hK' : 0 < K') : |π - piQ K K'| ≤ piE K K' := by
  have h1 := abs_le.1 (atan_err (q := 5) (by norm_num) hK)
  --> h1 : -↑(atanE 5 K) ≤ arctan (↑5)⁻¹ - ↑(atanQ 5 K) ∧ arctan (↑5)⁻¹ - ↑(atanQ 5 K) ≤ ↑(atanE 5 K)
  have h2 := abs_le.1 (atan_err (q := 239) (by norm_num) hK')
  --> h2 : -↑(atanE 239 K') ≤ arctan (↑239)⁻¹ - ↑(atanQ 239 K') ∧ arctan (↑239)⁻¹ - ↑(atanQ 239 K') ≤ ↑(atanE 239 K')
  simp only [piQ, piE]; push_cast at h1 h2 ⊢
  --> h1 : -↑(atanE 5 K) ≤ arctan 5⁻¹ - ↑(atanQ 5 K) ∧ arctan 5⁻¹ - ↑(atanQ 5 K) ≤ ↑(atanE 5 K)
  --> h2 : -↑(atanE 239 K') ≤ arctan 239⁻¹ - ↑(atanQ 239 K') ∧ arctan 239⁻¹ - ↑(atanQ 239 K') ≤ ↑(atanE 239 K')
  --> ⊢ |π - (16 * ↑(atanQ 5 K) - 4 * ↑(atanQ 239 K'))| ≤ 16 * ↑(atanE 5 K) + 4 * ↑(atanE 239 K')
  rw [abs_le]
  --> ⊢ -(16 * ↑(atanE 5 K) + 4 * ↑(atanE 239 K')) ≤ … ∧ π - (16 * ↑(atanQ 5 K) - 4 * ↑(atanQ 239 K')) ≤ …
  constructor <;> linarith [h1.1, h1.2, h2.1, h2.2, four_mul_arctan_inv_5_sub_arctan_inv_239]

end LL
end

noncomputable section
namespace LL
open Finset

/-! ## Long arithmetic: the integers that stand for the moments of the interval -/

/-- The number whose digits in base `R` are the first `n` entries of `x`. -/
def pre {α : Type} [CommSemiring α] (R : α) (x : ℕ → α) (n : ℕ) : α := ∑ l ∈ range n, x l * R ^ (n - 1 - l)

section
variable {α : Type} [CommSemiring α] (R : α) (x : ℕ → α)

@[simp] lemma pre_zero : pre R x 0 = 0 := by simp [pre]

lemma pre_succ (n) : pre R x (n+1) = pre R x n * R + x n := by
  rw [pre, pre, sum_range_succ, sum_mul]; congr 1
  --> ⊢ ∑ x_1 ∈ range n, x x_1 * R ^ (n + 1 - 1 - x_1) = ∑ i ∈ range n, x i * R ^ (n - 1 - i) * R
  · refine sum_congr rfl fun l hl => ?_
    --> l : ℕ;  hl : l ∈ range n  ⊢ x l * R ^ (n + 1 - 1 - l) = x l * R ^ (n - 1 - l) * R
    rw [mul_assoc, ← pow_succ]; congr 2; simp at hl; /-> hl : l < n  ⊢ n + 1 - 1 - l = n - 1 - l + 1 -/ omega
  --> ⊢ x n * R ^ (n + 1 - 1 - n) = x n
  · simp

lemma pre_add (a n) : pre R x (a + n) = pre R x a * R ^ n + pre R (fun l => x (a + l)) n := by
  induction n with
  --> ⊢ pre R x (a + 0) = pre R x a * R ^ 0 + pre R (fun l => x (a + l)) 0
  | zero => simp
  --> ih : pre R x (a + n) = pre R x a * R ^ n + pre R (fun l => x (a + l)) n
  --> ⊢ pre R x (a + (n + 1)) = pre R x a * R ^ (n + 1) + pre R (fun l => x (a + l)) (n + 1)
  | succ n ih => rw [← add_assoc, pre_succ, pre_succ, ih]; /-> ⊢ (pre R x a * R ^ n + pre R (fun l => x (a + l)) n) * R + x (a + n) = pre R x a * R ^ (n + 1) + (pre R (fun l => x (a + l)) n * R + x (a + n)) -/ ring

lemma pre_chunk (C n) : pre (R ^ C) (fun k => pre R (fun l => x (C * k + l)) C) n = pre R x (C * n) := by
  induction n with
  --> ⊢ pre (R ^ C) (fun k => pre R (fun l => x (C * k + l)) C) 0 = pre R x (C * 0)
  | zero => simp
  --> ih : pre (R ^ C) (fun k => pre R (fun l => x (C * k + l)) C) n = pre R x (C * n)
  --> ⊢ pre (R ^ C) (fun k => pre R (fun l => x (C * k + l)) C) (n + 1) = pre R x (C * (n + 1))
  | succ n ih => rw [pre_succ, ih, mul_add_one, pre_add]

@[push_cast] lemma pre_cast (R : ℕ) (x : ℕ → ℕ) (n) : ((pre R x n : ℕ) : α) = pre (R : α) (fun l => (x l : α)) n := by
  simp [pre]

lemma pre_congr {x y : ℕ → α} {n} (h : ∀ l < n, x l = y l) : pre R x n = pre R y n :=
  sum_congr rfl fun l hl => by rw [h l (mem_range.1 hl)]
end

/-- The digits `x` are those of the fraction `v`, as far as `N`. -/
def Approx (R : ℝ) (x : ℕ → ℝ) (v : ℝ) (N : ℕ) : Prop := ∀ n ≤ N, |pre R x n - v * R ^ n| ≤ 4

lemma Approx.mono {R x v N N'} (h : Approx R x v N) (hN : N' ≤ N) : Approx R x v N' := fun n hn => h n (hn.trans hN)

lemma Approx.chunk {R x v C N} (h : Approx R x v (C * N)) : Approx (R ^ C) (fun k => pre R (fun l => x (C * k + l)) C) v N :=
  fun n hn => by rw [pre_chunk, ← pow_mul]; /-> ⊢ |pre R x (C * n) - v * R ^ (C * n)| ≤ 4 -/ exact h _ (by gcongr)

lemma Approx.mul {R x y u v N} (hx : Approx R x u N) (hy : Approx R y v N) (hR : 1 ≤ R) (hv : |v| ≤ 1) :
    |∑ k ∈ range N, x k * pre R y (N - k) - u * v * R ^ (N+1)| ≤ (32 * N + 4) * R := by
  have h1 : ∑ k ∈ range N, x k * (v * R ^ (N - k)) = v * R * pre R x N := by
    rw [pre, mul_sum]; refine sum_congr rfl fun k hk => ?_
    --> k : ℕ;  hk : k ∈ range N  ⊢ x k * (v * R ^ (N - k)) = v * R * (x k * R ^ (N - 1 - k))
    rw [show N - k = N - 1 - k + 1 by simp at hk; omega]; /-> ⊢ x k * (v * R ^ (N - 1 - k + 1)) = v * R * (x k * R ^ (N - 1 - k)) -/ ring
  have h2 : |∑ k ∈ range N, x k * (pre R y (N - k) - v * R ^ (N - k))| ≤ N * (8 * R * 4) := by
    refine (abs_sum_le_sum_abs _ _).trans ((sum_le_card_nsmul _ _ (8 * R * 4) fun k hk => ?_).trans (by simp))
    --> k : ℕ;  hk : k ∈ range N  ⊢ |x k * (pre R y (N - k) - v * R ^ (N - k))| ≤ 8 * R * 4
    rw [mem_range] at hk
    --> hk : k < N
    rw [abs_mul]; gcongr
    --> ⊢ |x k| ≤ 8 * R
    · have a := abs_le.1 (hx k hk.le)
      --> a : -4 ≤ pre R x k - u * R ^ k ∧ pre R x k - u * R ^ k ≤ 4
      have b := abs_le.1 (hx (k+1) hk)
      --> b : -4 ≤ pre R x (k + 1) - u * R ^ (k + 1) ∧ pre R x (k + 1) - u * R ^ (k + 1) ≤ 4
      rw [pre_succ, pow_succ] at b
      --> b : -4 ≤ pre R x k * R + x k - u * (R ^ k * R) ∧ pre R x k * R + x k - u * (R ^ k * R) ≤ 4
      rw [abs_le]; /-> ⊢ -(8 * R) ≤ x k ∧ x k ≤ 8 * R -/ constructor <;> nlinarith
    --> ⊢ |pre R y (N - k) - v * R ^ (N - k)| ≤ 4
    · exact hy _ (Nat.sub_le _ _)
  have h3 : |v * R * (pre R x N - u * R ^ N)| ≤ 1 * R * 4 := by
    rw [abs_mul, abs_mul, abs_of_pos (a := R) (by linarith)]; gcongr; /-> ⊢ |pre R x N - u * R ^ N| ≤ 4 -/ exact hx N le_rfl
  simp only [mul_sub, sum_sub_distrib, h1] at h2
  --> h2 : |∑ x_1 ∈ range N, x x_1 * pre R y (N - x_1) - v * R * pre R x N| ≤ ↑N * (8 * R * 4)
  rw [abs_le] at *; rw [pow_succ]
  --> hv : -1 ≤ v ∧ v ≤ 1
  --> h3 : -(1 * R * 4) ≤ v * R * (pre R x N - u * R ^ N) ∧ v * R * (pre R x N - u * R ^ N) ≤ 1 * R * 4
  --> h2 : -(↑N * (8 * R * 4)) ≤ … ∧ ∑ x_1 ∈ range N, x x_1 * pre R y (N - x_1) - v * R * pre R x N ≤ ↑N * (8 * R * 4)
  --> ⊢ -((32 * ↑N + 4) * R) ≤ … - u * v * (R ^ N * R) ∧ ∑ k ∈ range N, x k * pre R y (N - k) - u * v * (R ^ N * R) ≤ (32 * ↑N + 4) * R
  constructor <;> linarith [h2.1, h2.2, h3.1, h3.2]

lemma approx_of_last {x : ℕ → ℕ} {v : ℝ} {N} (hx : ∀ l < N, x l ≤ 50331648)
    (h : |pre 16777216 (fun l => (x l : ℝ)) N - v * 16777216 ^ N| ≤ 4) : Approx 16777216 (fun l => x l) v N := by
  intro n hn
  --> n : ℕ;  hn : n ≤ N  ⊢ |pre 16777216 (fun l => ↑(x l)) n - v * 16777216 ^ n| ≤ 4
  induction hn using Nat.decreasingInduction with
  --> ⊢ |pre 16777216 (fun l => ↑(x l)) N - v * 16777216 ^ N| ≤ 4
  | self => exact h
  | of_succ n hn ih =>
    --> hn : n < N;  ih : |pre 16777216 (fun l => ↑(x l)) (n + 1) - v * 16777216 ^ (n + 1)| ≤ 4
    have h1 : (x n : ℝ) ≤ 50331648 := by exact_mod_cast hx n hn
    have h0 := (x n).cast_nonneg (α := ℝ)
    --> h0 : 0 ≤ ↑(x n)
    rw [pre_succ, pow_succ] at ih
    --> ih : |pre 16777216 (fun l => ↑(x l)) n * 16777216 + ↑(x n) - v * (16777216 ^ n * 16777216)| ≤ 4
    rw [abs_le] at *; /-> h : -4 ≤ … ∧ pre 16777216 (fun l => ↑(x l)) N - v * 16777216 ^ N ≤ 4;  ih : -4 ≤ … ∧ pre 16777216 (fun l => ↑(x l)) n * 16777216 + ↑(x n) - v * (16777216 ^ n * 16777216) ≤ 4  ⊢ -4 ≤ … ∧ pre 16777216 (fun l => ↑(x l)) n - v * 16777216 ^ n ≤ 4 -/ constructor <;> linarith [ih.1, ih.2]

lemma approx_carry {x y s z : ℕ → ℕ} {u v : ℝ} {N} (hx : Approx 16777216 (fun l => x l) u (N+1))
    (hy : Approx 16777216 (fun l => y l) v (N+1)) (hv : |v| ≤ 1) (hN : N < 100000)
    (hs : ∀ l, s l = ∑ i ∈ range (l+1), x i * y (l - i))
    (hz : ∀ l < N, z l ≤ 50331648 ∧ z l = Numerics.carry l (s (l-1)) (s l) (s (l+1))) : Approx 16777216 (fun l => z l) (u * v) N := by
  have h1 : ∀ n, pre 16777216 s n = ∑ k ∈ range n, x k * pre 16777216 y (n - k) := by
    intro n
    --> n : ℕ
    induction n with
    --> ⊢ pre 16777216 s 0 = ∑ k ∈ range 0, x k * pre 16777216 y (0 - k)
    | zero => simp
    | succ n ih =>
      --> ih : pre 16777216 s n = ∑ k ∈ range n, x k * pre 16777216 y (n - k)
      --> ⊢ pre 16777216 s (n + 1) = ∑ k ∈ range (n + 1), x k * pre 16777216 y (n + 1 - k)
      rw [sum_congr rfl fun k hk => by rw [Nat.sub_add_comm (mem_range_succ_iff.1 hk), pre_succ], pre_succ, ih, hs]
      --> ⊢ (∑ k ∈ range n, x k * pre 16777216 y (n - k)) * 16777216 + ∑ i ∈ range (n + 1), x i * y (n - i) = ∑ k ∈ range (n + 1), x k * (pre 16777216 y (n - k) * 16777216 + y (n - k))
      simp only [mul_add, sum_add_distrib, ← mul_assoc, ← sum_mul]
      --> ⊢ … = (∑ i ∈ range (n + 1), x i * pre 16777216 y (n - i)) * 16777216 + ∑ i ∈ range (n + 1), x i * y (n - i)
      simp [sum_range_succ]
  have h2 : ∀ n < N, pre 16777216 z (n+1) * 281474976710656 + (s n % 16777216 * 16777216 + s (n+1) % 281474976710656) = pre 16777216 s (n+1+1) := by
    intro n hn
    --> n : ℕ;  hn : n < N
    have m1 : ∀ a : ℕ, a % 281474976710656 = a % 16777216 + 16777216 * (a / 16777216 % 16777216) := fun a =>
      Nat.mod_mul (a := 16777216) (b := 16777216)
    have m2 := fun a => Nat.div_add_mod a 281474976710656
    --> m2 : ∀ (a : ℕ), 281474976710656 * (a / 281474976710656) + a % 281474976710656 = a
    induction n with
    | zero =>
      --> hn : 0 < N
      --> ⊢ pre 16777216 z (0 + 1) * 281474976710656 + (s 0 % 16777216 * 16777216 + s (0 + 1) % 281474976710656) = pre 16777216 s (0 + 1 + 1)
      simp only [pre_succ, pre_zero, (hz 0 hn).2, Numerics.carry, if_true, Nat.zero_sub]
      --> ⊢ (0 * 16777216 + (s 0 / 281474976710656 * 16777216 + s 0 / 16777216 % 16777216 + s (0 + 1) / 281474976710656)) * 281474976710656 + … = (0 * 16777216 + s 0) * 16777216 + s 1
      linarith only [m1 (s 0), m2 (s 0), m2 (s (0+1))]
    | succ n ih =>
      --> ih : n < N → pre 16777216 z (n + 1) * 281474976710656 + (s n % 16777216 * 16777216 + s (n + 1) % 281474976710656) = pre 16777216 s (n + 1 + 1)
      --> hn : n + 1 < N
      --> ⊢ pre 16777216 z (n + 1 + 1) * 281474976710656 + (s (n + 1) % 16777216 * 16777216 + s (n + 1 + 1) % 281474976710656) = pre 16777216 s (n + 1 + 1 + 1)
      have := ih (Nat.lt_of_succ_lt hn)
      --> this : pre 16777216 z (n + 1) * 281474976710656 + (s n % 16777216 * 16777216 + s (n + 1) % 281474976710656) = pre 16777216 s (n + 1 + 1)
      rw [pre_succ _ z, pre_succ _ s, (hz _ hn).2]
      --> ⊢ (pre 16777216 z (n + 1) * 16777216 + Numerics.carry (n + 1) (s (n + 1 - 1)) (s (n + 1)) (s (n + 1 + 1))) * 281474976710656 + … = pre 16777216 s (n + 2) * 16777216 + s (n + 2)
      simp only [Numerics.carry, Nat.add_one_ne_zero, if_false, Nat.add_sub_cancel]
      --> ⊢ (pre 16777216 z (n + 1) * 16777216 + (s n % 16777216 + s (n + 1) / 16777216 % 16777216 + s (n + 1 + 1) / 281474976710656)) * 281474976710656 + … = …
      linarith only [this, m1 (s (n+1)), m2 (s (n+1+1))]
  refine approx_of_last (fun l hl => (hz l hl).1) ?_
  --> ⊢ |pre 16777216 (fun l => ↑(z l)) N - u * v * 16777216 ^ N| ≤ 4
  rcases N with _ | N
  --> hx : Approx 16777216 (fun l => ↑(x l)) u (0 + 1);  hy : Approx 16777216 (fun l => ↑(y l)) v (0 + 1)
  --> hN : 0 < 100000;  hz : ∀ l < 0, z l ≤ 50331648 ∧ z l = Numerics.carry l (s (l - 1)) (s l) (s (l + 1))
  --> h2 : ∀ n < 0, pre 16777216 z (n + 1) * 281474976710656 + (s n % 16777216 * 16777216 + s (n + 1) % 281474976710656) = pre 16777216 s (n + 1 + 1)
  --> ⊢ |pre 16777216 (fun l => ↑(z l)) 0 - u * v * 16777216 ^ 0| ≤ 4
  · have := hx 0 (by simp)
    --> this : |pre 16777216 (fun l => ↑(x l)) 0 - u * 16777216 ^ 0| ≤ 4
    simp at this ⊢; /-> this : |u| ≤ 4  ⊢ |u| * |v| ≤ 4 -/ nlinarith [abs_nonneg u]
  --> hx : Approx 16777216 (fun l => ↑(x l)) u (N + 1 + 1)
  --> hy : Approx 16777216 (fun l => ↑(y l)) v (N + 1 + 1);  hN : N + 1 < 100000
  --> hz : ∀ l < N + 1, z l ≤ 50331648 ∧ z l = Numerics.carry l (s (l - 1)) (s l) (s (l + 1))
  --> h2 : ∀ n < N + 1, …  ⊢ |pre 16777216 (fun l => ↑(z l)) (N + 1) - u * v * 16777216 ^ (N + 1)| ≤ 4
  have h3 := hx.mul hy (by norm_num) hv
  --> h3 : |∑ k ∈ range (N + 1 + 1), ↑(x k) * pre 16777216 (fun l => ↑(y l)) (N + 1 + 1 - k) - u * v * 16777216 ^ (N + 1 + 1 + 1)| ≤ (32 * ↑(N + 1 + 1) + 4) * 16777216
  have h4 := h2 N (by simp)
  --> h4 : pre 16777216 z (N + 1) * 281474976710656 + (s N % 16777216 * 16777216 + s (N + 1) % 281474976710656) = pre 16777216 s (N + 1 + 1)
  have h5 : s N % 16777216 * 16777216 + s (N+1) % 281474976710656 ≤ 2 * 281474976710656 := by
    linarith only [Nat.mod_lt (s N) (show 0 < 16777216 by norm_num), Nat.mod_lt (s (N+1)) (show 0 < 281474976710656 by norm_num)]
  obtain ⟨r, h5, h4⟩ : ∃ r ≤ 2 * 281474976710656, pre 16777216 z (N+1) * 281474976710656 + r = pre 16777216 s (N+1+1) := ⟨_, h5, h4⟩
  rw [h1] at h4
  --> h4 : pre 16777216 z (N + 1) * 281474976710656 + r = ∑ k ∈ range (N + 1 + 1), x k * pre 16777216 y (N + 1 + 1 - k)
  replace h4 := congrArg (Nat.cast (R := ℝ)) h4
  --> h4 : ↑(… + r) = ↑(∑ k ∈ range (N + 1 + 1), …)
  push_cast at h4 h3
  --> h4 : pre 16777216 (fun l => ↑(z l)) (N + 1) * 281474976710656 + ↑r = ∑ x_1 ∈ range (N + 1 + 1), ↑(x x_1) * pre 16777216 (fun l => ↑(y l)) (N + 1 + 1 - x_1)
  --> h3 : … ≤ (32 * (↑N + 1 + 1) + 4) * 16777216
  have h5 : (r : ℝ) ≤ 2 * 281474976710656 := by exact_mod_cast h5
  have h6 : (N : ℝ) + 1 < 100000 := by exact_mod_cast hN
  have h0 := r.cast_nonneg (α := ℝ)
  --> h0 : 0 ≤ ↑r
  rw [← h4, pow_succ, pow_succ] at h3
  --> h3 : |pre 16777216 (fun l => ↑(z l)) (N + 1) * 281474976710656 + ↑r - u * v * (16777216 ^ (N + 1) * 16777216 * 16777216)| ≤ (32 * (↑N + 1 + 1) + 4) * 16777216
  rw [abs_le] at *; /-> hv : -1 ≤ v ∧ v ≤ 1;  h3 : -((32 * (↑N + 1 + 1) + 4) * 16777216) ≤ … ∧ pre 16777216 (fun l => ↑(z l)) (N + 1) * 281474976710656 + ↑r - u * v * (16777216 ^ (N + 1) * 16777216 * 16777216) ≤ (32 * (↑N + 1 + 1) + 4) * 16777216  ⊢ -4 ≤ … ∧ pre 16777216 (fun l => ↑(z l)) (N + 1) - u * v * 16777216 ^ (N + 1) ≤ 4 -/ constructor <;> linarith [h3.1, h3.2]

open Numerics in
def xint (s n : ℕ) : ℕ := ∑ k ∈ range (2 * sT s), pre 281474976710656 (fun l => wd (256 + n / 256) (8 * sC s * k + l)) (8 * sC s) *
  pre 281474976710656 (wd (n % 256)) (8 * sC s * (2 * sT s - k))

/-- Roughly `2 ^ se s * w * t ^ n / (2 * n + 1)`. -/
def hint (s n : ℕ) : ℤ := (xint s n / (2 * n + 1) : ℕ)

lemma seg_eq (m r j a n) : (Numerics.seg m r j a n : ZMod m) = pre (r : ZMod m) (fun l => (Numerics.wd j (a + l) : ZMod m)) n := by
  induction n with
  --> ⊢ ↑(Numerics.seg m r j a 0) = pre (↑r) (fun l => ↑(Numerics.wd j (a + l))) 0
  | zero => rw [Numerics.seg]; /-> ⊢ ↑(if 0 = 0 then 0 else (Numerics.seg m r j a (0 - 1) * r + Numerics.wd j (a + (0 - 1))) % m) = … -/ simp
  --> ih : ↑(Numerics.seg m r j a n) = pre (↑r) (fun l => ↑(Numerics.wd j (a + l))) n
  --> ⊢ ↑(Numerics.seg m r j a (n + 1)) = pre (↑r) (fun l => ↑(Numerics.wd j (a + l))) (n + 1)
  | succ n ih => rw [Numerics.seg]; /-> ⊢ ↑(if n + 1 = 0 then 0 else (Numerics.seg m r j a (n + 1 - 1) * r + Numerics.wd j (a + (n + 1 - 1))) % m) = … -/ simp [ih, pre_succ]

lemma rem_eq {s n} (h : n < Numerics.sL s) : Numerics.rem s n = xint s n % (2 * n + 1) := by
  rw [Numerics.rem, if_pos h, ← ZMod.natCast_eq_natCast_iff', xint]
  simp only [Nat.cast_sum, Nat.cast_mul, seg_eq, pre_cast, ZMod.natCast_mod, zero_add]

open Numerics in
/-- The long number `k` is `v` to within its last digit. -/
def IsLit (k : ℕ) (v : ℝ) : Prop := |pre 16777216 (fun l => (lit k l : ℝ)) (512 * NB) - v * 16777216 ^ (512 * NB)| ≤ 4

lemma IsLit.approx {k v} (h : IsLit k v) (F : Facts) (hk : k < 5) : Approx 16777216 (fun l => Numerics.lit k l) v (512 * Numerics.NB) :=
  approx_of_last (F.2.1 k hk) h

open Numerics in
lemma two_pow_se {s} (h : 0 < sC s) : (2:ℝ) ^ se s * 16777216 = 16777216 ^ (16 * sC s * (2 * sT s + 1)) := by
  rw [show (16777216:ℝ) = 2 ^ 24 by norm_num, ← pow_add, ← pow_mul, se, Nat.sub_add_cancel (by nlinarith [Nat.zero_le (sC s * sT s)])]
  --> ⊢ 2 ^ (384 * sC s * (2 * sT s + 1)) = 2 ^ (24 * (16 * sC s * (2 * sT s + 1)))
  congr 1; /-> ⊢ 384 * sC s * (2 * sT s + 1) = 24 * (16 * sC s * (2 * sT s + 1)) -/ ring

open Numerics in
theorem hint_approx (F : Facts) {t w : ℝ} (ht : |t| ≤ 1) (hw : |w| ≤ 1) (l0 : IsLit 0 1) (l1 : IsLit 1 t) (l2 : IsLit 2 w)
    {s n : ℕ} (hs : s < nst + 1) (hn : n < sL (s+1)) :
    |hint (s+1) n / 2 ^ se (s+1) - 16777216 * w * t ^ n / (2 * n + 1)| ≤ eps (s+1) := by
  obtain ⟨-, -, -, f1, f2, f3, f4, f5, -⟩ := id F
  --> f1 : ∀ r < NR, ∀ l < NL, ch r l ≤ 50331648 ∧ (3 ≤ r ∨ ch r l = lit r l) ∧ (r < 3 ∨ l + 1 = NL ∨ ch r l = carry l (col r (l - 1)) (col r l) (col r (l + 1)))
  --> f2 : ∀ r < NR, if r < 3 then et r = r % 2 ∧ ew r = r / 2 else cl r < r ∧ cr r < r ∧ et r = et (cl r) + et (cr r) ∧ ew r = ew (cl r) + ew (cr r) ∧ lost (cl r) + 2 ≤ lost r ∧ lost (cr r) + 2 ≤ lost r ∧ lost r ≤ NL
  --> f3 : ∀ j < 256 + NU, row j < NR ∧ lost (row j) + 16 * NG ≤ NL ∧ (et (row j) = if j < 256 then j else 256 * (j - 256)) ∧ ew (row j) = if j < 256 then 0 else 1
  --> f4 : 0 < ka ∧ 0 < kb ∧ 0 < nst ∧ 2 ≤ sJ nst ∧ sJ nst ≤ sJ (nst + 1) ∧ NL < 512 * NB ∧ NL < 100000 ∧ 16 * sC (nst + 1) * (2 * sT (nst + 1) + 1) < 512 * NB ∧ sJ nst + sJ nst ≤ sL nst
  --> f5 : ∀ s < nst + 1, 0 < sC (s + 1) ∧ sC (s + 1) * (2 * sT (s + 1)) ≤ NG ∧ sJ (s + 1) + sJ s ≤ sL (s + 1) ∧ sL (s + 1) ≤ 256 * NU
  have hv : ∀ a b : ℕ, |t ^ a * w ^ b| ≤ 1 := fun a b => by
    --> a b : ℕ  ⊢ |t ^ a * w ^ b| ≤ 1
    rw [abs_mul, abs_pow, abs_pow]; /-> ⊢ |t| ^ a * |w| ^ b ≤ 1 -/ exact mul_le_one₀ (pow_le_one₀ (abs_nonneg _) ht) (by positivity) (pow_le_one₀ (abs_nonneg _) hw)
  have h1 : ∀ r < NR, Approx 16777216 (fun l => ch r l) (t ^ et r * w ^ ew r) (NL - lost r) := by
    intro r
    --> r : ℕ  ⊢ r < NR → Approx 16777216 (fun l => ↑(ch r l)) (t ^ et r * w ^ ew r) (NL - lost r)
    induction r using Nat.strong_induction_on with | _ r ih =>
    --> ih : ∀ m < r, m < NR → Approx 16777216 (fun l => ↑(ch m l)) (t ^ et m * w ^ ew m) (NL - lost m)
    intro hr
    --> hr : r < NR
    have g := f2 r hr
    --> g : if r < 3 then et r = r % 2 ∧ ew r = r / 2 else cl r < r ∧ cr r < r ∧ et r = et (cl r) + et (cr r) ∧ ew r = ew (cl r) + ew (cr r) ∧ lost (cl r) + 2 ≤ lost r ∧ lost (cr r) + 2 ≤ lost r ∧ lost r ≤ NL
    split_ifs at g with r3
    --> r3 : r < 3;  g : et r = r % 2 ∧ ew r = r / 2
    · have : IsLit r (t ^ et r * w ^ ew r) := by rw [g.1, g.2]; /-> ⊢ IsLit r (t ^ (r % 2) * w ^ (r / 2)) -/ interval_cases r <;> simpa
      intro n hn
      --> hn✝ : n✝ < sL (s + 1);  hn : n ≤ NL - lost r
      --> ⊢ |pre 16777216 (fun l => ↑(ch r l)) n - t ^ et r * w ^ ew r * 16777216 ^ n| ≤ 4
      rw [pre_congr _ (y := fun l => (lit r l : ℝ)) fun l hl => by rw [(f1 r hr l (by omega)).2.1.resolve_left (by omega)]]
      --> ⊢ |pre 16777216 (fun l => ↑(lit r l)) n - t ^ et r * w ^ ew r * 16777216 ^ n| ≤ 4
      exact this.approx F (by omega) n (by omega)
    --> r3 : ¬r < 3
    --> g : cl r < r ∧ cr r < r ∧ et r = et (cl r) + et (cr r) ∧ ew r = ew (cl r) + ew (cr r) ∧ lost (cl r) + 2 ≤ lost r ∧ lost (cr r) + 2 ≤ lost r ∧ lost r ≤ NL
    · obtain ⟨g1, g2, g3, g4, g5, g6, g7⟩ := g
      --> g1 : cl r < r;  g2 : cr r < r;  g3 : et r = et (cl r) + et (cr r);  g4 : ew r = ew (cl r) + ew (cr r)
      --> g5 : lost (cl r) + 2 ≤ lost r;  g6 : lost (cr r) + 2 ≤ lost r;  g7 : lost r ≤ NL
      rw [g3, g4, pow_add, pow_add, mul_mul_mul_comm]
      --> ⊢ Approx 16777216 (fun l => ↑(ch r l)) (t ^ et (cl r) * w ^ ew (cl r) * (t ^ et (cr r) * w ^ ew (cr r))) (NL - lost r)
      refine approx_carry (s := Numerics.col r) ((ih _ g1 (by omega)).mono (by omega)) ((ih _ g2 (by omega)).mono (by omega)) (hv _ _) (by omega) (fun l => by rw [Numerics.col]) fun l hl => ?_
      --> l : ℕ;  hl : l < NL - lost r
      --> ⊢ ch r l ≤ 50331648 ∧ ch r l = carry l (col r (l - 1)) (col r l) (col r (l + 1))
      have := f1 r hr l (by omega)
      --> this : ch r l ≤ 50331648 ∧ (3 ≤ r ∨ ch r l = lit r l) ∧ (r < 3 ∨ l + 1 = NL ∨ ch r l = carry l (col r (l - 1)) (col r l) (col r (l + 1)))
      exact ⟨this.1, (this.2.2.resolve_left r3).resolve_left (by omega)⟩
  obtain ⟨g1, g2, -, g3⟩ := f5 s hs
  --> g1 : 0 < sC (s + 1);  g2 : sC (s + 1) * (2 * sT (s + 1)) ≤ NG;  g3 : sL (s + 1) ≤ 256 * NU
  generalize s + 1 = s at *
  --> hs : s✝ < nst + 1;  hn : n < sL s;  g1 : 0 < sC s;  g2 : sC s * (2 * sT s) ≤ NG;  g3 : sL s ≤ 256 * NU
  --> ⊢ |↑(hint s n) / 2 ^ se s - 16777216 * w * t ^ n / (2 * ↑n + 1)| ≤ eps s
  have h2 : ∀ j < 256 + NU, Approx 281474976710656 (fun l => wd j l) (t ^ et (row j) * w ^ ew (row j)) (8 * sC s * (2 * sT s)) := by
    intro j hj
    --> j : ℕ;  hj : j < 256 + NU
    obtain ⟨a, b, -⟩ := f3 j hj
    --> a : row j < NR;  b : lost (row j) + 16 * NG ≤ NL
    have := Approx.chunk (C := 2) (N := 8 * sC s * (2 * sT s)) ((h1 _ a).mono (by rw [mul_assoc 8]; /-> ⊢ 2 * (8 * (sC s * (2 * sT s))) ≤ NL - lost (row j) -/ omega))
    --> this : Approx (16777216 ^ 2) (fun k => pre 16777216 (fun l => ↑(ch (row j) (2 * k + l))) 2) (t ^ et (row j) * w ^ ew (row j)) (8 * sC s * (2 * sT s))
    convert this using 2
    --> ⊢ 281474976710656 = 16777216 ^ 2
    · norm_num
    --> ⊢ ↑(wd j x✝) = pre 16777216 (fun l => ↑(ch (row j) (2 * x✝ + l))) 2
    · simp [pre_succ, wd]
  have hi : 256 + n / 256 < 256 + NU := by omega
  have hj : n % 256 < 256 + NU := by omega
  have h3 := (h2 _ hi).chunk.mul (h2 _ hj).chunk (one_le_pow₀ (by norm_num)) (hv _ _)
  rw [(f3 _ hi).2.2.1, (f3 _ hi).2.2.2, (f3 _ hj).2.2.1, (f3 _ hj).2.2.2] at h3
  have e1 : ((281474976710656:ℝ) ^ (8 * sC s)) ^ (2 * sT s + 1) = 2 ^ se s * 16777216 := by
    rw [two_pow_se g1, show (281474976710656:ℝ) = 16777216 ^ 2 by norm_num, ← pow_mul, ← pow_mul]; congr 1; /-> ⊢ 2 * (8 * sC s * (2 * sT s + 1)) = 16 * sC s * (2 * sT s + 1) -/ ring
  have e2 : (281474976710656:ℝ) ^ (8 * sC s) = 2 ^ (384 * sC s) := by
    rw [show (281474976710656:ℝ) = 2 ^ 48 by norm_num, ← pow_mul]; congr 1; /-> ⊢ 48 * (8 * sC s) = 384 * sC s -/ ring
  have h4 : |xint s n - 16777216 * w * t ^ n * 2 ^ se s| ≤ (64 * sT s + 4) * 2 ^ (384 * sC s) := by
    simp only [pre_chunk _ fun l => (wd (n % 256) l : ℝ), e1, if_pos (Nat.mod_lt n (show 0 < 256 by norm_num)),
      if_neg (show ¬256 + n / 256 < 256 by omega), Nat.add_sub_cancel_left] at h3
    --> h3 : |∑ x ∈ range (2 * sT s), pre 281474976710656 (fun l => ↑(wd (256 + n / 256) (8 * sC s * x + l))) (8 * sC s) * pre 281474976710656 (fun l => ↑(wd (n % 256) l)) (8 * sC s * (2 * sT s - x)) - t ^ (256 * (n / 256)) * w ^ 1 * (t ^ (n % 256) * w ^ 0) * (2 ^ se s * 16777216)| ≤ (32 * ↑(2 * sT s) + 4) * 281474976710656 ^ (8 * sC s)
    refine le_trans (le_of_eq ?_) (h3.trans (le_of_eq (by rw [e2]; push_cast; /-> ⊢ (32 * (2 * ↑(sT s)) + 4) * 2 ^ (384 * sC s) = (64 * ↑(sT s) + 4) * 2 ^ (384 * sC s) -/ ring)))
    --> ⊢ … = |∑ x ∈ range (2 * sT s), pre 281474976710656 (fun l => ↑(wd (256 + n / 256) (8 * sC s * x + l))) (8 * sC s) * pre 281474976710656 (fun l => ↑(wd (n % 256) l)) (8 * sC s * (2 * sT s - x)) - t ^ (256 * (n / 256)) * w ^ 1 * (t ^ (n % 256) * w ^ 0) * (2 ^ se s * 16777216)|
    rw [show t ^ n = t ^ (256 * (n / 256)) * t ^ (n % 256) by rw [← pow_add, Nat.div_add_mod], xint]
    --> ⊢ |↑(∑ k ∈ range (2 * sT s), pre 281474976710656 (fun l => wd (256 + n / 256) (8 * sC s * k + l)) (8 * sC s) * pre 281474976710656 (wd (n % 256)) (8 * sC s * (2 * sT s - k))) - 16777216 * w * (t ^ (256 * (n / 256)) * t ^ (n % 256)) * 2 ^ se s| = …
    push_cast; congr 2; /-> ⊢ 16777216 * w * (t ^ (256 * (n / 256)) * t ^ (n % 256)) * 2 ^ se s = t ^ (256 * (n / 256)) * w ^ 1 * (t ^ (n % 256) * w ^ 0) * (2 ^ se s * 16777216) -/ ring
  have h5 : |hint s n - xint s n / (2 * n + 1 : ℝ)| ≤ 2 ^ (384 * sC s) := by
    rw [hint, Int.cast_natCast, ← Nat.floor_div_eq_div (K := ℝ)]; push_cast
    --> ⊢ |↑⌊↑(xint s n) / (2 * ↑n + 1)⌋₊ - ↑(xint s n) / (2 * ↑n + 1)| ≤ 2 ^ (384 * sC s)
    exact (Nat.abs_floor_sub_le (by positivity)).trans (one_le_pow₀ (by norm_num))
  rw [eps, le_div_iff₀ (by positivity)]
  --> ⊢ … * 2 ^ se s ≤ (64 * ↑(sT s) + 5) * 2 ^ (384 * sC s)
  have hS : (0:ℝ) < 2 ^ se s := by positivity
  calc _ = |hint s n - xint s n / (2 * n + 1 : ℝ) + (xint s n - 16777216 * w * t ^ n * 2 ^ se s) / (2 * n + 1)| := by
        nth_rw 2 [← abs_of_pos hS]; rw [← abs_mul]; congr 1; field_simp; /-> ⊢ ↑(hint s n) * (2 * ↑n + 1) - 2 ^ se s * 16777216 * w * t ^ n = ↑(hint s n) * (2 * ↑n + 1) - ↑(xint s n) + (↑(xint s n) - 2 ^ se s * 16777216 * w * t ^ n) -/ ring
    _ ≤ 2 ^ (384 * sC s) + (64 * sT s + 4) * 2 ^ (384 * sC s) := by
        refine (abs_add_le _ _).trans (add_le_add h5 (le_trans ?_ h4))
        --> ⊢ |…| ≤ |↑(xint s n) - 16777216 * w * t ^ n * 2 ^ se s|
        rw [abs_div]; /-> ⊢ … / |2 * ↑n + 1| ≤ |↑(xint s n) - 16777216 * w * t ^ n * 2 ^ se s| -/ exact div_le_self (abs_nonneg _) (le_trans (by simp) (le_abs_self _))
    _ = _ := by ring

end LL
end

noncomputable section
namespace LL
def T.pad (p : ℕ) (M : ℕ) (f : ℕ → ℕ) (i : ℕ) : ℕ :=
  ((if (i < M) then (f i) else (0 : ℕ)))

def T.pair (p : ℕ) (M : ℕ) (f : ℕ → ℕ) (i : ℕ) : ℕ :=
  ((Numerics.pk p (if (((2 : ℕ) * i) < M) then (f ((2 : ℕ) * i)) else (0 : ℕ)) (if ((((2 : ℕ) * i) + (1 : ℕ)) < M) then (f (((2 : ℕ) * i) + (1 : ℕ))) else (0 : ℕ))))

def T.scale (p : ℕ) (f : ℕ → ℕ) (g : ℕ → ℕ) (i : ℕ) : ℕ :=
  ((Numerics.sc p (f i) (g i)))

def T.pows (p : ℕ) (x : ℕ) (i : ℕ) : ℕ :=
  ((Numerics.pw p x i))

def T.tw (p : ℕ) (f : ℕ → ℕ) (i : ℕ) : ℕ :=
  (let «x» : ℕ := (f i); (Numerics.pk p «x» («x» * «x»)))

def T.twb (p : ℕ) (im : ℕ) (Z : ℕ → ℕ) (i : ℕ) : ℕ :=
  (let «x» : ℕ := (Numerics.pw p ((Z ((i / (4 : ℕ)) * (4 : ℕ))) % (4294967296 : ℕ)) (i % (4 : ℕ))); (Numerics.pk p «x» («x» * (Numerics.pw p im (i % (4 : ℕ))))))

def T.cktw (p : ℕ) (im : ℕ) (N : ℕ) (Z : ℕ → ℕ) (Y : ℕ → ℕ) (U : ℕ → ℕ) (i : ℕ) : ℕ :=
  ((if ((∀ «j» : ℕ, «j» < N → ((((((Z «j») % (4294967296 : ℕ)) * ((Y «j») % (4294967296 : ℕ))) % p) = (1 : ℕ)) ∧ ((((U («j» / (4 : ℕ))) % (4294967296 : ℕ)) = ((((Z «j») / (4294967296 : ℕ)) * ((Z «j») / (4294967296 : ℕ))) % p)) ∧ (((«j» % (4 : ℕ)) = (0 : ℕ)) ∨ (((Z «j») % (4294967296 : ℕ)) = ((((Z («j» - (1 : ℕ))) % (4294967296 : ℕ)) * im) % p)))))) ∧ ((((im * im) + (1 : ℕ)) % p) = (0 : ℕ))) then (1 : ℕ) else (0 : ℕ)))

def T.cube (p : ℕ) (Z : ℕ → ℕ) (i : ℕ) : ℕ :=
  (let «z» : ℕ := (Z i); (((«z» % (4294967296 : ℕ)) * («z» / (4294967296 : ℕ))) % p))

def T.fwd3 (p : ℕ) (n : ℕ) (Z : ℕ → ℕ) (C : ℕ → ℕ) (t : ℕ → ℕ) (i : ℕ) : ℕ :=
  (let «no» : ℕ := ((0 : ℕ) + (0 : ℕ)); let «get0» («h» : ℕ) : ℕ := (let «idle» : ℕ := (if ((«no» = (1 : ℕ)) ∧ ((«h» = (1 : ℕ)) ∧ ((p = (1 : ℕ)) ∧ (i = (1 : ℕ))))) then (Numerics.sink (0 : ℕ) (0 : ℕ) (0 : ℕ) (0 : ℕ) (0 : … (the rest restates the numerics in Lean)

def T.bwd (p : ℕ) (n : ℕ) (Z : ℕ → ℕ) (t : ℕ → ℕ) (i : ℕ) : ℕ :=
  (let «no» : ℕ := ((0 : ℕ) + (0 : ℕ)); let «get0» («h» : ℕ) : ℕ := (let «idle» : ℕ := (if ((«no» = (1 : ℕ)) ∧ ((«h» = (1 : ℕ)) ∧ ((p = (1 : ℕ)) ∧ (i = (1 : ℕ))))) then (Numerics.sink (0 : ℕ) (0 : ℕ) (0 : ℕ) (0 : ℕ) (0 : ℕ) (0 : ℕ) (0 … (the rest restates the numerics in Lean)

def T.ext (p : ℕ) (n : ℕ) (Z : ℕ → ℕ) (t : ℕ → ℕ) (i : ℕ) : ℕ :=
  (let «x» : ℕ := (t (((i / ((2 : ℕ) * n)) * n) + (i % n))); (if ((i % ((2 : ℕ) * n)) < n) then «x» else (Numerics.sc p «x» ((Z (i / ((2 : ℕ) * n))) % (4294967296 : ℕ)))))

def T.vf (p : ℕ) (Z : ℕ → ℕ) (i : ℕ) : ℕ :=
  ((Numerics.pw p ((Z (i / (16 : ℕ))) % (4294967296 : ℕ)) (i % (16 : ℕ))))

def T.vt (p : ℕ) (Z : ℕ → ℕ) (i : ℕ) : ℕ :=
  ((Numerics.pw p ((Z (i % (16 : ℕ))) % (4294967296 : ℕ)) (i / (16 : ℕ))))

def T.cktop (p : ℕ) (m : ℕ) (L : ℕ) (Z : ℕ → ℕ) (V : ℕ → ℕ) (i : ℕ) : ℕ :=
  ((if (∀ «a» : ℕ, «a» < m → (∀ «j» : ℕ, «j» < m → ((((∑ «s» ∈ Finset.range m, (((Numerics.pw p ((Z «s») % (4294967296 : ℕ)) «a») * (V (((16 : ℕ) * «s») + «j»))) % p)) * ((4 : ℕ) ^ L)) % p) = (if («a» = «j») then (1 : ℕ) else (0 : ℕ))))) then (1 : ℕ) else (0 : ℕ)))

def T.dot (p : ℕ) (N : ℕ) (t : ℕ → ℕ) (u : ℕ → ℕ) (i : ℕ) : ℕ :=
  (((∑ «j» ∈ Finset.range N, (((Numerics.ln (i % (2 : ℕ)) (t «j»)) * (Numerics.ln (i / (2 : ℕ)) (u «j»))) % p)) % p))

def T.ckfa (p : ℕ) (N : ℕ) (F : ℕ → ℕ) (G : ℕ → ℕ) (i : ℕ) : ℕ :=
  ((if (((F (0 : ℕ)) = (1 : ℕ)) ∧ (∀ «j» : ℕ, «j» < N → (((((F «j») * (G «j»)) % p) = (1 : ℕ)) ∧ ((F («j» + (1 : ℕ))) = (((((((2 : ℕ) * «j») + (1 : ℕ)) * (((2 : ℕ) * «j») + (2 : ℕ))) % p) * (F «j»)) % p))))) then (1 : ℕ) else (0 : ℕ)))

def T.odd (p : ℕ) (F : ℕ → ℕ) (G : ℕ → ℕ) (i : ℕ) : ℕ :=
  ((((((F i) * (((2 : ℕ) * i) + (2 : ℕ))) % p) * (G (i + (1 : ℕ)))) % p))

def T.cheb (p : ℕ) (J : ℕ) (F : ℕ → ℕ) (G : ℕ → ℕ) (i : ℕ) : ℕ :=
  ((if (i ≤ J) then (((((((F ((J + i) / (2 : ℕ))) * (if (((J + i) % (2 : ℕ)) = (0 : ℕ)) then (1 : ℕ) else (J + i))) % p) * (G i)) % p) * (((G (((J - i) + (1 : ℕ)) / (2 : ℕ))) * (if (((J - i) % (2 : ℕ)) = (0 : ℕ)) then (1 : ℕ) else ((J - i) + (1 : ℕ)))) % p)) % p) else (0 : ℕ)))

def T.cktail (p : ℕ) (J : ℕ) (mu : ℕ) (z : ℕ → ℕ) (S : ℕ → ℕ) (i : ℕ) : ℕ :=
  ((if ((((mu * Numerics.kb) % p) = (Numerics.ka % p)) ∧ (((S (J + (1 : ℕ))) = (0 : ℕ)) ∧ (∀ «j» : ℕ, «j» < (J + (1 : ℕ)) → ((S «j») = (((z «j») + (mu * (S («j» + (1 : ℕ))))) % p))))) then (1 : ℕ) else (0 : ℕ)))

def T.khat (p : ℕ) (u : ℕ) (v : ℕ) (S : ℕ → ℕ) (F : ℕ → ℕ) (i : ℕ) : ℕ :=
  ((((((if ((i % (2 : ℕ)) = (0 : ℕ)) then u else v) * (S (i + (1 : ℕ)))) % p) * (F i)) % p))

def T.group (p : ℕ) (y0 : ℕ) (y1 : ℕ) (y2 : ℕ) (y3 : ℕ) (y4 : ℕ) (y5 : ℕ) (y6 : ℕ) (y7 : ℕ) (i : ℕ) (k : ℕ) : ℕ :=
  (let «no» : ℕ := ((0 : ℕ) + (0 : ℕ)); let «get0» («h» : ℕ) («h2» : ℕ) : ℕ := (let «idle» : ℕ := (if ((«no» = (1 : ℕ)) ∧ ((«h» = (1 : ℕ)) ∧ ((p = (1 : ℕ)) ∧ (i = (1 : ℕ))))) then … (the rest restates the numerics in Lean)

def T.chunk (p : ℕ) (C : ℕ) (R : ℕ → ℕ → ℕ) (G : ℕ → ℕ) (i : ℕ) (k : ℕ) : ℕ :=
  (((∑ «l» ∈ Finset.range C, (((R i ((C * k) + «l»)) * (G ((C - (1 : ℕ)) - «l»))) % p)) % p))

def T.lead (p : ℕ) (C : ℕ) (R : ℕ → ℕ → ℕ) (G : ℕ → ℕ) (i : ℕ) (k : ℕ) : ℕ :=
  ((∑ «l» ∈ Finset.range k, (((R i «l») * (G (C * ((k - (1 : ℕ)) - «l»)))) % p)))

def T.giant (p : ℕ) (R : ℕ → ℕ → ℕ) (i : ℕ) (k : ℕ) : ℕ :=
  ((Numerics.pk p (R ((256 : ℕ) + i) ((2 : ℕ) * k)) (R ((256 : ℕ) + i) (((2 : ℕ) * k) + (1 : ℕ)))))

def T.baby (p : ℕ) (N : ℕ) (R : ℕ → ℕ → ℕ) (i : ℕ) (k : ℕ) : ℕ :=
  ((Numerics.pk p (R i (((2 : ℕ) * N) - ((2 : ℕ) * k))) (R i (((2 : ℕ) * N) - (((2 : ℕ) * k) + (1 : ℕ))))))

def T.hilb (p : ℕ) (s : ℕ) (N : ℕ) (U : ℕ → ℕ → ℕ) (V : ℕ → ℕ → ℕ) (O : ℕ → ℕ) (i : ℕ) : ℕ :=
  (let «no» : ℕ := ((0 : ℕ) + (0 : ℕ)); let «get0» («h» : ℕ) («h2» : ℕ) : ℕ := (let «idle» : ℕ := (if ((«no» = (1 : ℕ)) ∧ ((«h» = (1 : ℕ)) ∧ ((p = (1 : ℕ)) ∧ (i = (1 : ℕ))))) then (Numerics.sink (0 : ℕ) (0 … (the rest restates the numerics in Lean)

def T.qgroup (p : ℕ) (y0 : ℕ) (y1 : ℕ) (y2 : ℕ) (y3 : ℕ) (y4 : ℕ) (y5 : ℕ) (y6 : ℕ) (y7 : ℕ) (i : ℕ) : ℕ :=
  (let «no» : ℕ := ((0 : ℕ) + (0 : ℕ)); let «get0» («h» : ℕ) : ℕ := (let «idle» : ℕ := (if ((«no» = (1 : ℕ)) ∧ ((«h» = (1 : ℕ)) ∧ ((p = (1 : ℕ)) ∧ (i = (1 : ℕ))))) then (Numerics.sink (0 : ℕ) … (the rest restates the numerics in Lean)

def T.coef (p : ℕ) (R : ℕ → ℕ) (G : ℕ → ℕ) (A : ℕ → ℕ) (B : ℕ → ℕ) (i : ℕ) : ℕ :=
  (let «o» : ℕ := (Numerics.qoff i); let «e» : ℕ := (Numerics.qex i); (((((∑ «g» ∈ Finset.range (Numerics.qlen i), (((R («o» + ((8 : ℕ) * «g»))) * (G «g»)) % p)) % p) * (A («e» / (1024 : ℕ)))) % p) * (((B («e» % (1024 : ℕ))) * (if ((Numerics.qsg i) = (0 : ℕ)) then (1 : ℕ) else (p - (1 : ℕ)))) % p)))

def T.addq (p : ℕ) (M : ℕ) (B : ℕ) (v : ℕ → ℕ) (q : ℕ → ℕ) (i : ℕ) : ℕ :=
  (let «x» : ℕ := (v i); (Numerics.pk p ((«x» % (4294967296 : ℕ)) + (if (i < M) then (q ((B + ((2 : ℕ) * i)) + (0 : ℕ))) else (0 : ℕ))) ((«x» / (4294967296 : ℕ)) + (if (i < M) then (q ((B + ((2 : ℕ) * i)) + (1 : ℕ))) else (0 : ℕ)))))

def T.zero (p : ℕ) (i : ℕ) : ℕ :=
  ((0 : ℕ))

def T.res (p : ℕ) (u : ℕ) (d : ℕ) (v : ℕ → ℕ) (c : ℕ → ℕ) (i : ℕ) : ℕ :=
  (let «x» : ℕ := (v i); let «y» : ℕ := (c i); (Numerics.pk p (((«x» % (4294967296 : ℕ)) + ((«y» % (4294967296 : ℕ)) * u)) + (if (i = (0 : ℕ)) then d else (0 : ℕ))) (((«x» / (4294967296 : ℕ)) + ((«y» / (4294967296 : ℕ)) * u)) + (if (i = (1 : ℕ)) then d else (0 : ℕ)))))

def T.lag (p : ℕ) (d : ℕ) (s : ℕ) (F : ℕ → ℕ) (A : ℕ → ℕ) (B : ℕ → ℕ) (i : ℕ) : ℕ :=
  (((((((d * ((Numerics.ln i (F (0 : ℕ))) + (Numerics.ln (0 : ℕ) (F i)))) + ((p - (1 : ℕ)) * (((A i) + ((((Numerics.goal p i) * d) % p) * d)) % p))) % p) * s) + (B i)) % p))

-- Left out here: 10 repetitive declarations (top1, top3, top4, …, mid8).
open Finset

open Lean Meta Elab Tactic in
/-- `rfl`, leaving the check to the kernel. -/
elab "krfl" : tactic => liftMetaTactic fun g => do
  let some (_, a, _) := (← instantiateMVars (← g.getType)).cleanupAnnotations.eq? | throwError "not an equation"
  g.assign (← mkEqRefl a)
  return []

open Lean Meta Elab Tactic in
/-- In a goal `P (f ..)`, unfolds `f` and introduces its `let`s. -/
elab "peel_lets" : tactic => liftMetaTactic fun g => do
  let .app P e := (← instantiateMVars (← g.getType)).cleanupAnnotations | throwError "not an application"
  let value ← match e.getAppFn with
    | .const n _ => pure (← getConstInfo n).value!
    | .fvar x => pure (← x.getDecl).value
    | _ => throwError "nothing to unfold"
  let mut body := value.betaRev e.getAppRevArgs
  let mut lets := #[]
  while body.isLet do
    lets := lets.push body
    body := body.letBody!
  let goal := lets.foldr (fun l b => .letE l.letName! l.letType! l.letValue! b false) (.app P body)
  return [(← (← g.replaceTargetDefEq goal).introNP lets.size).2]

structure Modulus (p : ℕ) : Prop where
  pos : 0 < p
  le : p ≤ 4294967296
  unit : IsUnit (Numerics.kb : ZMod p)

/-- The low or the high half of a word. -/
def lane (p e v : ℕ) : ZMod p := Numerics.ln e v

/-- A sequence that is stored two entries to a word. -/
def flat (p : ℕ) (t : ℕ → ℕ) (i : ℕ) : ZMod p := lane p (i % 2) (t (i / 2))

variable {p : ℕ}

lemma lo_cast (v : ℕ) : ((v % 4294967296 : ℕ) : ZMod p) = lane p 0 v := by simp [lane, Numerics.ln]
lemma hi_cast (v : ℕ) : ((v / 4294967296 : ℕ) : ZMod p) = lane p 1 v := by simp [lane, Numerics.ln]
lemma ln_cast (e v : ℕ) : (Numerics.ln e v : ZMod p) = lane p e v := rfl
lemma lane_hi {e} (h : ¬e = 0) (v) : lane p e v = lane p 1 v := by simp [lane, Numerics.ln, h]

lemma Modulus.lo (hp : Modulus p) (x y : ℕ) : (x % p + y % p * 4294967296) % 4294967296 = x % p := by
  have := Nat.mod_lt x hp.pos; have := hp.le; /-> this✝ : x % p < p;  this : p ≤ 4294967296 -/ omega
lemma Modulus.hi (hp : Modulus p) (x y : ℕ) : (x % p + y % p * 4294967296) / 4294967296 = y % p := by
  have := Nat.mod_lt x hp.pos; have := hp.le; omega

lemma Modulus.word (hp : Modulus p) (e x y : ℕ) : lane p e (x % p + y % p * 4294967296) = if e = 0 then (x : ZMod p) else y := by
  rw [lane, Numerics.ln, hp.lo, hp.hi]; /-> ⊢ ↑(if e = 0 then x % p else y % p) = if e = 0 then ↑x else ↑y -/ split_ifs <;> simp

lemma Modulus.pk (hp : Modulus p) (e x y : ℕ) : lane p e (Numerics.pk p x y) = if e = 0 then (x : ZMod p) else y := by
  rw [Numerics.pk, hp.word]

lemma Modulus.neg (hp : Modulus p) : ((p - 1 : ℕ) : ZMod p) = -1 := by simp [Nat.cast_sub hp.pos]

lemma pw_cast (x e : ℕ) : (Numerics.pw p x e : ZMod p) = (x : ZMod p) ^ e := by
  induction e using Nat.strong_induction_on generalizing x with | _ e ih =>
  --> ih : ∀ m < e, ∀ (x : ℕ), ↑(Numerics.pw p x m) = ↑x ^ m
  rw [Numerics.pw]; split_ifs with h0 h1 h2
  --> h0 : e = 0  ⊢ ↑1 = ↑x ^ e
  · simp [h0]
  --> h0 : ¬e = 0;  h1 : e = 1  ⊢ ↑x = ↑x ^ e
  · simp [h1]
  --> h0 : ¬e = 0;  h1 : ¬e = 1;  h2 : e % 2 = 0  ⊢ ↑(Numerics.pw p (x * x % p) (e / 2)) = ↑x ^ e
  · simp only [ih (e / 2) (by omega), ZMod.natCast_mod, ← sq, Nat.cast_pow, ← pow_mul]; congr 1; /-> ⊢ 2 * (e / 2) = e -/ omega
  --> h0 : ¬e = 0;  h1 : ¬e = 1;  h2 : ¬e % 2 = 0  ⊢ ↑(Numerics.pw p (x * x % p) (e / 2) * x % p) = ↑x ^ e
  · simp only [ih (e / 2) (by omega), ZMod.natCast_mod, ← sq, Nat.cast_mul, Nat.cast_pow, ← pow_mul, ← pow_succ]; congr 1; /-> ⊢ 2 * (e / 2) + 1 = e -/ omega

open Lean.Parser.Tactic in
macro "casts" loc:(location)? : tactic => `(tactic| simp only [Nat.cast_add, Nat.cast_mul, Nat.cast_sum, Nat.cast_pow, Nat.cast_ite, Nat.cast_zero,
  Nat.cast_one, Nat.cast_ofNat, ZMod.natCast_mod, lo_cast, hi_cast, ln_cast, pw_cast] $(loc)?)

lemma Modulus.sc (hp : Modulus p) (e x w : ℕ) : lane p e (Numerics.sc p x w) = lane p e x * w := by
  rw [Numerics.sc, hp.pk]; casts; split_ifs with h
  --> h : e = 0  ⊢ lane p 0 x * ↑w = lane p e x * ↑w
  · rw [h]
  --> h : ¬e = 0  ⊢ lane p 1 x * ↑w = lane p e x * ↑w
  · rw [lane_hi h]

lemma flat_add (t : ℕ → ℕ) (a r) : flat p t (2 * a + r) = lane p (r % 2) (t (a + r / 2)) := by
  rw [flat, Nat.mul_add_mod, Nat.mul_add_div two_pos]

lemma flat_pair (hp : Modulus p) (M f i) : flat p (T.pair p M f) i = if i < M then (f i : ZMod p) else 0 := by
  rw [flat, T.pair, hp.pk]
  --> ⊢ (if i % 2 = 0 then ↑(if 2 * (i / 2) < M then f (2 * (i / 2)) else 0) else ↑(if 2 * (i / 2) + 1 < M then f (2 * (i / 2) + 1) else 0)) = if i < M then ↑(f i) else 0
  by_cases h : i % 2 = 0
  --> h : i % 2 = 0
  · rw [if_pos h, show 2 * (i / 2) = i by omega]; /-> ⊢ ↑(if i < M then f i else 0) = if i < M then ↑(f i) else 0 -/ casts
  --> h : ¬i % 2 = 0
  · rw [if_neg h, show 2 * (i / 2) + 1 = i by omega]; casts

lemma lane_pad (e M f i) : lane p e (T.pad p M f i) = if i < M then lane p e (f i) else 0 := by
  rw [T.pad]; /-> ⊢ lane p e (if i < M then f i else 0) = if i < M then lane p e (f i) else 0 -/ split_ifs <;> simp [lane, Numerics.ln]

lemma blk_div {n i : ℕ} (h : i < n) (b) : (b * n + i) / n = b := by
  rw [mul_comm, Nat.mul_add_div (by omega), Nat.div_eq_of_lt h, add_zero]
lemma blk_mod {n i : ℕ} (h : i < n) (b) : (b * n + i) % n = i := by simp [Nat.mod_eq_of_lt h]

section Ring
variable {R : Type} [CommRing R]

lemma sum_blocks (f : ℕ → R) (B n) : ∑ j ∈ range (B * n), f j = ∑ b ∈ range B, ∑ r ∈ range n, f (b * n + r) := by
  induction B with
  --> ⊢ ∑ j ∈ range (0 * n), f j = ∑ b ∈ range 0, ∑ r ∈ range n, f (b * n + r)
  | zero => simp
  --> ih : ∑ j ∈ range (B * n), f j = ∑ b ∈ range B, ∑ r ∈ range n, f (b * n + r)
  --> ⊢ ∑ j ∈ range ((B + 1) * n), f j = ∑ b ∈ range (B + 1), ∑ r ∈ range n, f (b * n + r)
  | succ B ih => rw [add_one_mul, sum_range_add, ih, sum_range_succ]

lemma sum_pad {M N : ℕ} (h : M ≤ N) (f : ℕ → R) : ∑ j ∈ range N, (if j < M then f j else 0) = ∑ j ∈ range M, f j := by
  rw [← sum_filter]; congr 1; ext j; simp; /-> j : ℕ  ⊢ j < M → j < N -/ omega

/-- The extension of `h` that is multiplied by `z` after each `n` steps. -/
def qp (n : ℕ) (z : R) (h : ℕ → R) (i : ℕ) : R := z ^ (i / n) * h (i % n)

lemma hankel_split {B m n i : ℕ} (hn : 0 < n) {H c z : ℕ → R} {h c' : ℕ → ℕ → R}
    (hH : ∀ j, c j ≠ 0 → H (i + j) = ∑ s ∈ range m, qp n (z s) (h s) (i + j))
    (hc : ∀ s < m, ∀ r < n, c' s r = ∑ b ∈ range B, z s ^ b * c (b * n + r)) :
    hk (B * n) H c i = ∑ s ∈ range m, z s ^ (i / n) * hk n (qp n (z s) (h s)) (c' s) (i % n) := by
  have : ∀ j, H (i + j) * c j = ∑ s ∈ range m, qp n (z s) (h s) (i + j) * c j := fun j => by
    --> j : ℕ  ⊢ H (i + j) * c j = ∑ s ∈ range m, qp n (z s) (h s) (i + j) * c j
    by_cases h0 : c j = 0
    --> h0 : c j = 0
    · simp [h0]
    --> h0 : ¬c j = 0
    · rw [hH j h0, sum_mul]
  simp only [hk, this]; rw [sum_comm]
  --> ⊢ ∑ y ∈ range m, ∑ x ∈ range (B * n), qp n (z y) (h y) (i + x) * c x = ∑ s ∈ range m, z s ^ (i / n) * ∑ j ∈ range n, qp n (z s) (h s) (i % n + j) * c' s j
  refine sum_congr rfl fun s hs => ?_
  --> s : ℕ;  hs : s ∈ range m  ⊢ ∑ x ∈ range (B * n), qp n (z s) (h s) (i + x) * c x = …
  rw [sum_blocks, sum_comm, mul_sum]
  --> ⊢ ∑ y ∈ range n, ∑ x ∈ range B, qp n (z s) (h s) (i + (x * n + y)) * c (x * n + y) = ∑ i_1 ∈ range n, z s ^ (i / n) * (qp n (z s) (h s) (i % n + i_1) * c' s i_1)
  refine sum_congr rfl fun r hr => ?_
  --> r : ℕ;  hr : r ∈ range n
  --> ⊢ ∑ x ∈ range B, qp n (z s) (h s) (i + (x * n + r)) * c (x * n + r) = z s ^ (i / n) * (qp n (z s) (h s) (i % n + r) * c' s r)
  rw [hc s (mem_range.1 hs) r (mem_range.1 hr), mul_sum, mul_sum]
  --> ⊢ … = ∑ i_1 ∈ range B, z s ^ (i / n) * (qp n (z s) (h s) (i % n + r) * (z s ^ i_1 * c (i_1 * n + r)))
  refine sum_congr rfl fun b _ => ?_
  --> b : ℕ;  x✝ : b ∈ range B
  --> ⊢ qp n (z s) (h s) (i + (b * n + r)) * c (b * n + r) = z s ^ (i / n) * (qp n (z s) (h s) (i % n + r) * (z s ^ b * c (b * n + r)))
  rw [show i + (b * n + r) = i % n + r + (i / n + b) * n by linarith [Nat.div_add_mod i n], qp, qp,
    Nat.add_mul_div_right _ _ hn, Nat.add_mul_mod_self_right]; /-> ⊢ z s ^ ((i % n + r) / n + (i / n + b)) * h s ((i % n + r) % n) * c (b * n + r) = z s ^ (i / n) * (z s ^ ((i % n + r) / n) * h s ((i % n + r) % n) * (z s ^ b * c (b * n + r))) -/ ring

lemma dot_split {B m n : ℕ} {c z : ℕ → R} {c' : ℕ → ℕ → R} (o : ℕ → ℕ → R)
    (hc : ∀ s < m, ∀ r < n, c' s r = ∑ b ∈ range B, z s ^ b * c (b * n + r)) :
    ∑ i ∈ range (B * n), c i * ∑ s ∈ range m, z s ^ (i / n) * o s (i % n) = ∑ s ∈ range m, ∑ r ∈ range n, c' s r * o s r := by
  simp only [mul_sum]; rw [sum_comm]
  --> ⊢ ∑ y ∈ range m, ∑ x ∈ range (B * n), c x * (z y ^ (x / n) * o y (x % n)) = …
  refine sum_congr rfl fun s hs => ?_
  --> s : ℕ;  hs : s ∈ range m
  --> ⊢ ∑ x ∈ range (B * n), c x * (z s ^ (x / n) * o s (x % n)) = ∑ r ∈ range n, c' s r * o s r
  rw [sum_blocks, sum_comm]
  --> ⊢ ∑ y ∈ range n, ∑ x ∈ range B, c (x * n + y) * (z s ^ ((x * n + y) / n) * o s ((x * n + y) % n)) = ∑ r ∈ range n, c' s r * o s r
  refine sum_congr rfl fun r hr => ?_
  --> r : ℕ;  hr : r ∈ range n
  --> ⊢ ∑ x ∈ range B, c (x * n + r) * (z s ^ ((x * n + r) / n) * o s ((x * n + r) % n)) = c' s r * o s r
  rw [mem_range] at hs hr
  --> hs : s < m;  hr : r < n
  rw [hc s hs r hr, sum_mul]
  --> ⊢ … = ∑ i ∈ range B, z s ^ i * c (i * n + r) * o s r
  exact sum_congr rfl fun b _ => by rw [blk_div hr, blk_mod hr]; /-> b : ℕ;  x✝ : b ∈ range B  ⊢ c (b * n + r) * (z s ^ b * o s r) = z s ^ b * c (b * n + r) * o s r -/ ring
end Ring

def T.fwd (p n : ℕ) (Z t : ℕ → ℕ) : ℕ → ℕ := T.fwd3 p n Z (T.cube p Z) t

lemma fwd_lane (hp : Modulus p) {Z : ℕ → ℕ} (hZ : ∀ β, lane p 1 (Z β) = lane p 0 (Z β) ^ 2) {n i : ℕ} (hi : i < n) (t e β) :
    lane p e (T.fwd p n Z t (β * n + i)) = ∑ j ∈ range 4, lane p 0 (Z β) ^ j * lane p e (t (β / 4 * (4 * n) + (j * n + i))) := by
  have e1 : (β * n + i) / (4 * n) = β / 4 := by rw [mul_comm 4, ← Nat.div_div_eq_div_mul, blk_div hi]
  simp only [T.fwd, T.fwd3, T.cube, hp.word, e1, blk_div hi, blk_mod hi, sum_range_succ, sum_range_zero, ← add_assoc, add_right_comm _ _ i, zero_mul, one_mul, add_zero]
  casts; rw [hZ]; split_ifs with h
  --> h : e = 0  ⊢ (long)
  · rw [h]; ring
  --> h : ¬e = 0  ⊢ (long)
  · simp only [lane_hi h]; ring

/-- The tables of twiddle factors for one level. -/
structure Tw (p N : ℕ) (Z Y U ZB ZC YC : ℕ → ℕ) : Prop where
  zc : ∀ n t, T.fwd3 p n Z ZC t = T.fwd p n Z t
  yc : ∀ n t, T.fwd3 p n Y YC t = T.fwd p n Y t
  zz : ∀ β, lane p 1 (Z β) = lane p 0 (Z β) ^ 2
  yy : ∀ β, lane p 1 (Y β) = lane p 0 (Y β) ^ 2
  up : ∀ β < N, lane p 0 (Z β) ^ 4 = lane p 0 (U (β / 4))
  orth : ∀ β, β * 4 + 3 < N → ∀ a < 4, ∀ j < 4,
    ∑ s ∈ range 4, lane p 0 (Z (β * 4 + s)) ^ a * lane p 0 (Y (β * 4 + s)) ^ j = if a = j then 4 else 0
  bwd : ∀ β, β * 4 + 3 < N → ∀ n t e, ∀ i < 4 * n, lane p e (T.bwd p n ZB t (β * (4 * n) + i)) =
    ∑ s ∈ range 4, lane p 0 (Z (β * 4 + s)) ^ (i / n) * lane p e (t ((β * 4 + s) * n + i % n))

lemma of_test {P : Prop} [Decidable P] (h : (if P then 1 else 0 : ℕ) = 1) : P := by simpa using h

lemma cast_eq {x y : ℕ} (h : x = y) (p : ℕ) : (x : ZMod p) = y := congrArg _ h

lemma tw_spec (hp : Modulus p) (im N : ℕ) (Zf Yf Z Y U ZB ZC YC ok : ℕ → ℕ) (h : ok 0 = 1)
    (e1 : Z = T.tw p Zf := by krfl) (e2 : Y = T.tw p Yf := by krfl) (e3 : ZB = T.twb p im Z := by krfl)
    (e4 : ok = T.cktw p im N Z Y U := by krfl) (e5 : ZC = T.cube p Z := by krfl) (e6 : YC = T.cube p Y := by krfl) :
    Tw p N Z Y U ZB ZC YC := by
  rw [e4, T.cktw] at h
  --> h : (if (∀ j < N, Z j % 4294967296 * (Y j % 4294967296) % p = 1 ∧ U (j / 4) % 4294967296 = Z j / 4294967296 * (Z j / 4294967296) % p ∧ (j % 4 = 0 ∨ Z j % 4294967296 = Z (j - 1) % 4294967296 * im % p)) ∧ (im * im + 1) % p = 0 then 1 else 0) = 1
  obtain ⟨h, hI⟩ := of_test h
  --> h : ∀ j < N, Z j % 4294967296 * (Y j % 4294967296) % p = 1 ∧ U (j / 4) % 4294967296 = Z j / 4294967296 * (Z j / 4294967296) % p ∧ (j % 4 = 0 ∨ Z j % 4294967296 = Z (j - 1) % 4294967296 * im % p)
  --> hI : (im * im + 1) % p = 0
  replace hI := cast_eq hI p
  --> hI : ↑((im * im + 1) % p) = ↑0
  casts at hI
  --> hI : ↑im * ↑im + 1 = 0
  have I2 : (im : ZMod p) ^ 2 = -1 := by linear_combination hI
  have zz : ∀ β, lane p 1 (Z β) = lane p 0 (Z β) ^ 2 := by simp [e1, T.tw, hp.pk, sq]
  have hz : ∀ β, β * 4 + 3 < N → ∀ s < 4, lane p 0 (Z (β * 4 + s)) = lane p 0 (Z (β * 4)) * im ^ s := by
    intro β hβ s hs
    --> β : ℕ;  hβ : β * 4 + 3 < N;  s : ℕ;  hs : s < 4
    induction s with
    --> hs : 0 < 4  ⊢ lane p 0 (Z (β * 4 + 0)) = lane p 0 (Z (β * 4)) * ↑im ^ 0
    | zero => simp
    | succ s ih =>
      --> ih : s < 4 → lane p 0 (Z (β * 4 + s)) = lane p 0 (Z (β * 4)) * ↑im ^ s;  hs : s + 1 < 4
      --> ⊢ lane p 0 (Z (β * 4 + (s + 1))) = lane p 0 (Z (β * 4)) * ↑im ^ (s + 1)
      have := cast_eq ((h (β * 4 + (s+1)) (by omega)).2.2.resolve_left (by omega)) p
      --> this : ↑(Z (β * 4 + (s + 1)) % 4294967296) = ↑(Z (β * 4 + (s + 1) - 1) % 4294967296 * im % p)
      casts at this
      --> this : lane p 0 (Z (β * 4 + (s + 1))) = lane p 0 (Z (β * 4 + (s + 1) - 1)) * ↑im
      rw [this, ← add_assoc, Nat.add_sub_cancel, ih (by omega)]; /-> ⊢ lane p 0 (Z (β * 4)) * ↑im ^ s * ↑im = lane p 0 (Z (β * 4)) * ↑im ^ (s + 1) -/ ring
  have hy : ∀ β < N, lane p 0 (Z β) * lane p 0 (Y β) = 1 := fun β hβ => by
    --> β : ℕ;  hβ : β < N  ⊢ lane p 0 (Z β) * lane p 0 (Y β) = 1
    have := cast_eq (h β hβ).1 p; casts at this; /-> this : lane p 0 (Z β) * lane p 0 (Y β) = 1 -/ exact this
  refine ⟨fun _ _ => by rw [e5, T.fwd], fun _ _ => by rw [e6, T.fwd], zz, by simp [e2, T.tw, hp.pk, sq], fun β hβ => ?_, fun β hβ a ha j hj => ?_, fun β hβ n t e i hi => ?_⟩
  --> β : ℕ;  hβ : β < N  ⊢ lane p 0 (Z β) ^ 4 = lane p 0 (U (β / 4))
  · have := cast_eq (h β hβ).2.1 p
    --> this : ↑(U (β / 4) % 4294967296) = ↑(Z β / 4294967296 * (Z β / 4294967296) % p)
    casts at this; rw [this, zz]; /-> this : lane p 0 (U (β / 4)) = lane p 1 (Z β) * lane p 1 (Z β)  ⊢ lane p 0 (Z β) ^ 4 = lane p 0 (Z β) ^ 2 * lane p 0 (Z β) ^ 2 -/ ring
  --> β : ℕ;  hβ : β * 4 + 3 < N;  a : ℕ;  ha : a < 4;  j : ℕ;  hj : j < 4
  --> ⊢ ∑ s ∈ range 4, lane p 0 (Z (β * 4 + s)) ^ a * lane p 0 (Y (β * 4 + s)) ^ j = if a = j then 4 else 0
  · have y0 := hy (β * 4) (by omega)
    --> y0 : lane p 0 (Z (β * 4)) * lane p 0 (Y (β * 4)) = 1
    have : ∀ s ∈ range 4, lane p 0 (Z (β * 4 + s)) ^ a * lane p 0 (Y (β * 4 + s)) ^ j =
        lane p 0 (Z (β * 4)) ^ a * lane p 0 (Y (β * 4)) ^ j * ((im : ZMod p) ^ a * (-im) ^ j) ^ s := by
      intro s hs
      --> s : ℕ;  hs : s ∈ range 4
      rw [mem_range] at hs
      --> hs : s < 4
      have y1 := hy (β * 4 + s) (by omega)
      --> y1 : lane p 0 (Z (β * 4 + s)) * lane p 0 (Y (β * 4 + s)) = 1
      rw [hz β hβ s hs] at y1 ⊢
      --> y1 : lane p 0 (Z (β * 4)) * ↑im ^ s * lane p 0 (Y (β * 4 + s)) = 1
      --> ⊢ (lane p 0 (Z (β * 4)) * ↑im ^ s) ^ a * lane p 0 (Y (β * 4 + s)) ^ j = …
      have i1 : (im : ZMod p) ^ s * (-im) ^ s = 1 := by rw [← mul_pow, mul_neg, ← sq, I2]; /-> ⊢ (- -1) ^ s = 1 -/ simp
      generalize -(im : ZMod p) = m at i1 ⊢
      --> m : ZMod p;  i1 : ↑im ^ s * m ^ s = 1  ⊢ … = … * (↑im ^ a * m ^ j) ^ s
      rw [show lane p 0 (Y (β * 4 + s)) = lane p 0 (Y (β * 4)) * m ^ s by
        linear_combination lane p 0 (Y (β * 4)) * m ^ s * y1 - lane p 0 (Y (β * 4 + s)) * ((im : ZMod p) ^ s * m ^ s * y0 + i1)]
      --> ⊢ … * (lane p 0 (Y (β * 4)) * m ^ s) ^ j = …
      ring
    have geo : ∑ s ∈ range 4, ((im : ZMod p) ^ a * (-im) ^ j) ^ s = if a = j then 4 else 0 := by
      generalize (im : ZMod p) = I at I2
      --> I : ZMod p;  I2 : I ^ 2 = -1  ⊢ ∑ s ∈ range 4, (I ^ a * (-I) ^ j) ^ s = if a = j then 4 else 0
      clear * - I2 ha hj
      simp only [sum_range_succ, sum_range_zero]
      --> ⊢ 0 + (I ^ a * (-I) ^ j) ^ 0 + (I ^ a * (-I) ^ j) ^ 1 + (I ^ a * (-I) ^ j) ^ 2 + (I ^ a * (-I) ^ j) ^ 3 = if a = j then 4 else 0
      interval_cases a <;> interval_cases j <;> grind
    rw [sum_congr rfl this, ← mul_sum, geo]
    --> ⊢ (lane p 0 (Z (β * 4)) ^ a * lane p 0 (Y (β * 4)) ^ j * if a = j then 4 else 0) = if a = j then 4 else 0
    split_ifs with e
    --> e : a = j  ⊢ lane p 0 (Z (β * 4)) ^ a * lane p 0 (Y (β * 4)) ^ j * 4 = 4
    · rw [e, ← mul_pow, y0]; /-> ⊢ 1 ^ j * 4 = 4 -/ simp
    --> e : ¬a = j  ⊢ lane p 0 (Z (β * 4)) ^ a * lane p 0 (Y (β * 4)) ^ j * 0 = 0
    · simp
  --> β : ℕ;  hβ : β * 4 + 3 < N;  n : ℕ;  t : ℕ → ℕ;  e i : ℕ;  hi : i < 4 * n
  --> ⊢ lane p e (T.bwd p n ZB t (β * (4 * n) + i)) = ∑ s ∈ range 4, lane p 0 (Z (β * 4 + s)) ^ (i / n) * lane p e (t ((β * 4 + s) * n + i % n))
  · have hn : 0 < n := by omega
    have a4 : i / n < 4 := (Nat.div_lt_iff_lt_mul hn).2 hi
    have d1 : (β * (4 * n) + i) / n = β * 4 + i / n := by rw [← mul_assoc, mul_comm _ n, Nat.mul_add_div hn]
    have d2 : (β * (4 * n) + i) % n = i % n := by rw [← mul_assoc]; /-> ⊢ (β * 4 * n + i) % n = i % n -/ simp
    have ng : ∀ x : ℕ, ((p - x % p : ℕ) : ZMod p) = -x := fun x => by simp [Nat.cast_sub (Nat.mod_lt x hp.pos).le]
    rw [sum_congr rfl fun s hs => by rw [hz β hβ s (mem_range.1 hs), show (β * 4 + s) * n + i % n = β * (4 * n) + i % n + s * n by ring]]
    --> ⊢ … = ∑ s ∈ range 4, (lane p 0 (Z (β * 4)) * ↑im ^ s) ^ (i / n) * lane p e (t (β * (4 * n) + i % n + s * n))
    simp only [T.bwd, hp.word]
    simp only [e3, T.twb, Numerics.pk, hp.lo, hp.hi, d1, d2, blk_div hi, blk_div a4, blk_mod a4, sum_range_succ, sum_range_zero, zero_mul, one_mul, add_zero,
      show (β * 4 + i / n) % 2 = i / n % 2 by omega]
    simp only [Nat.cast_add, Nat.cast_mul, Nat.cast_ite, ng]
    casts
    generalize i / n = a
    --> a : ℕ  ⊢ (long)
    have sg : ∀ x : ZMod p, (if a % 2 = 0 then x else -x) = x * ((im : ZMod p) ^ 2) ^ a := fun x => by
      --> x : ZMod p  ⊢ (if a % 2 = 0 then x else -x) = x * (↑im ^ 2) ^ a
      rw [I2, neg_one_pow_eq_pow_mod_two]; /-> ⊢ (if a % 2 = 0 then x else -x) = x * (-1) ^ (a % 2) -/ rcases Nat.mod_two_eq_zero_or_one a with h | h <;> simp [h]
    simp only [sg]; split_ifs with h
    --> h : e = 0  ⊢ (long)
    · rw [h]; ring
    --> h : ¬e = 0  ⊢ (long)
    · simp only [lane_hi h]; ring

/-- The product that block `β` of a level has to compute. -/
def blk (p n : ℕ) (Z K c : ℕ → ℕ) (e β i : ℕ) : ZMod p :=
  hk n (qp n (lane p 0 (Z β)) fun r => flat p K (β * n + r)) (fun r => lane p e (c (β * n + r))) i

lemma Tw.data (hp : Modulus p) {N Z Y U ZB ZC YC} (h : Tw p N Z Y U ZB ZC YC) (n c e β) : ∀ s < 4, ∀ r < n,
    lane p e (T.fwd p n Z c ((β * 4 + s) * n + r)) = ∑ b ∈ range 4, lane p 0 (Z (β * 4 + s)) ^ b * lane p e (c (β * (4 * n) + (b * n + r))) :=
  fun s hs r hr => by rw [fwd_lane hp h.zz hr, blk_div hs]

lemma Tw.split (hp : Modulus p) {N Z Y U ZB ZC YC} (h : Tw p N Z Y U ZB ZC YC) {β n n2 : ℕ} (hβ : β * 4 + 3 < N) (h0 : 0 < n) (hn : n = 2 * n2) (K c e i) :
    4 * blk p (4 * n) U K c e β i = ∑ s ∈ range 4, lane p 0 (Z (β * 4 + s)) ^ (i / n) *
      blk p n Z (T.fwd p n2 Y K) (T.fwd p n Z c) e (β * 4 + s) (i % n) := by
  refine Eq.trans ?_ (hankel_split (B := 4) h0 (H := fun k => 4 * qp (4 * n) (lane p 0 (U β)) (fun r => flat p K (β * (4 * n) + r)) k)
    (c := fun r => lane p e (c (β * (4 * n) + r))) (fun j _ => ?_) (h.data hp n c e β))
  --> ⊢ 4 * blk p (4 * n) U K c e β i = hk (4 * n) (fun k => 4 * qp (4 * n) (lane p 0 (U β)) (fun r => flat p K (β * (4 * n) + r)) k) (fun r => lane p e (c (β * (4 * n) + r))) i
  · simp only [blk, hk, mul_sum, mul_assoc]
  --> j : ℕ;  x✝ : lane p e (c (β * (4 * n) + j)) ≠ 0
  --> ⊢ 4 * qp (4 * n) (lane p 0 (U β)) (fun r => flat p K (β * (4 * n) + r)) (i + j) = ∑ s ∈ range 4, qp n (lane p 0 (Z (β * 4 + s))) (fun r => flat p (T.fwd p n2 Y K) ((β * 4 + s) * n + r)) (i + j)
  generalize i + j = k
  --> k : ℕ  ⊢ 4 * qp (4 * n) (lane p 0 (U β)) … k = ∑ s ∈ range 4, qp n (lane p 0 (Z (β * 4 + s))) … k
  have hk := Nat.mod_lt k h0
  --> hk : k % n < n
  have : ∀ s ∈ range 4, qp n (lane p 0 (Z (β * 4 + s))) (fun r => flat p (T.fwd p n2 Y K) ((β * 4 + s) * n + r)) k =
      ∑ j ∈ range 4, lane p 0 (Z (β * 4 + s)) ^ (k / n % 4) * lane p 0 (Y (β * 4 + s)) ^ j *
        (lane p 0 (U β) ^ (k / n / 4) * flat p K (β * (4 * n) + (j * n + k % n))) := by
    intro s hs
    --> s : ℕ;  hs : s ∈ range 4
    rw [mem_range] at hs
    --> hs : s < 4
    have u := h.up (β * 4 + s) (by omega)
    --> u : lane p 0 (Z (β * 4 + s)) ^ 4 = lane p 0 (U ((β * 4 + s) / 4))
    rw [blk_div hs] at u
    --> u : lane p 0 (Z (β * 4 + s)) ^ 4 = lane p 0 (U β)
    rw [qp]; nth_rw 1 [← Nat.div_add_mod (k / n) 4]
    --> ⊢ lane p 0 (Z (β * 4 + s)) ^ (4 * (k / n / 4) + k / n % 4) * flat p (T.fwd p n2 Y K) ((β * 4 + s) * n + k % n) = …
    rw [pow_add, pow_mul, u]
    --> ⊢ lane p 0 (U β) ^ (k / n / 4) * … * flat p (T.fwd p n2 Y K) ((β * 4 + s) * n + k % n) = ∑ j ∈ range 4, lane p 0 (Z (β * 4 + s)) ^ (k / n % 4) * lane p 0 (Y (β * 4 + s)) ^ j * …
    generalize k % n = r at *
    --> r : ℕ;  hk : r < n
    --> ⊢ … * flat p (T.fwd p n2 Y K) ((β * 4 + s) * n + r) = ∑ j ∈ range 4, … * (lane p 0 (U β) ^ (k / n / 4) * flat p K (β * (4 * n) + (j * n + r)))
    rw [show (β * 4 + s) * n + r = 2 * ((β * 4 + s) * n2) + r by rw [hn]; ring, flat_add, fwd_lane hp h.yy (by omega), mul_sum, blk_div hs]
    --> ⊢ ∑ i ∈ range 4, … * (lane p 0 (Y (β * 4 + s)) ^ i * lane p (r % 2) (K (β * (4 * n2) + (i * n2 + r / 2)))) = …
    refine sum_congr rfl fun j _ => ?_
    --> x✝¹ : lane p e (c (β * (4 * n) + j✝)) ≠ 0;  x✝ : j ∈ range 4
    --> ⊢ … * (lane p 0 (Y (β * 4 + s)) ^ j * lane p (r % 2) (K (β * (4 * n2) + (j * n2 + r / 2)))) = …
    rw [show β * (4 * n) + (j * n + r) = 2 * (β * (4 * n2) + j * n2) + r by rw [hn]; ring, flat_add, add_assoc]; /-> ⊢ … = … * (lane p 0 (U β) ^ (k / n / 4) * lane p (r % 2) (K (β * (4 * n2) + (j * n2 + r / 2)))) -/ ring
  rw [sum_congr rfl this, sum_comm, sum_congr rfl fun j hj => by rw [← sum_mul, h.orth β hβ _ (Nat.mod_lt _ four_pos) j (mem_range.1 hj)]]
  --> ⊢ … = ∑ j ∈ range 4, (if k / n % 4 = j then 4 else 0) * (lane p 0 (U β) ^ (k / n / 4) * flat p K (β * (4 * n) + (j * n + k % n)))
  simp only [ite_mul, zero_mul, sum_ite_eq, mem_range, Nat.mod_lt _ four_pos, if_true, qp]
  --> ⊢ 4 * (lane p 0 (U β) ^ (k / (4 * n)) * flat p K (β * (4 * n) + k % (4 * n))) = 4 * (lane p 0 (U β) ^ (k / n / 4) * flat p K (β * (4 * n) + (k / n % 4 * n + k % n)))
  rw [Nat.div_div_eq_div_mul, mul_comm 4 n, Nat.mod_mul]; /-> ⊢ 4 * (lane p 0 (U β) ^ (k / (n * 4)) * flat p K (β * (n * 4) + (k % n + n * (k / n % 4)))) = 4 * (lane p 0 (U β) ^ (k / (n * 4)) * flat p K (β * (n * 4) + (k / n % 4 * n + k % n))) -/ ring_nf

structure Good (p N n L : ℕ) (Z K c o : ℕ → ℕ) : Prop where
  eq : ∀ e, ∀ β < N, ∀ i < n, lane p e (o (β * n + i)) = 4 ^ L * blk p n Z K c e β i

structure GoodQ (p N n L : ℕ) (Z K c X : ℕ → ℕ) : Prop where
  eq : ∀ k, (X k : ZMod p) = 4 ^ L * ∑ β ∈ range N, ∑ i ∈ range n, lane p (k % 2) (c (β * n + i)) * blk p n Z K c (k / 2) β i

def MidSpec (p b : ℕ) (mid : (ℕ → ℕ) → (ℕ → ℕ) → ℕ → ℕ) : Prop := ∀ E t e i, lane p e (mid E t i) =
  ∑ j ∈ range b, lane p e (t (i / b * b + j)) * lane p ((i % 2 + j) % 2) (E (i / b * b + i % b / 2 + (i % 2 + j) / 2))

def TopSpec (p m : ℕ) (top : ℕ → (ℕ → ℕ) → (ℕ → ℕ) → ℕ → ℕ) : Prop := ∀ n V t e i, lane p e (top n V t i) =
  ∑ j ∈ range m, lane p e (t (j * n + i % n)) * lane p (j % 2) (V (i / n * 8 + j / 2))

macro "lanes_tac" e:ident : tactic => `(tactic| (
  simp only [sum_range_succ, sum_range_zero, Nat.reduceAdd, Nat.reduceMod, Nat.reduceDiv, zero_add]
  casts
  by_cases h : $e = 0
  · rw [if_pos h, h]
  · simp only [if_neg h, lane_hi h]))

macro "top_tac" hp:ident T:ident : tactic => `(tactic| (
  intro n V t e i
  simp only [$T:ident, Modulus.word $hp]
  lanes_tac e))

macro "mid_tac" hp:ident T:ident : tactic => `(tactic| (
  intro E t e i
  rcases Nat.mod_two_eq_zero_or_one i with h2 | h2 <;>
  simp only [$T:ident, h2, one_ne_zero, if_true, if_false, Modulus.word $hp] <;>
  lanes_tac e))

lemma leaf_spec (hp : Modulus p) {b mid} (hm : MidSpec p b mid) (N n : ℕ) (Z K E c o : ℕ → ℕ) (hb : b = 2 * n := by decide)
    (e1 : E = T.ext p n Z K := by krfl) (e2 : o = mid E c := by krfl) : Good p N b 0 Z K c o := by
  refine ⟨fun e β _ i hi => ?_⟩
  --> e β : ℕ;  x✝ : β < N;  i : ℕ;  hi : i < b  ⊢ lane p e (o (β * b + i)) = 4 ^ 0 * blk p b Z K c e β i
  rw [e2, hm, blk_div hi, blk_mod hi, pow_zero, one_mul]
  --> ⊢ ∑ j ∈ range b, lane p e (c (β * b + j)) * lane p (((β * b + i) % 2 + j) % 2) (E (β * b + i / 2 + ((β * b + i) % 2 + j) / 2)) = blk p b Z K c e β i
  refine sum_congr rfl fun j hj => ?_
  --> j : ℕ;  hj : j ∈ range b
  --> ⊢ … = qp b (lane p 0 (Z β)) (fun r => flat p K (β * b + r)) (i + j) * (fun r => lane p e (c (β * b + r))) j
  rw [mem_range] at hj
  --> hj : j < b
  rw [mul_comm]; congr 1
  --> ⊢ lane p (((β * b + i) % 2 + j) % 2) (E (β * b + i / 2 + ((β * b + i) % 2 + j) / 2)) = qp b (lane p 0 (Z β)) (fun r => flat p K (β * b + r)) (i + j)
  rw [show (β * b + i) % 2 = i % 2 by rw [hb, mul_left_comm]; omega, add_assoc, show i / 2 + (i % 2 + j) / 2 = (i + j) / 2 by omega,
    show (i % 2 + j) % 2 = (i + j) % 2 by omega]
  --> ⊢ lane p ((i + j) % 2) (E (β * b + (i + j) / 2)) = qp b (lane p 0 (Z β)) (fun r => flat p K (β * b + r)) (i + j)
  have hk : (i + j) / 2 < b := by omega
  generalize i + j = k at hk
  --> k : ℕ;  hk : k / 2 < b
  --> ⊢ lane p (k % 2) (E (β * b + k / 2)) = qp b (lane p 0 (Z β)) (fun r => flat p K (β * b + r)) k
  have d : (β * b + k / 2) % n = k % b / 2 := by rw [hb, Nat.mod_mul_right_div_self, ← mul_assoc]; /-> ⊢ (β * 2 * n + k / 2) % n = k / 2 % n -/ simp
  have f : flat p K (β * b + k % b) = lane p (k % 2) (K (β * n + k % b / 2)) := by
    rw [hb, mul_left_comm, flat_add, Nat.mod_mul_right_mod]
  simp only [e1, T.ext, ← hb, blk_div hk, blk_mod hk, d, qp, f]
  --> ⊢ lane p (k % 2) (if k / 2 < n then K (β * n + k % b / 2) else Numerics.sc p (K (β * n + k % b / 2)) (Z β % 4294967296)) = lane p 0 (Z β) ^ (k / b) * lane p (k % 2) (K (β * n + k % b / 2))
  split_ifs with h
  --> h : k / 2 < n
  --> ⊢ lane p (k % 2) (K (β * n + k % b / 2)) = lane p 0 (Z β) ^ (k / b) * lane p (k % 2) (K (β * n + k % b / 2))
  · rw [Nat.div_eq_of_lt (show k < b by omega)]; /-> ⊢ lane p (k % 2) (K (β * n + k % b / 2)) = lane p 0 (Z β) ^ 0 * lane p (k % 2) (K (β * n + k % b / 2)) -/ ring
  --> h : ¬k / 2 < n  ⊢ lane p (k % 2) (Numerics.sc p (K (β * n + k % b / 2)) (Z β % 4294967296)) = …
  · rw [hp.sc, Nat.div_eq_of_lt_le (k := 1) (m := k) (n := b) (by omega) (by omega), lo_cast]; /-> ⊢ … * lane p 0 (Z β) = lane p 0 (Z β) ^ 1 * lane p (k % 2) (K (β * n + k % b / 2)) -/ ring

lemma dot_cast (N t u k) : (T.dot p N t u k : ZMod p) = ∑ j ∈ range N, lane p (k % 2) (t j) * lane p (k / 2) (u j) := by
  rw [T.dot]; /-> ⊢ ↑((∑ j ∈ range N, Numerics.ln (k % 2) (t j) * Numerics.ln (k / 2) (u j) % p) % p) = … -/ casts

lemma Good.form {N n L Z K c o} (g : Good p N n L Z K c o) (size : ℕ) (X : ℕ → ℕ) (hs : size = N * n := by decide)
    (e1 : X = T.dot p size c o := by krfl) : GoodQ p N n L Z K c X := by
  refine ⟨fun k => ?_⟩
  --> k : ℕ
  --> ⊢ ↑(X k) = 4 ^ L * ∑ β ∈ range N, ∑ i ∈ range n, lane p (k % 2) (c (β * n + i)) * blk p n Z K c (k / 2) β i
  rw [e1, dot_cast, hs, sum_blocks]; simp only [mul_sum]
  --> ⊢ ∑ b ∈ range N, ∑ r ∈ range n, lane p (k % 2) (c (b * n + r)) * lane p (k / 2) (o (b * n + r)) = ∑ x ∈ range N, ∑ i ∈ range n, 4 ^ L * (lane p (k % 2) (c (x * n + i)) * blk p n Z K c (k / 2) x i)
  exact sum_congr rfl fun β hβ => sum_congr rfl fun i hi => by rw [g.eq _ β (mem_range.1 hβ) i (mem_range.1 hi)]; /-> β : ℕ;  hβ : β ∈ range N;  i : ℕ;  hi : i ∈ range n  ⊢ lane p (k % 2) (c (β * n + i)) * (4 ^ L * blk p n Z K c (k / 2) β i) = 4 ^ L * (lane p (k % 2) (c (β * n + i)) * blk p n Z K c (k / 2) β i) -/ ring

lemma Good.up {N' n L Z K' c' o'} (g : Good p N' n L Z K' c' o') (hp : Modulus p) {NT Y U ZB ZC YC} (h : Tw p NT Z Y U ZB ZC YC) (N n2 n4 : ℕ) (K c o : ℕ → ℕ)
    (hn : N' = N * 4 ∧ N' ≤ NT ∧ 0 < n ∧ n = 2 * n2 ∧ n4 = 4 * n := by decide)
    (e1 : K' = T.fwd3 p n2 Y YC K := by krfl) (e2 : c' = T.fwd3 p n Z ZC c := by krfl) (e3 : o = T.bwd p n ZB o' := by krfl) :
    Good p N n4 (L+1) U K c o := by
  obtain ⟨rfl, h1, h0, h2, rfl⟩ := hn
  --> g : Good p (N * 4) n L Z K' c' o';  h1 : N * 4 ≤ NT;  h0 : 0 < n;  h2 : n = 2 * n2
  --> ⊢ Good p N (4 * n) (L + 1) U K c o
  rw [h.yc] at e1; rw [h.zc] at e2
  --> e1 : K' = T.fwd p n2 Y K;  e2 : c' = T.fwd p n Z c
  refine ⟨fun e β hβ i hi => ?_⟩
  --> e β : ℕ;  hβ : β < N;  i : ℕ;  hi : i < 4 * n
  --> ⊢ lane p e (o (β * (4 * n) + i)) = 4 ^ (L + 1) * blk p (4 * n) U K c e β i
  rw [e3, h.bwd β (by omega) _ _ _ i hi, pow_succ, mul_assoc, h.split hp (by omega) h0 h2, mul_sum]
  --> ⊢ ∑ s ∈ range 4, lane p 0 (Z (β * 4 + s)) ^ (i / n) * lane p e (o' ((β * 4 + s) * n + i % n)) = ∑ i_1 ∈ range 4, 4 ^ L * (lane p 0 (Z (β * 4 + i_1)) ^ (i / n) * blk p n Z (T.fwd p n2 Y K) (T.fwd p n Z c) e (β * 4 + i_1) (i % n))
  refine sum_congr rfl fun s hs => ?_
  --> s : ℕ;  hs : s ∈ range 4
  --> ⊢ … = 4 ^ L * (lane p 0 (Z (β * 4 + s)) ^ (i / n) * blk p n Z (T.fwd p n2 Y K) (T.fwd p n Z c) e (β * 4 + s) (i % n))
  rw [g.eq e _ (by simp at hs; omega) _ (Nat.mod_lt _ h0), e1, e2]; /-> ⊢ lane p 0 (Z (β * 4 + s)) ^ (i / n) * (4 ^ L * …) = 4 ^ L * (lane p 0 (Z (β * 4 + s)) ^ (i / n) * blk p n Z (T.fwd p n2 Y K) (T.fwd p n Z c) e (β * 4 + s) (i % n)) -/ ring

lemma GoodQ.up {N' n L Z K' c' X} (g : GoodQ p N' n L Z K' c' X) (hp : Modulus p) {NT Y U ZB ZC YC} (h : Tw p NT Z Y U ZB ZC YC) (N n2 n4 : ℕ) (K c : ℕ → ℕ)
    (hn : N' = N * 4 ∧ N' ≤ NT ∧ 0 < n ∧ n = 2 * n2 ∧ n4 = 4 * n := by decide)
    (e1 : K' = T.fwd3 p n2 Y YC K := by krfl) (e2 : c' = T.fwd3 p n Z ZC c := by krfl) : GoodQ p N n4 (L+1) U K c X := by
  obtain ⟨rfl, h1, h0, h2, rfl⟩ := hn
  --> g : GoodQ p (N * 4) n L Z K' c' X;  h1 : N * 4 ≤ NT;  h0 : 0 < n;  h2 : n = 2 * n2
  --> ⊢ GoodQ p N (4 * n) (L + 1) U K c X
  rw [h.yc] at e1; rw [h.zc] at e2
  --> e1 : K' = T.fwd p n2 Y K;  e2 : c' = T.fwd p n Z c
  refine ⟨fun k => ?_⟩
  --> k : ℕ
  --> ⊢ ↑(X k) = 4 ^ (L + 1) * ∑ β ∈ range N, ∑ i ∈ range (4 * n), lane p (k % 2) (c (β * (4 * n) + i)) * blk p (4 * n) U K c (k / 2) β i
  rw [g.eq, pow_succ, mul_assoc, sum_blocks, mul_sum _ _ (4 : ZMod p), e1, e2]
  --> ⊢ 4 ^ L * ∑ b ∈ range N, ∑ r ∈ range 4, ∑ i ∈ range n, lane p (k % 2) (T.fwd p n Z c ((b * 4 + r) * n + i)) * blk p n Z (T.fwd p n2 Y K) (T.fwd p n Z c) (k / 2) (b * 4 + r) i = 4 ^ L * ∑ i ∈ range N, 4 * ∑ i_1 ∈ range (4 * n), lane p (k % 2) (c (i * (4 * n) + i_1)) * blk p (4 * n) U K c (k / 2) i i_1
  congr 1; refine sum_congr rfl fun β hβ => ?_
  --> β : ℕ;  hβ : β ∈ range N
  --> ⊢ ∑ r ∈ range 4, ∑ i ∈ range n, lane p (k % 2) (T.fwd p n Z c ((β * 4 + r) * n + i)) * blk p n Z (T.fwd p n2 Y K) (T.fwd p n Z c) (k / 2) (β * 4 + r) i = 4 * ∑ i ∈ range (4 * n), lane p (k % 2) (c (β * (4 * n) + i)) * blk p (4 * n) U K c (k / 2) β i
  rw [← dot_split (c := fun r => lane p (k % 2) (c (β * (4 * n) + r))) _ (h.data hp n c (k % 2) β), mul_sum]
  --> ⊢ ∑ i ∈ range (4 * n), … * ∑ s ∈ range 4, lane p 0 (Z (β * 4 + s)) ^ (i / n) * blk p n Z (T.fwd p n2 Y K) (T.fwd p n Z c) (k / 2) (β * 4 + s) (i % n) = ∑ i ∈ range (4 * n), 4 * (lane p (k % 2) (c (β * (4 * n) + i)) * blk p (4 * n) U K c (k / 2) β i)
  refine sum_congr rfl fun i _ => ?_
  --> i : ℕ;  x✝ : i ∈ range (4 * n)
  --> ⊢ lane p (k % 2) (c (β * (4 * n) + i)) * ∑ s ∈ range 4, lane p 0 (Z (β * 4 + s)) ^ (i / n) * blk p n Z (T.fwd p n2 Y K) (T.fwd p n Z c) (k / 2) (β * 4 + s) (i % n) = 4 * (lane p (k % 2) (c (β * (4 * n) + i)) * blk p (4 * n) U K c (k / 2) β i)
  rw [← h.split hp (by simp at hβ; omega) h0 h2]; /-> ⊢ … * (4 * blk p (4 * n) U K c (k / 2) β i) = … -/ ring

/-- The Vandermonde matrix of the top level, its transpose and its inverse. -/
structure Vand (p m L : ℕ) (Z VF VT VI : ℕ → ℕ) : Prop where
  vf : ∀ s < m, ∀ j < m, flat p VF (2 * (s * 8) + j) = lane p 0 (Z s) ^ j
  vt : ∀ a < m, ∀ s < m, flat p VT (2 * (a * 8) + s) = lane p 0 (Z s) ^ a
  vi : ∀ a < m, ∀ j < m, (∑ s ∈ range m, lane p 0 (Z s) ^ a * flat p VI (2 * (s * 8) + j)) * 4 ^ L = if a = j then 1 else 0

lemma vand_spec (hp : Modulus p) (m m16 L : ℕ) (Z Zp vf vt Lc VF VT VI ok : ℕ → ℕ) (h : ok 0 = 1) (hm : m ≤ 16 ∧ m16 = 16 * m := by decide)
    (e1 : Zp = T.pad p m Z := by krfl) (e2 : vf = T.vf p Zp := by krfl) (e3 : vt = T.vt p Zp := by krfl)
    (e4 : VF = T.pair p m16 vf := by krfl) (e5 : VT = T.pair p m16 vt := by krfl) (e6 : VI = T.pair p m16 Lc := by krfl)
    (e7 : ok = T.cktop p m L Z Lc := by krfl) : Vand p m L Z VF VT VI := by
  refine ⟨fun s hs j hj => ?_, fun s hs j hj => ?_, fun a ha j hj => ?_⟩
  --> s : ℕ;  hs : s < m;  j : ℕ;  hj : j < m  ⊢ flat p VF (2 * (s * 8) + j) = lane p 0 (Z s) ^ j
  · rw [e4, flat_pair hp, if_pos (by omega), e2, T.vf, show (2 * (s * 8) + j) / 16 = s by omega, show (2 * (s * 8) + j) % 16 = j by omega,
      e1, T.pad, if_pos hs]; /-> ⊢ ↑(Numerics.pw p (Z s % 4294967296) j) = lane p 0 (Z s) ^ j -/ casts
  --> s : ℕ;  hs : s < m;  j : ℕ;  hj : j < m  ⊢ flat p VT (2 * (s * 8) + j) = lane p 0 (Z j) ^ s
  · rw [e5, flat_pair hp, if_pos (by omega), e3, T.vt, show (2 * (s * 8) + j) / 16 = s by omega, show (2 * (s * 8) + j) % 16 = j by omega,
      e1, T.pad, if_pos hj]; /-> ⊢ ↑(Numerics.pw p (Z j % 4294967296) s) = lane p 0 (Z j) ^ s -/ casts
  --> a : ℕ;  ha : a < m;  j : ℕ;  hj : j < m
  --> ⊢ (∑ s ∈ range m, lane p 0 (Z s) ^ a * flat p VI (2 * (s * 8) + j)) * 4 ^ L = if a = j then 1 else 0
  · rw [e7, T.cktop] at h
    --> h : (if ∀ a < m, ∀ j < m, (∑ s ∈ range m, Numerics.pw p (Z s % 4294967296) a * Lc (16 * s + j) % p) * 4 ^ L % p = if a = j then 1 else 0 then 1 else 0) = 1
    have := cast_eq (of_test h a ha j hj) p
    --> this : ↑((∑ s ∈ range m, Numerics.pw p (Z s % 4294967296) a * Lc (16 * s + j) % p) * 4 ^ L % p) = ↑(if a = j then 1 else 0)
    casts at this
    --> this : (∑ x ∈ range m, lane p 0 (Z x) ^ a * ↑(Lc (16 * x + j))) * 4 ^ L = if a = j then 1 else 0
    rw [← this]; congr 1; refine sum_congr rfl fun s hs => ?_
    --> s : ℕ;  hs : s ∈ range m
    --> ⊢ lane p 0 (Z s) ^ a * flat p VI (2 * (s * 8) + j) = lane p 0 (Z s) ^ a * ↑(Lc (16 * s + j))
    rw [e6, flat_pair hp, if_pos (by simp at hs; omega), show 2 * (s * 8) = 16 * s by ring]

lemma TopSpec.blk {m top} (h : TopSpec p m top) {n r : ℕ} (hr : r < n) (V t e s) :
    lane p e (top n V t (s * n + r)) = ∑ j ∈ range m, flat p V (2 * (s * 8) + j) * lane p e (t (j * n + r)) := by
  rw [h]; /-> ⊢ ∑ j ∈ range m, lane p e (t (j * n + (s * n + r) % n)) * lane p (j % 2) (V ((s * n + r) / n * 8 + j / 2)) = … -/ simp only [blk_div hr, blk_mod hr, flat_add, mul_comm (lane p e _)]

lemma Vand.data {m L Z VF VT VI B top} (h : Vand p m L Z VF VT VI) (hB : TopSpec p B top) (hm : B ≤ m) (n c e) : ∀ s < m, ∀ r < n,
    lane p e (top n VF c (s * n + r)) = ∑ b ∈ range B, lane p 0 (Z s) ^ b * lane p e (c (b * n + r)) := fun s hs r hr => by
  --> ⊢ lane p e (top n VF c (s * n + r)) = ∑ b ∈ range B, lane p 0 (Z s) ^ b * lane p e (c (b * n + r))
  rw [hB.blk hr]; /-> ⊢ ∑ j ∈ range B, flat p VF (2 * (s * 8) + j) * lane p e (c (j * n + r)) = … -/ exact sum_congr rfl fun j hj => by rw [h.vf s hs j (by simp at hj; /-> j : ℕ;  hj : j < B  ⊢ j < m -/ omega)]

/-- The first `len` entries of a table. -/
def cut (p len : ℕ) (f : ℕ → ℕ) (i : ℕ) : ZMod p := if i < len then f i else 0

lemma Vand.split {m L Z VF VT VI B top topB n n2 M i} (h : Vand p m L Z VF VT VI) (hp : Modulus p) (hT : TopSpec p m top) (hB : TopSpec p B topB)
    (hn : B ≤ m ∧ 0 < n ∧ n = 2 * n2 ∧ M ≤ B * n) (hi : i + M ≤ m * n) (len f c e) :
    hk M (cut p len f) (fun j => lane p e (c j)) i = ∑ s ∈ range m, lane p 0 (Z s) ^ (i / n) *
      (4 ^ L * blk p n Z (top n2 VI (T.pair p len f)) (topB n VF (T.pad p M c)) e s (i % n)) := by
  obtain ⟨h1, h0, h2, h3⟩ := hn
  --> h1 : B ≤ m;  h0 : 0 < n;  h2 : n = 2 * n2;  h3 : M ≤ B * n
  have := hankel_split (i := i) h0 (H := cut p len f) (c := fun j => lane p e (T.pad p M c j))
    (h := fun s r => 4 ^ L * flat p (top n2 VI (T.pair p len f)) (s * n + r)) (fun j hj => ?_) (h.data hB h1 n _ e)
  --> this : hk (B * n) (cut p len f) (fun j => lane p e (T.pad p M c j)) i = ∑ s ∈ range m, lane p 0 (Z s) ^ (i / n) * hk n (qp n (lane p 0 (Z s)) fun r => 4 ^ L * flat p (top n2 VI (T.pair p len f)) (s * n + r)) (fun r => lane p e (topB n VF (T.pad p M c) (s * n + r))) (i % n)
  · convert this using 1
    --> ⊢ … = hk (B * n) (cut p len f) (fun j => lane p e (T.pad p M c j)) i
    · simp only [hk, lane_pad, mul_ite, mul_zero, sum_pad h3]
    --> ⊢ … = ∑ s ∈ range m, lane p 0 (Z s) ^ (i / n) * hk n (qp n (lane p 0 (Z s)) fun r => 4 ^ L * flat p (top n2 VI (T.pair p len f)) (s * n + r)) (fun r => lane p e (topB n VF (T.pad p M c) (s * n + r))) (i % n)
    · simp only [blk, hk, qp, mul_sum]
      exact sum_congr rfl fun _ _ => sum_congr rfl fun _ _ => by ring
  --> j : ℕ;  hj : lane p e (T.pad p M c j) ≠ 0
  --> ⊢ cut p len f (i + j) = ∑ s ∈ range m, qp n (lane p 0 (Z s)) (fun r => 4 ^ L * flat p (top n2 VI (T.pair p len f)) (s * n + r)) (i + j)
  have hj : j < M := not_not.1 fun h => hj (by rw [lane_pad, if_neg h])
  have ha : (i + j) / n < m := (Nat.div_lt_iff_lt_mul h0).2 (by omega)
  have hr := Nat.mod_lt (i + j) h0
  --> hr : (i + j) % n < n
  simp only [qp]; nth_rw 1 [← Nat.div_add_mod' (i + j) n]
  --> ⊢ cut p len f ((i + j) / n * n + (i + j) % n) = ∑ s ∈ range m, lane p 0 (Z s) ^ ((i + j) / n) * (4 ^ L * flat p (top n2 VI (T.pair p len f)) (s * n + (i + j) % n))
  generalize (i + j) / n = a at *
  --> a : ℕ;  ha : a < m  ⊢ cut p len f (a * n + (i + j) % n) = ∑ s ∈ range m, lane p 0 (Z s) ^ a * …
  generalize (i + j) % n = r at *
  --> r : ℕ;  hr : r < n
  --> ⊢ cut p len f (a * n + r) = ∑ s ∈ range m, lane p 0 (Z s) ^ a * (4 ^ L * flat p (top n2 VI (T.pair p len f)) (s * n + r))
  have fl : ∀ t s, flat p t (s * n + r) = lane p (r % 2) (t (s * n2 + r / 2)) := fun t s => by rw [h2, mul_left_comm, flat_add]
  simp only [fl, hT.blk (show r / 2 < n2 by omega), mul_sum]
  --> ⊢ cut p len f (a * n + r) = ∑ x ∈ range m, ∑ i ∈ range m, lane p 0 (Z x) ^ a * (4 ^ L * (flat p VI (2 * (x * 8) + i) * lane p (r % 2) (T.pair p len f (i * n2 + r / 2))))
  simp only [← fl, flat_pair hp]
  --> ⊢ cut p len f (a * n + r) = ∑ x ∈ range m, ∑ x_1 ∈ range m, lane p 0 (Z x) ^ a * (4 ^ L * (flat p VI (2 * (x * 8) + x_1) * if x_1 * n + r < len then ↑(f (x_1 * n + r)) else 0))
  rw [sum_comm]
  --> ⊢ cut p len f (a * n + r) = ∑ y ∈ range m, ∑ x ∈ range m, lane p 0 (Z x) ^ a * (4 ^ L * (flat p VI (2 * (x * 8) + y) * if y * n + r < len then ↑(f (y * n + r)) else 0))
  trans ∑ j ∈ range m, (if a = j then 1 else 0) * cut p len f (j * n + r)
  --> ⊢ cut p len f (a * n + r) = ∑ j ∈ range m, (if a = j then 1 else 0) * cut p len f (j * n + r)
  · simp [ha]
  --> ⊢ ∑ j ∈ range m, (if a = j then 1 else 0) * cut p len f (j * n + r) = …
  refine sum_congr rfl fun j hj => ?_
  --> hj✝¹ : lane p e (T.pad p M c j✝) ≠ 0;  hj✝ : j✝ < M;  hj : j ∈ range m
  --> ⊢ … = ∑ x ∈ range m, lane p 0 (Z x) ^ a * (4 ^ L * (flat p VI (2 * (x * 8) + j) * if j * n + r < len then ↑(f (j * n + r)) else 0))
  rw [← h.vi a ha j (mem_range.1 hj), sum_mul, sum_mul, cut]
  --> ⊢ (∑ i ∈ range m, lane p 0 (Z i) ^ a * flat p VI (2 * (i * 8) + j) * 4 ^ L * …) = ∑ x ∈ range m, lane p 0 (Z x) ^ a * (4 ^ L * (flat p VI (2 * (x * 8) + j) * if j * n + r < len then ↑(f (j * n + r)) else 0))
  exact sum_congr rfl fun _ _ => by ring

structure Conv (p size len M : ℕ) (f c o : ℕ → ℕ) : Prop where
  eq : ∀ e i, i + M < size → lane p e (o i) = hk M (cut p len f) (fun j => lane p e (c j)) i

structure Quad (p size len M : ℕ) (f c X : ℕ → ℕ) : Prop where
  eq : M + M ≤ size → ∀ k, (X k : ZMod p) = ∑ i ∈ range M, lane p (k % 2) (c i) * hk M (cut p len f) (fun j => lane p (k / 2) (c j)) i

lemma Good.top {m n L Z K' c' o'} (g : Good p m n L Z K' c' o') (hp : Modulus p) {L' VF VT VI B top topB} (h : Vand p m L' Z VF VT VI)
    (hT : TopSpec p m top) (hB : TopSpec p B topB) (n2 len M : ℕ) (f K c x o : ℕ → ℕ)
    (hn : L = L' ∧ B ≤ m ∧ 0 < n ∧ n = 2 * n2 ∧ M ≤ B * n := by decide)
    (e1 : K = T.pair p len f := by krfl) (e2 : K' = top n2 VI K := by krfl) (e3 : x = T.pad p M c := by krfl)
    (e4 : c' = topB n VF x := by krfl) (e5 : o = top n VT o' := by krfl) : Conv p (m * n) len M f c o := by
  obtain ⟨rfl, hn⟩ := hn
  --> hn : B ≤ m ∧ 0 < n ∧ n = 2 * n2 ∧ M ≤ B * n;  h : Vand p m L Z VF VT VI
  refine ⟨fun e i hi => ?_⟩
  --> e i : ℕ;  hi : i + M < m * n  ⊢ lane p e (o i) = hk M (cut p len f) (fun j => lane p e (c j)) i
  rw [h.split hp hT hB hn hi.le, e5, hT]
  --> ⊢ ∑ j ∈ range m, lane p e (o' (j * n + i % n)) * lane p (j % 2) (VT (i / n * 8 + j / 2)) = ∑ s ∈ range m, lane p 0 (Z s) ^ (i / n) * (4 ^ L * blk p n Z (top n2 VI (T.pair p len f)) (topB n VF (T.pad p M c)) e s (i % n))
  refine sum_congr rfl fun s hs => ?_
  --> s : ℕ;  hs : s ∈ range m
  --> ⊢ lane p e (o' (s * n + i % n)) * lane p (s % 2) (VT (i / n * 8 + s / 2)) = …
  rw [mem_range] at hs
  --> hs : s < m
  rw [← flat_add, h.vt _ ((Nat.div_lt_iff_lt_mul hn.2.1).2 (by omega)) s hs, g.eq e s hs _ (Nat.mod_lt _ hn.2.1), e4, e3, e2, e1, mul_comm]

lemma GoodQ.top {m n L Z K' c' X} (g : GoodQ p m n L Z K' c' X) (hp : Modulus p) {L' VF VT VI B top topB} (h : Vand p m L' Z VF VT VI)
    (hT : TopSpec p m top) (hB : TopSpec p B topB) (n2 len M : ℕ) (f K c x : ℕ → ℕ)
    (hn : L = L' ∧ B ≤ m ∧ 0 < n ∧ n = 2 * n2 ∧ M ≤ B * n := by decide)
    (e1 : K = T.pair p len f := by krfl) (e2 : K' = top n2 VI K := by krfl) (e3 : x = T.pad p M c := by krfl)
    (e4 : c' = topB n VF x := by krfl) : Quad p (m * n) len M f c X := by
  obtain ⟨rfl, hn⟩ := hn
  --> hn : B ≤ m ∧ 0 < n ∧ n = 2 * n2 ∧ M ≤ B * n;  h : Vand p m L Z VF VT VI
  refine ⟨fun hM k => ?_⟩
  --> hM : M + M ≤ m * n;  k : ℕ
  --> ⊢ ↑(X k) = ∑ i ∈ range M, lane p (k % 2) (c i) * hk M (cut p len f) (fun j => lane p (k / 2) (c j)) i
  rw [g.eq, mul_sum]; simp only [mul_sum _ _ ((4 : ZMod p) ^ L), mul_left_comm ((4 : ZMod p) ^ L)]
  --> ⊢ ∑ x ∈ range m, ∑ x_1 ∈ range n, lane p (k % 2) (c' (x * n + x_1)) * (4 ^ L * blk p n Z K' c' (k / 2) x x_1) = …
  rw [e4, ← dot_split (c := fun r => lane p (k % 2) (x r)) _ (h.data hB hn.1 n x (k % 2)), e3, e2, e1]
  --> ⊢ ∑ i ∈ range (B * n), lane p (k % 2) (T.pad p M c i) * ∑ s ∈ range m, lane p 0 (Z s) ^ (i / n) * (4 ^ L * blk p n Z (top n2 VI (T.pair p len f)) (topB n VF (T.pad p M c)) (k / 2) s (i % n)) = …
  simp only [lane_pad, ite_mul, zero_mul, sum_pad hn.2.2.2]
  --> ⊢ ∑ j ∈ range M, lane p (k % 2) (c j) * ∑ s ∈ range m, lane p 0 (Z s) ^ (j / n) * (4 ^ L * blk p n Z (top n2 VI (T.pair p len f)) (topB n VF (T.pad p M c)) (k / 2) s (j % n)) = …
  exact sum_congr rfl fun i hi => by rw [h.split hp hT hB hn (by simp at hi; /-> i : ℕ;  hi : i < M  ⊢ i + M ≤ m * n -/ omega)]

end LL
end

noncomputable section
namespace LL
lemma mid4_spec {p : ℕ} (hp : Modulus p) : MidSpec p 4 (T.mid4 p) := by mid_tac hp T.mid4
lemma mid6_spec {p : ℕ} (hp : Modulus p) : MidSpec p 6 (T.mid6 p) := by mid_tac hp T.mid6
lemma mid8_spec {p : ℕ} (hp : Modulus p) : MidSpec p 8 (T.mid8 p) := by mid_tac hp T.mid8
lemma top1_spec {p : ℕ} (hp : Modulus p) : TopSpec p 1 (T.top1 p) := by top_tac hp T.top1
lemma top11_spec {p : ℕ} (hp : Modulus p) : TopSpec p 11 (T.top11 p) := by top_tac hp T.top11
lemma top3_spec {p : ℕ} (hp : Modulus p) : TopSpec p 3 (T.top3 p) := by top_tac hp T.top3
lemma top4_spec {p : ℕ} (hp : Modulus p) : TopSpec p 4 (T.top4 p) := by top_tac hp T.top4
lemma top5_spec {p : ℕ} (hp : Modulus p) : TopSpec p 5 (T.top5 p) := by top_tac hp T.top5
lemma top6_spec {p : ℕ} (hp : Modulus p) : TopSpec p 6 (T.top6 p) := by top_tac hp T.top6
lemma top8_spec {p : ℕ} (hp : Modulus p) : TopSpec p 8 (T.top8 p) := by top_tac hp T.top8
end LL
end

noncomputable section
namespace LL
open Finset
open Numerics (ka kb nst sJ sC sT sL sM sB sE se qw qoff qlen qex qsg E0 pw wd lit)

/-! ## The exact integers, and the proof that the tables hold their residues -/

def mant (k : ℕ) : ℕ := ∑ g ∈ range (qlen k), pre (2 ^ 58) (fun l => qw (qoff k + 8 * g + l) % 288230376151711744) 8 * ((2 ^ 58) ^ 8) ^ g
def coefZ (k : ℕ) : ℤ := mant k * 2 ^ qex k * if qsg k = 0 then 1 else -1
def qint (s e m : ℕ) : ℤ := if m < sM s then coefZ (sB s + 2 * m + e) else 0

/-- The coefficients of trial function `e` after stage `s`, times `dint s`. -/
def cint : ℕ → ℕ → ℕ → ℤ
  | 0, e, m => qint 0 e m
  | s+1, e, m => mul (sJ (s+1)) (kmat ka kb (sJ (s+1))) (hk (sJ s) (hint (s+1)) (cint s e)) m + qint (s+1) e m

def sqint (s : ℕ) : ℤ := 2 ^ se s * sint ka kb (sJ s) 0

def dint : ℕ → ℤ
  | 0 => 2 ^ E0
  | s+1 => dint s * sqint (s+1)

def rint (e m : ℕ) : ℤ := mul (sJ nst) (kmat ka kb (sJ nst)) (hk (sJ nst) (hint nst) (cint nst e)) m - sqint nst * cint nst e m
  + if m = e then dint nst * sqint nst else 0
def fint (e : ℕ) : ℕ → ℤ := hk (sJ nst) (hint (nst+1)) (cint nst e)
def gint (e : ℕ) : ℕ := pre 16777216 (lit (3 + e)) (16 * sC (nst+1) * (2 * sT (nst+1) + 1))

def Xint (j : ℕ) : ℤ :=
  if j < 2 then (dint nst * (fint j 0 + fint 0 j) - (dot (sJ nst) (cint nst 0) (fint j) + gint j * dint nst * dint nst)) * sqint (nst+1)
    + dot (sJ (nst+1)) (mul (sJ (nst+1)) (kmat ka kb (sJ (nst+1))) (fint 0)) (fint j)
  else if j = 2 then ∑ e ∈ range 2, dot (sJ nst) (rint e) (hk (sJ nst) (hint (nst+1)) (rint e))
  else ∑ e ∈ range 2, dot (sJ nst) (cint nst e) (cint nst e)

variable {p : ℕ}

structure IsResidue (p : ℕ) (X : ℤ) (x : ℕ) : Prop where
  eq : (x : ZMod p) = X

structure Rep (p N : ℕ) (t : ℕ → ℕ) (c : ℕ → ℕ → ℤ) : Prop where
  eq : ∀ e < 2, ∀ i < N, lane p e (t i) = c e i

structure RunSpec (p : ℕ) (r : ℝ) : Prop where
  eq : r = -1 ∨ ∃ x0 x1 x2 x3, r = Numerics.four p x0 x1 x2 x3 ∧
    IsResidue p (Xint 0) x0 ∧ IsResidue p (Xint 1) x1 ∧ IsResidue p (Xint 2) x2 ∧ IsResidue p (Xint 3) x3

lemma runSpec_ite {P : Prop} {_ : Decidable P} {x0 x1 x2 x3}
    (h : P → IsResidue p (Xint 0) x0 ∧ IsResidue p (Xint 1) x1 ∧ IsResidue p (Xint 2) x2 ∧ IsResidue p (Xint 3) x3) :
    RunSpec p (if P then Numerics.four p x0 x1 x2 x3 else -1) := by
  split_ifs with hP
  --> hP : P  ⊢ RunSpec p (Numerics.four p x0 x1 x2 x3)
  exacts [⟨.inr ⟨_, _, _, _, rfl, h hP⟩⟩, ⟨.inl rfl⟩]

structure FactT (p N : ℕ) (F G : ℕ → ℕ) : Prop where
  f : ∀ j < N, (F j : ZMod p) = (2*j).factorial
  g : ∀ j < N, ((2*j).factorial : ZMod p) * G j = 1

lemma fact_spec (_ : Modulus p) (N : ℕ) (F G ok : ℕ → ℕ) (h : ok 0 = 1) (e1 : ok = T.ckfa p N F G := by krfl) : FactT p N F G := by
  rw [e1, T.ckfa] at h
  --> h : (if F 0 = 1 ∧ ∀ j < N, F j * G j % p = 1 ∧ F (j + 1) = (2 * j + 1) * (2 * j + 2) % p * F j % p then 1 else 0) = 1
  obtain ⟨h0, h⟩ := of_test h
  --> h0 : F 0 = 1;  h : ∀ j < N, F j * G j % p = 1 ∧ F (j + 1) = (2 * j + 1) * (2 * j + 2) % p * F j % p
  have f : ∀ j < N, (F j : ZMod p) = (2*j).factorial := by
    intro j hj
    --> j : ℕ;  hj : j < N
    induction j with
    --> hj : 0 < N  ⊢ ↑(F 0) = ↑(2 * 0).factorial
    | zero => simp [h0]
    | succ j ih =>
      --> ih : j < N → ↑(F j) = ↑(2 * j).factorial;  hj : j + 1 < N  ⊢ ↑(F (j + 1)) = ↑(2 * (j + 1)).factorial
      rw [(h j (by omega)).2, show 2 * (j+1) = 2 * j + 1 + 1 by ring, Nat.factorial_succ, Nat.factorial_succ]
      --> ⊢ ↑((2 * j + 1) * (2 * j + 2) % p * F j % p) = ↑((2 * j + 1 + 1) * ((2 * j + 1) * (2 * j).factorial))
      casts; rw [ih (by omega)]; /-> ⊢ (2 * ↑j + 1) * (2 * ↑j + 2) * ↑(2 * j).factorial = (2 * ↑j + 1 + 1) * ((2 * ↑j + 1) * ↑(2 * j).factorial) -/ ring
  refine ⟨f, fun j hj => ?_⟩
  --> j : ℕ;  hj : j < N  ⊢ ↑(2 * j).factorial * ↑(G j) = 1
  have := cast_eq (h j hj).1 p
  --> this : ↑(F j * G j % p) = ↑1
  casts at this; /-> this : ↑(F j) * ↑(G j) = 1 -/ rwa [f j hj] at this

structure Tail (p s J sq : ℕ) (kh : ℕ → ℕ) : Prop where
  len : J = sJ s
  sq : (sq : ZMod p) = sqint s
  kh : ∀ j, cut p J kh j = kint ka kb J j * (2*j).factorial

lemma tail_spec (hp : Modulus p) {N F G} (hF : FactT p N F G) (s J E mu bp bm sq : ℕ) (z S kh ok : ℕ → ℕ) (h : ok 0 = 1)
    (hn : J = sJ s ∧ E = se s ∧ J < N := by decide) (e1 : ok = T.cktail p J mu z S := by krfl) (e2 : z = T.cheb p J F G := by krfl)
    (e3 : bp = pw p kb J := by krfl) (e4 : bm = (p - 1) * bp % p := by krfl) (e5 : sq = pw p 2 E * bp % p * S 0 % p := by krfl)
    (e6 : kh = T.khat p bp bm S F := by krfl) : Tail p s J sq kh := by
  rw [e1, T.cktail] at h
  --> h : (if mu * kb % p = ka % p ∧ S (J + 1) = 0 ∧ ∀ j < J + 1, S j = (z j + mu * S (j + 1)) % p then 1 else 0) = 1
  obtain ⟨h1, h2, h3⟩ := of_test h
  --> h1 : mu * kb % p = ka % p;  h2 : S (J + 1) = 0;  h3 : ∀ j < J + 1, S j = (z j + mu * S (j + 1)) % p
  replace h1 := cast_eq h1 p
  --> h1 : ↑(mu * kb % p) = ↑(ka % p)
  casts at h1
  --> h1 : ↑mu * ↑kb = ↑ka
  have f1 : ∀ n, n / 2 < N → (F (n / 2) : ZMod p) * (if n % 2 = 0 then 1 else n : ℕ) = n.factorial := by
    intro n hn
    --> n : ℕ;  hn : n / 2 < N
    rw [hF.f _ hn]; split_ifs with h
    --> h : n % 2 = 0  ⊢ ↑(2 * (n / 2)).factorial * ↑1 = ↑n.factorial
    · rw [show 2 * (n / 2) = n by omega]; /-> ⊢ ↑n.factorial * ↑1 = ↑n.factorial -/ simp
    --> h : ¬n % 2 = 0  ⊢ ↑(2 * (n / 2)).factorial * ↑n = ↑n.factorial
    · rw [show 2 * (n / 2) = n - 1 by omega, ← Nat.mul_factorial_pred (n := n) (by omega)]; casts; /-> ⊢ ↑(n - 1).factorial * ↑n = ↑n * ↑(n - 1).factorial -/ ring
  have f2 : ∀ n, (n + 1) / 2 < N → n.factorial * ((G ((n + 1) / 2) : ZMod p) * (if n % 2 = 0 then 1 else n + 1 : ℕ)) = 1 := by
    intro n hn
    --> n : ℕ;  hn : (n + 1) / 2 < N
    rw [← hF.g _ hn]; split_ifs with h
    --> h : n % 2 = 0
    --> ⊢ ↑n.factorial * (↑(G ((n + 1) / 2)) * ↑1) = ↑(2 * ((n + 1) / 2)).factorial * ↑(G ((n + 1) / 2))
    · rw [show 2 * ((n + 1) / 2) = n by omega]; /-> ⊢ ↑n.factorial * (↑(G ((n + 1) / 2)) * ↑1) = ↑n.factorial * ↑(G ((n + 1) / 2)) -/ simp
    --> h : ¬n % 2 = 0
    --> ⊢ ↑n.factorial * (↑(G ((n + 1) / 2)) * ↑(n + 1)) = ↑(2 * ((n + 1) / 2)).factorial * ↑(G ((n + 1) / 2))
    · rw [show 2 * ((n + 1) / 2) = n + 1 by omega, Nat.factorial_succ]; casts; /-> ⊢ ↑n.factorial * (↑(G ((n + 1) / 2)) * (↑n + 1)) = (↑n + 1) * ↑n.factorial * ↑(G ((n + 1) / 2)) -/ ring
  have hz : ∀ j ≤ J, (z j : ZMod p) = (J + j).choose (2 * j) := by
    intro j hj
    --> j : ℕ;  hj : j ≤ J
    rw [e2, T.cheb, if_pos hj]; simp only [ZMod.natCast_mod, Nat.cast_mul]
    --> ⊢ ↑(F ((J + j) / 2)) * ↑(if (J + j) % 2 = 0 then 1 else J + j) * ↑(G j) * (↑(G ((J - j + 1) / 2)) * ↑(if (J - j) % 2 = 0 then 1 else J - j + 1)) = ↑((J + j).choose (2 * j))
    rw [f1 _ (by omega), ← Nat.choose_mul_factorial_mul_factorial (show 2 * j ≤ J + j by omega), show J + j - 2 * j = J - j by omega]
    --> ⊢ ↑((J + j).choose (2 * j) * (2 * j).factorial * (J - j).factorial) * ↑(G j) * … = ↑((J + j).choose (2 * j))
    simp only [Nat.cast_mul]
    --> ⊢ ↑((J + j).choose (2 * j)) * ↑(2 * j).factorial * ↑(J - j).factorial * ↑(G j) * … = ↑((J + j).choose (2 * j))
    rw [mul_right_comm _ _ (G j : ZMod p), mul_assoc, f2 _ (by omega), mul_one, mul_assoc, hF.g _ (by omega), mul_one]
  have hS : ∀ j ≤ J + 1, (kb : ZMod p) ^ J * S j = sint ka kb J j := by
    intro j hj
    --> j : ℕ;  hj : j ≤ J + 1
    induction hj using Nat.decreasingInduction with
    --> ⊢ ↑kb ^ J * ↑(S (J + 1)) = ↑(sint ka kb J (J + 1))
    | self => simp [h2, sint_zero]
    | of_succ j hj ih =>
      --> hj : j < J + 1;  ih : ↑kb ^ J * ↑(S (j + 1)) = ↑(sint ka kb J (j + 1))
      have := cast_eq (sint_rec ka kb J j) p
      --> this : ↑(kb * sint ka kb J j) = ↑(kb * kb ^ J * (J + j).choose (2 * j) + ka * sint ka kb J (j + 1))
      casts at this
      --> this : ↑kb * ↑(sint ka kb J j) = ↑kb * ↑kb ^ J * ↑((J + j).choose (2 * j)) + ↑ka * ↑(sint ka kb J (j + 1))
      apply hp.unit.mul_left_cancel
      --> ⊢ ↑kb * (↑kb ^ J * ↑(S j)) = ↑kb * ↑(sint ka kb J j)
      rw [this, ← ih, h3 j hj]; casts; rw [hz j (by omega), ← h1]; /-> ⊢ ↑kb * (↑kb ^ J * (↑((J + j).choose (2 * j)) + ↑mu * ↑(S (j + 1)))) = ↑kb * ↑kb ^ J * ↑((J + j).choose (2 * j)) + ↑mu * ↑kb * (↑kb ^ J * ↑(S (j + 1))) -/ ring
  refine ⟨hn.1, ?_, fun j => ?_⟩
  --> ⊢ ↑sq = ↑(sqint s)
  · rw [e5, e3, sqint, ← hn.1, ← hn.2.1]; casts; push_cast; rw [← hS 0 (by omega)]; /-> ⊢ 2 ^ E * ↑kb ^ J * ↑(S 0) = 2 ^ E * (↑kb ^ J * ↑(S 0)) -/ ring
  --> j : ℕ  ⊢ cut p J kh j = ↑(kint ka kb J j) * ↑(2 * j).factorial
  · rw [cut]; split_ifs with hj
    --> hj : j < J  ⊢ ↑(kh j) = ↑(kint ka kb J j) * ↑(2 * j).factorial
    · rw [e6, T.khat, e4, e3, kint]; casts; push_cast
      --> ⊢ (if j % 2 = 0 then ↑kb ^ J else ↑(p - 1) * ↑kb ^ J) * ↑(S (j + 1)) * ↑(F j) = (-1) ^ j * ↑(sint ka kb J (j + 1)) * ↑(2 * j).factorial
      rw [hp.neg, hF.f j (by omega), ← hS _ (by omega), neg_one_pow_eq_pow_mod_two]
      --> ⊢ (if j % 2 = 0 then ↑kb ^ J else -1 * ↑kb ^ J) * ↑(S (j + 1)) * ↑(2 * j).factorial = (-1) ^ (j % 2) * (↑kb ^ J * ↑(S (j + 1))) * ↑(2 * j).factorial
      rcases Nat.mod_two_eq_zero_or_one j with h | h <;> simp [h]
    --> hj : ¬j < J  ⊢ 0 = ↑(kint ka kb J j) * ↑(2 * j).factorial
    · simp [kint_zero (not_lt.1 hj)]

structure Groups (p : ℕ) (G : ℕ → ℕ) (R : ℕ → ℕ → ℕ) : Prop where
  g : ∀ i, (G i : ZMod p) = (281474976710656 ^ 8) ^ i
  r : ∀ j k, (R j k : ZMod p) = pre 281474976710656 (fun l => (wd j (8 * k + l) : ZMod p)) 8

def Half (p H l y : ℕ) : Prop := ∀ x, ((x % H : ℕ) : ZMod p) * lane p 0 y + (x / H : ℕ) * lane p 1 y = x * ((H : ZMod p) ^ 2) ^ l

structure Halves (p H y0 y1 y2 y3 y4 y5 y6 y7 : ℕ) : Prop where
  eq : Half p H 0 y0 ∧ Half p H 1 y1 ∧ Half p H 2 y2 ∧ Half p H 3 y3 ∧ Half p H 4 y4 ∧ Half p H 5 y5 ∧ Half p H 6 y6 ∧ Half p H 7 y7

lemma halves_spec (hp : Modulus p) (H : ℕ) (f P : ℕ → ℕ) (y0 y1 y2 y3 y4 y5 y6 y7 : ℕ) (e1 : f = T.pows p H := by krfl) (e2 : P = T.pair p 16 f := by krfl)
    (h0 : y0 = P 0 := by krfl) (h1 : y1 = P 1 := by krfl) (h2 : y2 = P 2 := by krfl) (h3 : y3 = P 3 := by krfl)
    (h4 : y4 = P 4 := by krfl) (h5 : y5 = P 5 := by krfl) (h6 : y6 = P 6 := by krfl) (h7 : y7 = P 7 := by krfl) :
    Halves p H y0 y1 y2 y3 y4 y5 y6 y7 := by
  have : ∀ l < 8, Half p H l (P l) := fun l hl x => by
    --> l : ℕ;  hl : l < 8;  x : ℕ
    --> ⊢ ↑(x % H) * lane p 0 (P l) + ↑(x / H) * lane p 1 (P l) = ↑x * (↑H ^ 2) ^ l
    rw [← cast_eq (Nat.mod_add_div x H) p, e2, T.pair, hp.pk, hp.pk, if_pos rfl, if_neg one_ne_zero, if_pos (by omega), if_pos (by omega), e1, T.pows, T.pows]
    --> ⊢ ↑(x % H) * ↑(pw p H (2 * l)) + ↑(x / H) * ↑(pw p H (2 * l + 1)) = ↑(x % H + H * (x / H)) * (↑H ^ 2) ^ l
    casts; /-> ⊢ ↑(x % H) * ↑H ^ (2 * l) + ↑(x / H) * ↑H ^ (2 * l + 1) = (↑(x % H) + ↑H * ↑(x / H)) * (↑H ^ 2) ^ l -/ ring
  constructor
  --> ⊢ Half p H 0 y0 ∧ Half p H 1 y1 ∧ Half p H 2 y2 ∧ Half p H 3 y3 ∧ Half p H 4 y4 ∧ Half p H 5 y5 ∧ Half p H 6 y6 ∧ Half p H 7 y7
  simp [h0, h1, h2, h3, h4, h5, h6, h7, this]

lemma group_spec {y0 y1 y2 y3 y4 y5 y6 y7} (hP : Halves p 16777216 y0 y1 y2 y3 y4 y5 y6 y7) (r r8 : ℕ) (G : ℕ → ℕ) (R : ℕ → ℕ → ℕ) (e1 : r = pw p 2 48 := by krfl) (e2 : r8 = pw p r 8 := by krfl)
    (e3 : G = T.pows p r8 := by krfl) (e4 : R = T.group p y0 y1 y2 y3 y4 y5 y6 y7 := by krfl) : Groups p G R := by
  have : (r : ZMod p) = 281474976710656 := by rw [e1]; casts; /-> ⊢ 2 ^ 48 = 281474976710656 -/ norm_num
  refine ⟨fun i => ?_, fun j k => ?_⟩
  --> i : ℕ  ⊢ ↑(G i) = (281474976710656 ^ 8) ^ i
  · rw [e3, T.pows, e2]; casts; /-> ⊢ (↑r ^ 8) ^ i = (281474976710656 ^ 8) ^ i -/ rw [this]
  --> j k : ℕ  ⊢ ↑(R j k) = pre 281474976710656 (fun l => ↑(wd j (8 * k + l))) 8
  · have h := hP.eq
    --> h : Half p 16777216 0 y0 ∧ Half p 16777216 1 y1 ∧ Half p 16777216 2 y2 ∧ Half p 16777216 3 y3 ∧ Half p 16777216 4 y4 ∧ Half p 16777216 5 y5 ∧ Half p 16777216 6 y6 ∧ Half p 16777216 7 y7
    unfold Half at h
    rw [show ((16777216 : ℕ) : ZMod p) ^ 2 = r by rw [this]; norm_num] at h
    simp only [e4, T.group]; casts
    simp only [h, ← this, pre_succ, pre_zero]; ring

structure Hil (p s : ℕ) (h : ℕ → ℕ) : Prop where
  eq : ∀ i < sL s, (h i : ZMod p) = hint s i

lemma hilb_spec (hp : Modulus p) {N F G GP GR} (hF : FactT p N F G) (hG : Groups p GP GR) (s C H : ℕ) (OD : ℕ → ℕ) (CH LD UP VP : ℕ → ℕ → ℕ)
    (hh : ℕ → ℕ) (hn : C = sC s ∧ H = sT s ∧ sL s < N := by decide) (e1 : OD = T.odd p F G := by krfl)
    (e2 : CH = T.chunk p C GR GP := by krfl) (e3 : LD = T.lead p C CH GP := by krfl) (e4 : UP = T.giant p CH := by krfl)
    (e5 : VP = T.baby p H LD := by krfl) (e6 : hh = T.hilb p s H UP VP OD := by krfl) : Hil p s hh := by
  have g1 := hG.g
  --> g1 : ∀ (i : ℕ), ↑(GP i) = (281474976710656 ^ 8) ^ i
  have g2 := hG.r
  --> g2 : ∀ (j k : ℕ), ↑(GR j k) = pre 281474976710656 (fun l => ↑(wd j (8 * k + l))) 8
  have hx : ∀ i, (xint s i : ZMod p) = ∑ k ∈ range (H * 2), pre 281474976710656 (fun l => (wd (256 + i / 256) (8 * C * k + l) : ZMod p)) (8 * C) *
      pre 281474976710656 (fun l => (wd (i % 256) l : ZMod p)) (8 * C * (2 * H - k)) := fun i => by
    --> i : ℕ
    --> ⊢ ↑(xint s i) = ∑ k ∈ range (H * 2), pre 281474976710656 (fun l => ↑(wd (256 + i / 256) (8 * C * k + l))) (8 * C) * pre 281474976710656 (fun l => ↑(wd (i % 256) l)) (8 * C * (2 * H - k))
    rw [xint, ← hn.1, ← hn.2.1, mul_comm H]; push_cast; /-> ⊢ ∑ x ∈ range (2 * H), pre 281474976710656 (fun l => ↑(wd (256 + i / 256) (8 * C * x + l))) (8 * C) * pre 281474976710656 (fun l => ↑(wd (i % 256) l)) (8 * C * (2 * H - x)) = ∑ k ∈ range (2 * H), … -/ rfl
  generalize (281474976710656 : ZMod p) = R at g1 g2 hx
  --> R : ZMod p;  g1 : ∀ (i : ℕ), ↑(GP i) = (R ^ 8) ^ i
  --> g2 : ∀ (j k : ℕ), ↑(GR j k) = pre R (fun l => ↑(wd j (8 * k + l))) 8
  --> hx : ∀ (i : ℕ), ↑(xint s i) = ∑ k ∈ range (H * 2), pre R … (8 * C) * pre R (fun l => ↑(wd (i % 256) l)) (8 * C * (2 * H - k))
  have h1 : ∀ j k, (CH j k : ZMod p) = pre R (fun l => (wd j (8 * C * k + l) : ZMod p)) (8 * C) := fun j k => by
    --> j k : ℕ  ⊢ ↑(CH j k) = pre R (fun l => ↑(wd j (8 * C * k + l))) (8 * C)
    rw [← pre_chunk, pre, e2, T.chunk]; casts; /-> ⊢ ∑ x ∈ range C, ↑(GR j (C * k + x)) * ↑(GP (C - 1 - x)) = ∑ l ∈ range C, pre R (fun l_1 => ↑(wd j (8 * C * k + (8 * l + l_1)))) 8 * (R ^ 8) ^ (C - 1 - l) -/ simp only [g1, g2, mul_add, mul_assoc, add_assoc]
  have h2 : ∀ j k, (LD j k : ZMod p) = pre R (fun l => (wd j l : ZMod p)) (8 * C * k) := fun j k => by
    --> j k : ℕ  ⊢ ↑(LD j k) = pre R (fun l => ↑(wd j l)) (8 * C * k)
    rw [← pre_chunk, pre, e3, T.lead]; casts; /-> ⊢ ∑ x ∈ range k, ↑(CH j x) * ↑(GP (C * (k - 1 - x))) = ∑ l ∈ range k, pre R (fun l_1 => ↑(wd j (8 * C * l + l_1))) (8 * C) * (R ^ (8 * C)) ^ (k - 1 - l) -/ simp only [g1, h1, pow_mul]
  refine ⟨fun i hi => ?_⟩
  --> i : ℕ;  hi : i < sL s  ⊢ ↑(hh i) = ↑(hint s i)
  have h3 : ∑ l ∈ range H, (Numerics.d2 (UP (i / 256) l) (VP (i % 256) l) : ZMod p) = xint s i := by
    rw [hx, sum_blocks]; refine sum_congr rfl fun l _ => ?_
    --> l : ℕ;  x✝ : l ∈ range H
    --> ⊢ … = ∑ r ∈ range 2, pre R (fun l_1 => ↑(wd (256 + i / 256) (8 * C * (l * 2 + r) + l_1))) (8 * C) * pre R (fun l => ↑(wd (i % 256) l)) (8 * C * (2 * H - (l * 2 + r)))
    rw [Numerics.d2]; casts
    --> ⊢ lane p 0 (UP (i / 256) l) * lane p 0 (VP (i % 256) l) + lane p 1 (UP (i / 256) l) * lane p 1 (VP (i % 256) l) = …
    simp only [e4, e5, T.giant, T.baby, hp.pk, h1, h2, sum_range_succ, sum_range_zero, zero_add, add_zero, mul_comm l 2, if_true, one_ne_zero, if_false]
  have h4 := hF.g (i+1) (by omega)
  --> h4 : ↑(2 * (i + 1)).factorial * ↑(G (i + 1)) = 1
  rw [show 2 * (i+1) = 2 * i + 1 + 1 by ring, Nat.factorial_succ, Nat.factorial_succ] at h4
  --> h4 : ↑((2 * i + 1 + 1) * ((2 * i + 1) * (2 * i).factorial)) * ↑(G (i + 1)) = 1
  have h5 := cast_eq (Nat.div_add_mod (xint s i) (2 * i + 1)) p
  --> h5 : ↑((2 * i + 1) * (xint s i / (2 * i + 1)) + xint s i % (2 * i + 1)) = ↑(xint s i)
  simp only [e6, T.hilb]
  --> ⊢ ↑((∑ x ∈ range H, Numerics.d2 (UP (i / 256) x) (VP (i % 256) x) % p + (p - 1) * Numerics.rem s i) % p * OD i) = ↑(hint s i)
  rw [e1, T.odd, rem_eq hi, hint, Int.cast_natCast]
  --> ⊢ ↑((… + (p - 1) * (xint s i % (2 * i + 1))) % p * (F i * (2 * i + 2) % p * G (i + 1) % p)) = ↑(xint s i / (2 * i + 1))
  casts at h4 h5 ⊢
  --> h4 : (2 * ↑i + 1 + 1) * ((2 * ↑i + 1) * ↑(2 * i).factorial) * ↑(G (i + 1)) = 1
  --> h5 : (2 * ↑i + 1) * ↑(xint s i / (2 * i + 1)) + ↑(xint s i % (2 * i + 1)) = ↑(xint s i)
  --> ⊢ (∑ x ∈ range H, ↑(Numerics.d2 (UP (i / 256) x) (VP (i % 256) x)) + ↑(p - 1) * ↑(xint s i % (2 * i + 1))) * (↑(F i) * (2 * ↑i + 2) * ↑(G (i + 1))) = ↑(xint s i / (2 * i + 1))
  rw [h3, hp.neg, hF.f i (by omega), ← h5]
  --> ⊢ ((2 * ↑i + 1) * ↑(xint s i / (2 * i + 1)) + ↑(xint s i % (2 * i + 1)) + -1 * ↑(xint s i % (2 * i + 1))) * (↑(2 * i).factorial * (2 * ↑i + 2) * ↑(G (i + 1))) = ↑(xint s i / (2 * i + 1))
  linear_combination ((xint s i / (2 * i + 1) : ℕ) : ZMod p) * h4

structure Coef (p : ℕ) (q : ℕ → ℕ) : Prop where
  eq : ∀ k, (q k : ZMod p) = coefZ k

lemma coef_spec (hp : Modulus p) {y0 y1 y2 y3 y4 y5 y6 y7} (hP : Halves p 536870912 y0 y1 y2 y3 y4 y5 y6 y7) (r r8 r2 : ℕ) (R G A B q : ℕ → ℕ) (e1 : r = pw p 2 58 := by krfl) (e2 : r8 = pw p r 8 := by krfl)
    (e3 : r2 = pw p 2 1024 := by krfl) (e4 : G = T.pows p r8 := by krfl) (e5 : A = T.pows p r2 := by krfl) (e6 : B = T.pows p 2 := by krfl)
    (e7 : q = T.coef p R G A B := by krfl) (e8 : R = T.qgroup p y0 y1 y2 y3 y4 y5 y6 y7 := by krfl) : Coef p q := by
  refine ⟨fun k => ?_⟩
  --> k : ℕ  ⊢ ↑(q k) = ↑(coefZ k)
  have h1 : (r : ZMod p) = 2 ^ 58 := by rw [e1]; /-> ⊢ ↑(pw p 2 58) = 2 ^ 58 -/ casts
  have h2 : ∀ i, (G i : ZMod p) = ((2 ^ 58) ^ 8) ^ i := fun i => by rw [e4, T.pows, e2]; casts; /-> i : ℕ  ⊢ (↑r ^ 8) ^ i = ((2 ^ 58) ^ 8) ^ i -/ rw [h1]
  have h3 : ∀ e, (2 : ZMod p) ^ e = A (e / 1024) * B (e % 1024) := fun e => by
    --> e : ℕ  ⊢ 2 ^ e = ↑(A (e / 1024)) * ↑(B (e % 1024))
    rw [e5, e6, T.pows, T.pows, e3]; casts; /-> ⊢ 2 ^ e = (2 ^ 1024) ^ (e / 1024) * 2 ^ (e % 1024) -/ rw [← pow_mul, ← pow_add, Nat.div_add_mod]
  have h4 : ∀ i, (R i : ZMod p) = (pre (2 ^ 58) (fun l => qw (i + l) % 288230376151711744) 8 : ℕ) := fun i => by
    --> i : ℕ  ⊢ ↑(R i) = ↑(pre (2 ^ 58) (fun l => qw (i + l) % 288230376151711744) 8)
    have h := hP.eq
    --> h : Half p 536870912 0 y0 ∧ Half p 536870912 1 y1 ∧ Half p 536870912 2 y2 ∧ Half p 536870912 3 y3 ∧ Half p 536870912 4 y4 ∧ Half p 536870912 5 y5 ∧ Half p 536870912 6 y6 ∧ Half p 536870912 7 y7
    unfold Half at h
    rw [show ((536870912 : ℕ) : ZMod p) ^ 2 = r by rw [h1]; norm_num] at h
    rw [pre_cast, Nat.cast_pow, Nat.cast_ofNat, ← h1]
    --> ⊢ ↑(R i) = pre (↑r) (fun l => ↑(qw (i + l) % 288230376151711744)) 8
    simp only [e8, T.qgroup]; casts
    simp only [h, pre_succ, pre_zero]; ring
  simp only [e7, T.coef, coefZ, Int.cast_mul, Int.cast_pow, Int.cast_natCast, Int.cast_ofNat, Int.cast_ite, Int.cast_one, Int.cast_neg]
  --> ⊢ ↑((∑ g ∈ range (qlen k), R (qoff k + 8 * g) * G g % p) % p * A (qex k / 1024) % p * ((B (qex k % 1024) * if qsg k = 0 then 1 else p - 1) % p)) = ↑(mant k) * 2 ^ qex k * if qsg k = 0 then 1 else -1
  rw [h3 (qex k), mant]; casts
  --> ⊢ (∑ x ∈ range (qlen k), ↑(R (qoff k + 8 * x)) * ↑(G x)) * ↑(A (qex k / 1024)) * (↑(B (qex k % 1024)) * if qsg k = 0 then 1 else ↑(p - 1)) = (∑ x ∈ range (qlen k), ↑(pre (2 ^ 58) (fun l => qw (qoff k + 8 * x + l) % 288230376151711744) 8) * ((2 ^ 58) ^ 8) ^ x) * (↑(A (qex k / 1024)) * ↑(B (qex k % 1024))) * if qsg k = 0 then 1 else -1
  simp only [h4, h2, hp.neg, mul_assoc]

lemma zero_spec (p N : ℕ) (t : ℕ → ℕ) (e1 : t = T.zero p := by krfl) : Rep p N t fun _ _ => 0 :=
  ⟨by simp [e1, T.zero, lane, Numerics.ln]⟩

lemma den_zero (p d : ℕ) (e1 : d = pw p 2 E0 := by krfl) : IsResidue p (dint 0) d := ⟨by rw [e1, dint]; casts; push_cast; /-> ⊢ 2 ^ E0 = 2 ^ E0 -/ rfl⟩

lemma den_succ {s s' d J sq kh} (h : IsResidue p (dint s) d) (hS : Tail p s' J sq kh) (d' : ℕ) (hn : s' = s + 1 := by decide)
    (e1 : d' = d * sq % p := by krfl) : IsResidue p (dint s') d' := by
  subst hn; constructor; rw [e1, dint]; casts; /-> hS : Tail p (s + 1) J sq kh  ⊢ ↑d * ↑sq = ↑(dint s * sqint (s + 1)) -/ rw [h.eq, hS.sq, Int.cast_mul]

lemma Rep.addq (hp : Modulus p) {q N v V} (hq : Coef p q) (h : Rep p N v V) (s) :
    Rep p N (T.addq p (sM s) (sB s) v q) fun e m => V e m + qint s e m := by
  refine ⟨fun e he i hi => ?_⟩
  --> e : ℕ;  he : e < 2;  i : ℕ;  hi : i < N
  --> ⊢ lane p e (T.addq p (sM s) (sB s) v q i) = ↑(V e i + qint s e i)
  simp only [T.addq, hp.pk, qint]; casts
  --> ⊢ (if e = 0 then lane p 0 (v i) + if i < sM s then ↑(q (sB s + 2 * i + 0)) else 0 else lane p 1 (v i) + if i < sM s then ↑(q (sB s + 2 * i + 1)) else 0) = ↑(V e i + if i < sM s then coefZ (sB s + 2 * i + e) else 0)
  interval_cases e <;> simp [h.eq, hi, hq.eq]

lemma stage_zero (hp : Modulus p) {q N v} (hq : Coef p q) (h : Rep p N v fun _ _ => 0) (M B : ℕ) (c : ℕ → ℕ)
    (hn : M = sM 0 ∧ B = sB 0 := by decide) (e1 : c = T.addq p M B v q := by krfl) : Rep p N c (cint 0) :=
  ⟨fun e he i hi => by rw [e1, hn.1, hn.2, (h.addq hp hq 0).eq e he i hi, cint, zero_add]⟩

lemma stage_succ (hp : Modulus p) {q J J' s' v} (hq : Coef p q) (s : ℕ) (h : Rep p J v fun e => mul J (kmat ka kb J) (hk J' (hint s') (cint s e)))
    (M B : ℕ) (c : ℕ → ℕ) (hn : s' = s + 1 ∧ J = sJ s' ∧ J' = sJ s ∧ M = sM s' ∧ B = sB s' := by decide)
    (e1 : c = T.addq p M B v q := by krfl) : Rep p J c (cint s') := by
  obtain ⟨rfl, rfl, rfl, rfl, rfl⟩ := hn
  --> h : Rep p (sJ (s + 1)) v fun e => mul (sJ (s + 1)) (kmat ka kb (sJ (s + 1))) (hk (sJ s) (hint (s + 1)) (cint s e))
  --> e1 : c = T.addq p (sM (s + 1)) (sB (s + 1)) v q  ⊢ Rep p (sJ (s + 1)) c (cint (s + 1))
  exact ⟨fun e he i hi => by rw [e1, (h.addq hp hq _).eq e he i hi, cint]⟩

lemma hk_cast {s len M i e hh c C} (hH : Hil p s hh) (hc : Rep p M c C) (he : e < 2) (h1 : i + M ≤ len) (h2 : len ≤ sL s) :
    hk M (cut p len hh) (fun j => lane p e (c j)) i = (hk M (hint s) (C e) i : ℤ) := by
  simp only [hk]; push_cast
  --> ⊢ ∑ x ∈ range M, cut p len hh (i + x) * lane p e (c x) = ∑ x ∈ range M, ↑(hint s (i + x)) * ↑(C e x)
  refine sum_congr rfl fun j hj => ?_
  --> j : ℕ;  hj : j ∈ range M  ⊢ cut p len hh (i + j) * lane p e (c j) = ↑(hint s (i + j)) * ↑(C e j)
  rw [mem_range] at hj
  --> hj : j < M
  rw [cut, if_pos (by omega), hH.eq _ (by omega), hc.eq e he j hj]

lemma Conv.moments {s size len M hh c o C} (h : Conv p size len M hh c o) (hH : Hil p s hh) (hc : Rep p M c C) (J : ℕ)
    (hn : J + M ≤ size ∧ J + M ≤ len ∧ len ≤ sL s := by decide) : Rep p J o fun e => hk M (hint s) (C e) :=
  ⟨fun e he i hi => by rw [h.eq e i (by omega), hk_cast hH hc he (by omega) hn.2.2]⟩

lemma mul_cast (hp : Modulus p) {N F G s J sq kh m M e i} (hF : FactT p N F G) (hS : Tail p s J sq kh) (hm : Rep p J m M) (hN : J ≤ N) (he : e < 2) (hi : i < J) :
    hk J (cut p J kh) (fun j => lane p e (T.scale p m G j)) i * G i = (mul J (kmat ka kb J) (M e) i : ℤ) := by
  simp only [hk, mul, kmat, sum_mul]; push_cast
  --> ⊢ ∑ i_1 ∈ range J, cut p J kh (i + i_1) * lane p e (T.scale p m G i_1) * ↑(G i) = ∑ x ∈ range J, ↑(kint ka kb J (i + x)) * ↑((2 * (i + x)).choose (2 * i)) * ↑(M e x)
  refine sum_congr rfl fun j hj => ?_
  --> j : ℕ;  hj : j ∈ range J
  --> ⊢ cut p J kh (i + j) * lane p e (T.scale p m G j) * ↑(G i) = ↑(kint ka kb J (i + j)) * ↑((2 * (i + j)).choose (2 * i)) * ↑(M e j)
  rw [mem_range] at hj
  --> hj : j < J
  rw [hS.kh, T.scale, hp.sc, hm.eq e he j hj, ← Nat.choose_mul_factorial_mul_factorial (show 2 * i ≤ 2 * (i + j) by omega),
    show 2 * (i + j) - 2 * i = 2 * j by omega]
  --> ⊢ ↑(kint ka kb J (i + j)) * ↑((2 * (i + j)).choose (2 * i) * (2 * i).factorial * (2 * j).factorial) * (↑(M e j) * ↑(G j)) * ↑(G i) = …
  push_cast
  --> ⊢ ↑(kint ka kb J (i + j)) * (↑((2 * (i + j)).choose (2 * i)) * ↑(2 * i).factorial * ↑(2 * j).factorial) * (↑(M e j) * ↑(G j)) * ↑(G i) = …
  linear_combination (kint ka kb J (i+j) * (2*(i+j)).choose (2*i) * M e j : ZMod p) * (hF.g i (by omega) * ((2*j).factorial * G j) + hF.g j (by omega))

lemma Conv.kernel {size J kh c o} (h : Conv p size J J kh c o) (hp : Modulus p) {N F G s sq m M} (hF : FactT p N F G) (hS : Tail p s J sq kh)
    (hm : Rep p J m M) (v : ℕ → ℕ) (hn : J + J ≤ size ∧ J ≤ N := by decide) (e1 : c = T.scale p m G := by krfl)
    (e2 : v = T.scale p o G := by krfl) : Rep p J v fun e => mul J (kmat ka kb J) (M e) :=
  ⟨fun e he i hi => by rw [e2, T.scale, hp.sc, h.eq e i (by omega), e1, mul_cast hp hF hS hm hn.2 he hi]⟩

lemma res_spec (hp : Modulus p) {s J sq kh d c v} (hS : Tail p s J sq kh) (hd : IsResidue p (dint s) d) (hc : Rep p J c (cint s))
    (hv : Rep p J v fun e => mul J (kmat ka kb J) (hk J (hint s) (cint s e))) (u w : ℕ) (r : ℕ → ℕ) (hn : s = nst := by decide)
    (e1 : u = (p - 1) * sq % p := by krfl) (e2 : w = d * sq % p := by krfl) (e3 : r = T.res p u w v c := by krfl) : Rep p J r rint := by
  refine ⟨fun e he i hi => ?_⟩
  --> e : ℕ;  he : e < 2;  i : ℕ;  hi : i < J  ⊢ lane p e (r i) = ↑(rint e i)
  simp only [e3, T.res, hp.pk, rint, e1, e2, ← hn, ← hS.len]; casts
  --> ⊢ (if e = 0 then lane p 0 (v i) + lane p 0 (c i) * (↑(p - 1) * ↑sq) + if i = 0 then ↑d * ↑sq else 0 else lane p 1 (v i) + lane p 1 (c i) * (↑(p - 1) * ↑sq) + if i = 1 then ↑d * ↑sq else 0) = ↑(mul J (kmat ka kb J) (hk J (hint s) (cint s e)) i - sqint s * cint s e i + if i = e then dint s * sqint s else 0)
  interval_cases e <;> simp [hv.eq, hc.eq, hi, hp.neg, hd.eq, hS.sq] <;> ring

lemma norm_spec {size len M hh r X s} (h : Quad p size len M hh r X) (hH : Hil p s hh) (hr : Rep p M r rint)
    (hn : s = nst + 1 ∧ M = sJ nst ∧ M + M ≤ size ∧ M + M ≤ len ∧ len ≤ sL s := by decide) : IsResidue p (Xint 2) ((X 0 + X 3) % p) := by
  obtain ⟨h1, h2, h3, h4, h5⟩ := hn
  --> h1 : s = nst + 1;  h2 : M = sJ nst;  h3 : M + M ≤ size;  h4 : M + M ≤ len;  h5 : len ≤ sL s
  have : ∀ e < 2, ∑ i ∈ range M, lane p e (r i) * hk M (cut p len hh) (fun j => lane p e (r j)) i = (dot M (rint e) (hk M (hint s) (rint e)) : ℤ) := by
    intro e he
    --> e : ℕ;  he : e < 2
    rw [dot]; push_cast
    --> ⊢ … = ∑ x ∈ range M, ↑(rint e x) * ↑(hk M (hint s) (rint e) x)
    refine sum_congr rfl fun i hi => ?_
    --> i : ℕ;  hi : i ∈ range M
    --> ⊢ lane p e (r i) * hk M (cut p len hh) (fun j => lane p e (r j)) i = ↑(rint e i) * ↑(hk M (hint s) (rint e) i)
    rw [mem_range] at hi
    --> hi : i < M
    rw [hr.eq e he i hi, hk_cast hH hr he (by omega) h5]
  constructor; casts
  --> ⊢ ↑(X 0) + ↑(X 3) = ↑(Xint 2)
  simp [h.eq h3, this, Xint, sum_range_succ, ← h1, ← h2]

lemma coefs_spec (_ : Modulus p) {s M c} (hc : Rep p M c (cint s)) (X : ℕ → ℕ) (hn : s = nst ∧ M = sJ s := by decide)
    (e1 : X = T.dot p M c c := by krfl) : IsResidue p (Xint 3) ((X 0 + X 3) % p) := by
  have : ∀ e < 2, ∑ i ∈ range M, lane p e (c i) * lane p e (c i) = (dot M (cint s e) (cint s e) : ℤ) := by
    intro e he
    --> e : ℕ;  he : e < 2
    rw [dot]; push_cast
    --> ⊢ ∑ i ∈ range M, lane p e (c i) * lane p e (c i) = ∑ x ∈ range M, ↑(cint s e x) * ↑(cint s e x)
    exact sum_congr rfl fun i hi => by rw [hc.eq e he i (mem_range.1 hi)]
  constructor; casts
  --> ⊢ ↑(X 0) + ↑(X 3) = ↑(Xint 3)
  simp [e1, dot_cast, this, Xint, sum_range_succ, ← hn.1, ← hn.2]

lemma digits_eq (k n) : (Numerics.digits p k n : ZMod p) = (pre 16777216 (lit k) n : ℕ) := by
  induction n with
  --> ⊢ ↑(Numerics.digits p k 0) = ↑(pre 16777216 (lit k) 0)
  | zero => rw [Numerics.digits]; /-> ⊢ ↑(if 0 = 0 then 0 else (Numerics.digits p k (0 - 1) * 16777216 + lit k (0 - 1)) % p) = ↑(pre 16777216 (lit k) 0) -/ simp
  --> ih : ↑(Numerics.digits p k n) = ↑(pre 16777216 (lit k) n)
  --> ⊢ ↑(Numerics.digits p k (n + 1)) = ↑(pre 16777216 (lit k) (n + 1))
  | succ n ih => rw [Numerics.digits, if_neg (Nat.add_one_ne_zero n), Nat.add_sub_cancel, pre_succ]; casts; /-> ⊢ ↑(Numerics.digits p k n) * 16777216 + ↑(lit k n) = ↑(pre 16777216 (lit k) n) * 16777216 + ↑(lit k n) -/ rw [ih]

lemma lag_spec (hp : Modulus p) {N F G s s' J M sq kh d c m size x X} (hF : FactT p N F G) (hS : Tail p s' J sq kh) (hd : IsResidue p (dint s) d)
    (hc : Rep p M c (cint s)) (hm : Rep p J m fun e => hk M (hint s') (cint s e)) (hX : Quad p size J J kh x X) (A out : ℕ → ℕ)
    (hn : s = nst ∧ s' = nst + 1 ∧ M = sJ nst ∧ J + J ≤ size ∧ J ≤ N ∧ M ≤ J ∧ 2 ≤ J := by decide) (e1 : x = T.scale p m G := by krfl)
    (e2 : A = T.dot p M m c := by krfl) (e3 : out = T.lag p d sq m A X := by krfl) : ∀ e < 2, IsResidue p (Xint e) (out e) := by
  obtain ⟨h1, h2, h3, h4, h5, h6, h7⟩ := hn
  --> h1 : s = nst;  h2 : s' = nst + 1;  h3 : M = sJ nst;  h4 : J + J ≤ size;  h5 : J ≤ N;  h6 : M ≤ J
  --> h7 : 2 ≤ J
  replace hm : Rep p J m fint := by rw [h1, h2, h3] at hm; /-> hm : Rep p J m fun e => hk (sJ nst) (hint (nst + 1)) (cint nst e) -/ exact hm
  rw [h1] at hc hd
  --> hd : IsResidue p (dint nst) d;  hc : Rep p M c (cint nst)
  refine fun e he => ⟨?_⟩
  --> e : ℕ;  he : e < 2  ⊢ ↑(out e) = ↑(Xint e)
  have a1 : (A e : ZMod p) = (dot M (cint nst 0) (fint e) : ℤ) := by
    rw [e2, dot_cast, Nat.mod_eq_of_lt he, Nat.div_eq_of_lt he, dot]; push_cast
    --> ⊢ ∑ j ∈ range M, lane p e (m j) * lane p 0 (c j) = ∑ x ∈ range M, ↑(cint nst 0 x) * ↑(fint e x)
    refine sum_congr rfl fun i hi => ?_
    --> i : ℕ;  hi : i ∈ range M  ⊢ lane p e (m i) * lane p 0 (c i) = ↑(cint nst 0 i) * ↑(fint e i)
    rw [mem_range] at hi
    --> hi : i < M
    rw [hm.eq e he i (by omega), hc.eq 0 two_pos i hi, mul_comm]
  have a2 : (X e : ZMod p) = (dot J (mul J (kmat ka kb J) (fint 0)) (fint e) : ℤ) := by
    rw [hX.eq h4, Nat.mod_eq_of_lt he, Nat.div_eq_of_lt he, dot, e1]; push_cast
    --> ⊢ ∑ i ∈ range J, lane p e (T.scale p m G i) * hk J (cut p J kh) (fun j => lane p 0 (T.scale p m G j)) i = ∑ x ∈ range J, ↑(mul J (kmat ka kb J) (fint 0) x) * ↑(fint e x)
    refine sum_congr rfl fun i hi => ?_
    --> i : ℕ;  hi : i ∈ range J  ⊢ … = ↑(mul J (kmat ka kb J) (fint 0) i) * ↑(fint e i)
    rw [mem_range] at hi
    --> hi : i < J
    rw [← mul_cast hp hF hS hm h5 two_pos hi, T.scale, hp.sc, hm.eq e he i hi]; /-> ⊢ ↑(fint e i) * ↑(G i) * … = hk J (cut p J kh) (fun j => lane p 0 (T.scale p m G j)) i * ↑(G i) * ↑(fint e i) -/ ring
  rw [e3, T.lag, Xint, if_pos he]; casts
  --> ⊢ (↑d * (lane p e (m 0) + lane p 0 (m e)) + ↑(p - 1) * (↑(A e) + ↑(Numerics.goal p e) * ↑d * ↑d)) * ↑sq + ↑(X e) = ↑((dint nst * (fint e 0 + fint 0 e) - (dot (sJ nst) (cint nst 0) (fint e) + ↑(gint e) * dint nst * dint nst)) * sqint (nst + 1) + dot (sJ (nst + 1)) (mul (sJ (nst + 1)) (kmat ka kb (sJ (nst + 1))) (fint 0)) (fint e))
  rw [a1, a2, hp.neg, hd.eq, hS.sq, Numerics.goal, digits_eq, ← gint, hm.eq e he 0 (by omega), hm.eq 0 two_pos e (by omega), hS.len, h2, h3]
  --> ⊢ (↑(dint nst) * (↑(fint e 0) + ↑(fint 0 e)) + -1 * (↑(dot (sJ nst) (cint nst 0) (fint e)) + ↑(gint e) * ↑(dint nst) * ↑(dint nst))) * ↑(sqint (nst + 1)) + ↑(dot (sJ (nst + 1)) … (fint e)) = ↑((dint nst * (fint e 0 + fint 0 e) - (dot (sJ nst) (cint nst 0) (fint e) + ↑(gint e) * dint nst * dint nst)) * sqint (nst + 1) + dot (sJ (nst + 1)) (mul (sJ (nst + 1)) (kmat ka kb (sJ (nst + 1))) (fint 0)) (fint e))
  push_cast; /-> ⊢ … = (↑(dint nst) * (↑(fint e 0) + ↑(fint 0 e)) - (↑(dot (sJ nst) (cint nst 0) (fint e)) + ↑(gint e) * ↑(dint nst) * ↑(dint nst))) * ↑(sqint (nst + 1)) + ↑(dot (sJ (nst + 1)) … (fint e)) -/ ring

end LL
end

noncomputable section
namespace LL
theorem run_spec (p gen : ℕ) (hp : Modulus p) : RunSpec p (Numerics.run p gen) := by
  peel_lets
  --> geni im Zr : ℕ;  Za Zb Zf0 Z0 Zf1 Z1 Zf2 Z2 Zf3 Z3 Zf4 Z4 Zf5 Z5 : ℕ → ℕ;  Yr : ℕ
  --> Ya Yb Yf0 Y0 Yf1 Y1 Yf2 Y2 Yf3 Y3 Yf4 Y4 Yf5 Y5 ZC0 YC0 ZB0 okZ0 ZC1 YC1 ZB1 okZ1 ZC2 YC2 ZB2 okZ2 ZC3 YC3 ZB3 okZ3 ZC4 YC4 ZB4 okZ4 N5_0 N5_1 N5_2 N5_3 N5_4 N5_5 N5_6 N5_7 N5_8 N5_9 N5_10 N5_11 La5_5 Lb5_5 Lc5_5 Zp5_5 vf5_5 vt5_5 VF5_5 VT5_5 VI5_5 okV5_5 La5_8 Lb5_8 Lc5_8 Zp5_8 vf5_8 vt5_8 VF5_8 VT5_8 VI5_8 okV5_8 La5_11 Lb5_11 Lc5_11 Zp5_11 vf5_11 vt5_11 VF5_11 VT5_11 VI5_11 okV5_11 FU0 FU1 FU2 FU3 FU4 FU5 FA5 FI5 FA4 FI4 FA3 FI3 FA2 FI2 FA1 FI1 FA0 FI0 okF : ℕ → ℕ
  --> mu0 mu1 mu2 mu3 mu4 mu5 mu6 : ℕ;  OD : ℕ → ℕ;  r48 r384 r58 r464 r1024 : ℕ;  HF24 HP24 : ℕ → ℕ
  --> hp24_0 hp24_1 hp24_2 hp24_3 hp24_4 hp24_5 hp24_6 hp24_7 : ℕ;  HF29 HP29 : ℕ → ℕ
  --> hp29_0 hp29_1 hp29_2 hp29_3 hp29_4 hp29_5 hp29_6 hp29_7 : ℕ;  GP : ℕ → ℕ;  GR : ℕ → ℕ → ℕ
  --> QG QA QB QR coef Su1_0 Su1_1 Su1_2 Su1_3 Su1_4 Su1_5 S1_5 S1_4 S1_3 S1_2 S1_1 S1_0 okS1 : ℕ → ℕ
  --> bp1 bm1 sq1 : ℕ;  kh1 : ℕ → ℕ;  CH1 LD1 UP1 VP1 : ℕ → ℕ → ℕ
  --> hh1 Su2_0 Su2_1 Su2_2 Su2_3 Su2_4 Su2_5 S2_5 S2_4 S2_3 S2_2 S2_1 S2_0 okS2 : ℕ → ℕ;  bp2 bm2 sq2 : ℕ
  --> kh2 : ℕ → ℕ;  CH2 LD2 UP2 VP2 : ℕ → ℕ → ℕ
  --> hh2 Su3_0 Su3_1 Su3_2 Su3_3 Su3_4 Su3_5 S3_5 S3_4 S3_3 S3_2 S3_1 S3_0 okS3 : ℕ → ℕ;  bp3 bm3 sq3 : ℕ
  --> kh3 : ℕ → ℕ;  CH3 LD3 UP3 VP3 : ℕ → ℕ → ℕ;  hh3 A0 : ℕ → ℕ;  dn0 : ℕ
  --> c0 K0_in K0_5 K0_4 K0_3 K0_2 K0_1 K0_0 K0_e A1min A1mf5 A1mf4 A1mf3 A1mf2 A1mf1 A1mf0 A1mo0 A1mo1 A1mo2 A1mo3 A1mo4 A1mo5 A1m A1s K1_in K1_5 K1_4 K1_3 K1_2 K1_1 K1_0 K1_e A1kin A1kf5 A1kf4 A1kf3 A1kf2 A1kf1 A1kf0 A1ko0 A1ko1 A1ko2 A1ko3 A1ko4 A1ko5 A1k A1 : ℕ → ℕ
  --> dn1 : ℕ
  --> c1 K2_in K2_5 K2_4 K2_3 K2_2 K2_1 K2_0 K2_e A2min A2mf5 A2mf4 A2mf3 A2mf2 A2mf1 A2mf0 A2mo0 A2mo1 A2mo2 A2mo3 A2mo4 A2mo5 A2m A2s K3_in K3_5 K3_4 K3_3 K3_2 K3_1 K3_0 K3_e A2kin A2kf5 A2kf4 A2kf3 A2kf2 A2kf1 A2kf0 A2ko0 A2ko1 A2ko2 A2ko3 A2ko4 A2ko5 A2k A2 : ℕ → ℕ
  --> dn2 : ℕ
  --> c2 resid K5_in K5_5 K5_4 K5_3 K5_2 K5_1 K5_0 K5_e LMin LMf5 LMf4 LMf3 LMf2 LMf1 LMf0 LMo0 LMo1 LMo2 LMo3 LMo4 LMo5 LM LS K6_in K6_5 K6_4 K6_3 K6_2 K6_1 K6_0 K6_e LKin LKf5 LKf4 LKf3 LKf2 LKf1 LKf0 LKo0 LK LC CC LG : ℕ → ℕ
  --> ⊢ RunSpec p (if okZ0 0 = 1 ∧ okZ1 0 = 1 ∧ okZ2 0 = 1 ∧ okZ3 0 = 1 ∧ okZ4 0 = 1 ∧ okV5_5 0 = 1 ∧ okV5_8 0 = 1 ∧ okV5_11 0 = 1 ∧ okF 0 = 1 ∧ okS1 0 = 1 ∧ okS2 0 = 1 ∧ okS3 0 = 1 then Numerics.four p (LG 0) (LG 1) (resid 0) ((CC 0 + CC 3) % p) else -1)
  refine runSpec_ite fun tests => ?_
  --> tests : okZ0 0 = 1 ∧ okZ1 0 = 1 ∧ okZ2 0 = 1 ∧ okZ3 0 = 1 ∧ okZ4 0 = 1 ∧ okV5_5 0 = 1 ∧ okV5_8 0 = 1 ∧ okV5_11 0 = 1 ∧ okF 0 = 1 ∧ okS1 0 = 1 ∧ okS2 0 = 1 ∧ okS3 0 = 1
  --> ⊢ IsResidue p (Xint 0) (LG 0) ∧ IsResidue p (Xint 1) (LG 1) ∧ IsResidue p (Xint 2) (resid 0) ∧ IsResidue p (Xint 3) ((CC 0 + CC 3) % p)
  obtain ⟨hokZ0, hokZ1, hokZ2, hokZ3, hokZ4, hokV5_5, hokV5_8, hokV5_11, hokF, hokS1, hokS2, hokS3⟩ := tests
  --> hokZ0 : okZ0 0 = 1;  hokZ1 : okZ1 0 = 1;  hokZ2 : okZ2 0 = 1;  hokZ3 : okZ3 0 = 1;  hokZ4 : okZ4 0 = 1
  --> hokV5_5 : okV5_5 0 = 1;  hokV5_8 : okV5_8 0 = 1;  hokV5_11 : okV5_11 0 = 1;  hokF : okF 0 = 1
  --> hokS1 : okS1 0 = 1;  hokS2 : okS2 0 = 1;  hokS3 : okS3 0 = 1
  have hZ0 := tw_spec hp im 11264 Zf0 Yf0 Z0 Y0 Z1 ZB0 ZC0 YC0 okZ0 hokZ0
  --> hZ0 : Tw p 11264 Z0 Y0 Z1 ZB0 ZC0 YC0
  have hZ1 := tw_spec hp im 2816 Zf1 Yf1 Z1 Y1 Z2 ZB1 ZC1 YC1 okZ1 hokZ1
  --> hZ1 : Tw p 2816 Z1 Y1 Z2 ZB1 ZC1 YC1
  have hZ2 := tw_spec hp im 704 Zf2 Yf2 Z2 Y2 Z3 ZB2 ZC2 YC2 okZ2 hokZ2
  --> hZ2 : Tw p 704 Z2 Y2 Z3 ZB2 ZC2 YC2
  have hZ3 := tw_spec hp im 176 Zf3 Yf3 Z3 Y3 Z4 ZB3 ZC3 YC3 okZ3 hokZ3
  --> hZ3 : Tw p 176 Z3 Y3 Z4 ZB3 ZC3 YC3
  have hZ4 := tw_spec hp im 44 Zf4 Yf4 Z4 Y4 Z5 ZB4 ZC4 YC4 okZ4 hokZ4
  --> hZ4 : Tw p 44 Z4 Y4 Z5 ZB4 ZC4 YC4
  have hV5_5 := vand_spec hp 5 80 5 Z5 Zp5_5 vf5_5 vt5_5 Lc5_5 VF5_5 VT5_5 VI5_5 okV5_5 hokV5_5
  --> hV5_5 : Vand p 5 5 Z5 VF5_5 VT5_5 VI5_5
  have hV5_8 := vand_spec hp 8 128 5 Z5 Zp5_8 vf5_8 vt5_8 Lc5_8 VF5_8 VT5_8 VI5_8 okV5_8 hokV5_8
  --> hV5_8 : Vand p 8 5 Z5 VF5_8 VT5_8 VI5_8
  have hV5_11 := vand_spec hp 11 176 5 Z5 Zp5_11 vf5_11 vt5_11 Lc5_11 VF5_11 VT5_11 VI5_11 okV5_11 hokV5_11
  --> hV5_11 : Vand p 11 5 Z5 VF5_11 VT5_11 VI5_11
  have hF := fact_spec hp 65468 FA0 FI0 okF hokF
  --> hF : FactT p 65468 FA0 FI0
  have hP24 := halves_spec hp 16777216 HF24 HP24 hp24_0 hp24_1 hp24_2 hp24_3 hp24_4 hp24_5 hp24_6 hp24_7
  --> hP24 : Halves p 16777216 hp24_0 hp24_1 hp24_2 hp24_3 hp24_4 hp24_5 hp24_6 hp24_7
  have hP29 := halves_spec hp 536870912 HF29 HP29 hp29_0 hp29_1 hp29_2 hp29_3 hp29_4 hp29_5 hp29_6 hp29_7
  --> hP29 : Halves p 536870912 hp29_0 hp29_1 hp29_2 hp29_3 hp29_4 hp29_5 hp29_6 hp29_7
  have hG := group_spec hP24 r48 r384 GP GR
  --> hG : Groups p GP GR
  have hQ := coef_spec hp hP29 r58 r464 r1024 QR QG QA QB coef
  --> hQ : Coef p coef
  have hS1 := tail_spec hp hF 1 14770 33768 mu0 bp1 bm1 sq1 Su1_0 S1_0 kh1 okS1 hokS1
  --> hS1 : Tail p 1 14770 sq1 kh1
  have hH1 := hilb_spec hp hF hG 1 8 5 OD CH1 LD1 UP1 VP1 hh1
  --> hH1 : Hil p 1 hh1
  have hS2 := tail_spec hp hF 2 21822 46440 mu0 bp2 bm2 sq2 Su2_0 S2_0 kh2 okS2 hokS2
  --> hS2 : Tail p 2 21822 sq2 kh2
  have hH2 := hilb_spec hp hF hG 2 11 5 OD CH2 LD2 UP2 VP2 hh2
  --> hH2 : Hil p 2 hh2
  have hS3 := tail_spec hp hF 3 43644 92904 mu0 bp3 bm3 sq3 Su3_0 S3_0 kh3 okS3 hokS3
  --> hS3 : Tail p 3 43644 sq3 kh3
  have hH3 := hilb_spec hp hF hG 3 22 5 OD CH3 LD3 UP3 VP3 hh3
  --> hH3 : Hil p 3 hh3
  have hA0 := zero_spec p 3936 A0
  --> hA0 : Rep p 3936 A0 fun x x_1 => 0
  have hd0 := den_zero p dn0
  --> hd0 : IsResidue p (dint 0) dn0
  have hc0 := stage_zero hp hQ hA0 3936 0 c0
  --> hc0 : Rep p 3936 c0 (cint 0)
  have g := leaf_spec hp (mid4_spec hp) 5120 2 Z0 K0_0 K0_e A1mf0 A1mo0
  --> g : Good p 5120 4 0 Z0 K0_0 A1mf0 A1mo0
  replace g := g.up hp hZ0 1280 2 16 K0_1 A1mf1 A1mo1
  --> g : Good p 1280 16 (0 + 1) Z1 K0_1 A1mf1 A1mo1
  replace g := g.up hp hZ1 320 8 64 K0_2 A1mf2 A1mo2
  --> g : Good p 320 64 (0 + 1 + 1) Z2 K0_2 A1mf2 A1mo2
  replace g := g.up hp hZ2 80 32 256 K0_3 A1mf3 A1mo3
  --> g : Good p 80 256 (0 + 1 + 1 + 1) Z3 K0_3 A1mf3 A1mo3
  replace g := g.up hp hZ3 20 128 1024 K0_4 A1mf4 A1mo4
  --> g : Good p 20 1024 (0 + 1 + 1 + 1 + 1) Z4 K0_4 A1mf4 A1mo4
  replace g := g.up hp hZ4 5 512 4096 K0_5 A1mf5 A1mo5
  --> g : Good p 5 4096 (0 + 1 + 1 + 1 + 1 + 1) Z5 K0_5 A1mf5 A1mo5
  have hA1m := g.top hp hV5_5 (top5_spec hp) (top1_spec hp) 2048 18706 3936 hh1 K0_in c0 A1min A1m
  --> hA1m : Conv p (5 * 4096) 18706 3936 hh1 c0 A1m
  clear g
  replace hA1m := hA1m.moments hH1 hc0 14770
  --> hA1m : Rep p 14770 A1m fun e => hk 3936 (hint 1) (cint 0 e)
  have g := leaf_spec hp (mid6_spec hp) 5120 3 Z0 K1_0 K1_e A1kf0 A1ko0
  --> g : Good p 5120 6 0 Z0 K1_0 A1kf0 A1ko0
  replace g := g.up hp hZ0 1280 3 24 K1_1 A1kf1 A1ko1
  --> g : Good p 1280 24 (0 + 1) Z1 K1_1 A1kf1 A1ko1
  replace g := g.up hp hZ1 320 12 96 K1_2 A1kf2 A1ko2
  --> g : Good p 320 96 (0 + 1 + 1) Z2 K1_2 A1kf2 A1ko2
  replace g := g.up hp hZ2 80 48 384 K1_3 A1kf3 A1ko3
  --> g : Good p 80 384 (0 + 1 + 1 + 1) Z3 K1_3 A1kf3 A1ko3
  replace g := g.up hp hZ3 20 192 1536 K1_4 A1kf4 A1ko4
  --> g : Good p 20 1536 (0 + 1 + 1 + 1 + 1) Z4 K1_4 A1kf4 A1ko4
  replace g := g.up hp hZ4 5 768 6144 K1_5 A1kf5 A1ko5
  --> g : Good p 5 6144 (0 + 1 + 1 + 1 + 1 + 1) Z5 K1_5 A1kf5 A1ko5
  have hA1k := g.top hp hV5_5 (top5_spec hp) (top3_spec hp) 3072 14770 14770 kh1 K1_in A1s A1kin A1k
  --> hA1k : Conv p (5 * 6144) 14770 14770 kh1 A1s A1k
  clear g
  have hA1 := hA1k.kernel hp hF hS1 hA1m A1
  --> hA1 : Rep p 14770 A1 fun e => mul 14770 (kmat Numerics.ka Numerics.kb 14770) (hk 3936 (hint 1) (cint 0 e))
  have hd1 := den_succ hd0 hS1 dn1
  --> hd1 : IsResidue p (dint 1) dn1
  have hc1 := stage_succ hp hQ 0 hA1 3897 7872 c1
  --> hc1 : Rep p 14770 c1 (cint 1)
  have g := leaf_spec hp (mid4_spec hp) 11264 2 Z0 K2_0 K2_e A2mf0 A2mo0
  --> g : Good p 11264 4 0 Z0 K2_0 A2mf0 A2mo0
  replace g := g.up hp hZ0 2816 2 16 K2_1 A2mf1 A2mo1
  --> g : Good p 2816 16 (0 + 1) Z1 K2_1 A2mf1 A2mo1
  replace g := g.up hp hZ1 704 8 64 K2_2 A2mf2 A2mo2
  --> g : Good p 704 64 (0 + 1 + 1) Z2 K2_2 A2mf2 A2mo2
  replace g := g.up hp hZ2 176 32 256 K2_3 A2mf3 A2mo3
  --> g : Good p 176 256 (0 + 1 + 1 + 1) Z3 K2_3 A2mf3 A2mo3
  replace g := g.up hp hZ3 44 128 1024 K2_4 A2mf4 A2mo4
  --> g : Good p 44 1024 (0 + 1 + 1 + 1 + 1) Z4 K2_4 A2mf4 A2mo4
  replace g := g.up hp hZ4 11 512 4096 K2_5 A2mf5 A2mo5
  --> g : Good p 11 4096 (0 + 1 + 1 + 1 + 1 + 1) Z5 K2_5 A2mf5 A2mo5
  have hA2m := g.top hp hV5_11 (top11_spec hp) (top4_spec hp) 2048 43644 14770 hh2 K2_in c1 A2min A2m
  --> hA2m : Conv p (11 * 4096) 43644 14770 hh2 c1 A2m
  clear g
  replace hA2m := hA2m.moments hH2 hc1 21822
  --> hA2m : Rep p 21822 A2m fun e => hk 14770 (hint 2) (cint 1 e)
  have g := leaf_spec hp (mid4_spec hp) 11264 2 Z0 K3_0 K3_e A2kf0 A2ko0
  --> g : Good p 11264 4 0 Z0 K3_0 A2kf0 A2ko0
  replace g := g.up hp hZ0 2816 2 16 K3_1 A2kf1 A2ko1
  --> g : Good p 2816 16 (0 + 1) Z1 K3_1 A2kf1 A2ko1
  replace g := g.up hp hZ1 704 8 64 K3_2 A2kf2 A2ko2
  --> g : Good p 704 64 (0 + 1 + 1) Z2 K3_2 A2kf2 A2ko2
  replace g := g.up hp hZ2 176 32 256 K3_3 A2kf3 A2ko3
  --> g : Good p 176 256 (0 + 1 + 1 + 1) Z3 K3_3 A2kf3 A2ko3
  replace g := g.up hp hZ3 44 128 1024 K3_4 A2kf4 A2ko4
  --> g : Good p 44 1024 (0 + 1 + 1 + 1 + 1) Z4 K3_4 A2kf4 A2ko4
  replace g := g.up hp hZ4 11 512 4096 K3_5 A2kf5 A2ko5
  --> g : Good p 11 4096 (0 + 1 + 1 + 1 + 1 + 1) Z5 K3_5 A2kf5 A2ko5
  have hA2k := g.top hp hV5_11 (top11_spec hp) (top6_spec hp) 2048 21822 21822 kh2 K3_in A2s A2kin A2k
  --> hA2k : Conv p (11 * 4096) 21822 21822 kh2 A2s A2k
  clear g
  have hA2 := hA2k.kernel hp hF hS2 hA2m A2
  --> hA2 : Rep p 21822 A2 fun e => mul 21822 (kmat Numerics.ka Numerics.kb 21822) (hk 14770 (hint 2) (cint 1 e))
  have hd2 := den_succ hd1 hS2 dn2
  --> hd2 : IsResidue p (dint 2) dn2
  have hc2 := stage_succ hp hQ 1 hA2 3927 15666 c2
  --> hc2 : Rep p 21822 c2 (cint 2)
  have hres : IsResidue p (Xint 2) (resid 0) := by
    peel_lets
    --> RAmin RAmf5 RAmf4 RAmf3 RAmf2 RAmf1 RAmf0 RAmo0 RAmo1 RAmo2 RAmo3 RAmo4 RAmo5 RAm RAs RAkin RAkf5 RAkf4 RAkf3 RAkf2 RAkf1 RAkf0 RAko0 RAko1 RAko2 RAko3 RAko4 RAko5 RAk RA : ℕ → ℕ
    --> Ru Rd : ℕ
    --> RR K4_in K4_5 K4_4 K4_3 K4_2 K4_1 K4_0 K4_e RNin RNf5 RNf4 RNf3 RNf2 RNf1 RNf0 RNo0 RN : ℕ → ℕ
    --> ⊢ IsResidue p (Xint 2) ((RN 0 + RN 3) % p)
    have g := leaf_spec hp (mid4_spec hp) 11264 2 Z0 K2_0 K2_e RAmf0 RAmo0
    --> g : Good p 11264 4 0 Z0 K2_0 RAmf0 RAmo0
    replace g := g.up hp hZ0 2816 2 16 K2_1 RAmf1 RAmo1
    --> g : Good p 2816 16 (0 + 1) Z1 K2_1 RAmf1 RAmo1
    replace g := g.up hp hZ1 704 8 64 K2_2 RAmf2 RAmo2
    --> g : Good p 704 64 (0 + 1 + 1) Z2 K2_2 RAmf2 RAmo2
    replace g := g.up hp hZ2 176 32 256 K2_3 RAmf3 RAmo3
    --> g : Good p 176 256 (0 + 1 + 1 + 1) Z3 K2_3 RAmf3 RAmo3
    replace g := g.up hp hZ3 44 128 1024 K2_4 RAmf4 RAmo4
    --> g : Good p 44 1024 (0 + 1 + 1 + 1 + 1) Z4 K2_4 RAmf4 RAmo4
    replace g := g.up hp hZ4 11 512 4096 K2_5 RAmf5 RAmo5
    --> g : Good p 11 4096 (0 + 1 + 1 + 1 + 1 + 1) Z5 K2_5 RAmf5 RAmo5
    have hRAm := g.top hp hV5_11 (top11_spec hp) (top6_spec hp) 2048 43644 21822 hh2 K2_in c2 RAmin RAm
    --> hRAm : Conv p (11 * 4096) 43644 21822 hh2 c2 RAm
    clear g
    replace hRAm := hRAm.moments hH2 hc2 21822
    --> hRAm : Rep p 21822 RAm fun e => hk 21822 (hint 2) (cint 2 e)
    have g := leaf_spec hp (mid4_spec hp) 11264 2 Z0 K3_0 K3_e RAkf0 RAko0
    --> g : Good p 11264 4 0 Z0 K3_0 RAkf0 RAko0
    replace g := g.up hp hZ0 2816 2 16 K3_1 RAkf1 RAko1
    --> g : Good p 2816 16 (0 + 1) Z1 K3_1 RAkf1 RAko1
    replace g := g.up hp hZ1 704 8 64 K3_2 RAkf2 RAko2
    --> g : Good p 704 64 (0 + 1 + 1) Z2 K3_2 RAkf2 RAko2
    replace g := g.up hp hZ2 176 32 256 K3_3 RAkf3 RAko3
    --> g : Good p 176 256 (0 + 1 + 1 + 1) Z3 K3_3 RAkf3 RAko3
    replace g := g.up hp hZ3 44 128 1024 K3_4 RAkf4 RAko4
    --> g : Good p 44 1024 (0 + 1 + 1 + 1 + 1) Z4 K3_4 RAkf4 RAko4
    replace g := g.up hp hZ4 11 512 4096 K3_5 RAkf5 RAko5
    --> g : Good p 11 4096 (0 + 1 + 1 + 1 + 1 + 1) Z5 K3_5 RAkf5 RAko5
    have hRAk := g.top hp hV5_11 (top11_spec hp) (top6_spec hp) 2048 21822 21822 kh2 K3_in RAs RAkin RAk
    --> hRAk : Conv p (11 * 4096) 21822 21822 kh2 RAs RAk
    clear g
    have hRA := hRAk.kernel hp hF hS2 hRAm RA
    --> hRA : Rep p 21822 RA fun e => mul 21822 (kmat Numerics.ka Numerics.kb 21822) (hk 21822 (hint 2) (cint 2 e))
    have hRR := res_spec hp hS2 hd2 hc2 hRA Ru Rd RR
    --> hRR : Rep p 21822 RR rint
    have g := leaf_spec hp (mid4_spec hp) 11264 2 Z0 K4_0 K4_e RNf0 RNo0
    --> g : Good p 11264 4 0 Z0 K4_0 RNf0 RNo0
    replace g := g.form 45056 RN
    --> g : GoodQ p 11264 4 0 Z0 K4_0 RNf0 RN
    replace g := g.up hp hZ0 2816 2 16 K4_1 RNf1
    --> g : GoodQ p 2816 16 (0 + 1) Z1 K4_1 RNf1 RN
    replace g := g.up hp hZ1 704 8 64 K4_2 RNf2
    --> g : GoodQ p 704 64 (0 + 1 + 1) Z2 K4_2 RNf2 RN
    replace g := g.up hp hZ2 176 32 256 K4_3 RNf3
    --> g : GoodQ p 176 256 (0 + 1 + 1 + 1) Z3 K4_3 RNf3 RN
    replace g := g.up hp hZ3 44 128 1024 K4_4 RNf4
    --> g : GoodQ p 44 1024 (0 + 1 + 1 + 1 + 1) Z4 K4_4 RNf4 RN
    replace g := g.up hp hZ4 11 512 4096 K4_5 RNf5
    --> g : GoodQ p 11 4096 (0 + 1 + 1 + 1 + 1 + 1) Z5 K4_5 RNf5 RN
    have hRN := g.top hp hV5_11 (top11_spec hp) (top6_spec hp) 2048 43644 21822 hh3 K4_in RR RNin
    --> hRN : Quad p (11 * 4096) 43644 21822 hh3 RR RN
    clear g
    exact norm_spec hRN hH3 hRR
  have g := leaf_spec hp (mid8_spec hp) 8192 4 Z0 K5_0 K5_e LMf0 LMo0
  --> g : Good p 8192 8 0 Z0 K5_0 LMf0 LMo0
  replace g := g.up hp hZ0 2048 4 32 K5_1 LMf1 LMo1
  --> g : Good p 2048 32 (0 + 1) Z1 K5_1 LMf1 LMo1
  replace g := g.up hp hZ1 512 16 128 K5_2 LMf2 LMo2
  --> g : Good p 512 128 (0 + 1 + 1) Z2 K5_2 LMf2 LMo2
  replace g := g.up hp hZ2 128 64 512 K5_3 LMf3 LMo3
  --> g : Good p 128 512 (0 + 1 + 1 + 1) Z3 K5_3 LMf3 LMo3
  replace g := g.up hp hZ3 32 256 2048 K5_4 LMf4 LMo4
  --> g : Good p 32 2048 (0 + 1 + 1 + 1 + 1) Z4 K5_4 LMf4 LMo4
  replace g := g.up hp hZ4 8 1024 8192 K5_5 LMf5 LMo5
  --> g : Good p 8 8192 (0 + 1 + 1 + 1 + 1 + 1) Z5 K5_5 LMf5 LMo5
  have hLM := g.top hp hV5_8 (top8_spec hp) (top3_spec hp) 4096 65466 21822 hh3 K5_in c2 LMin LM
  --> hLM : Conv p (8 * 8192) 65466 21822 hh3 c2 LM
  clear g
  replace hLM := hLM.moments hH3 hc2 43644
  --> hLM : Rep p 43644 LM fun e => hk 21822 (hint 3) (cint 2 e)
  have g := leaf_spec hp (mid8_spec hp) 11264 4 Z0 K6_0 K6_e LKf0 LKo0
  --> g : Good p 11264 8 0 Z0 K6_0 LKf0 LKo0
  replace g := g.form 90112 LK
  --> g : GoodQ p 11264 8 0 Z0 K6_0 LKf0 LK
  replace g := g.up hp hZ0 2816 4 32 K6_1 LKf1
  --> g : GoodQ p 2816 32 (0 + 1) Z1 K6_1 LKf1 LK
  replace g := g.up hp hZ1 704 16 128 K6_2 LKf2
  --> g : GoodQ p 704 128 (0 + 1 + 1) Z2 K6_2 LKf2 LK
  replace g := g.up hp hZ2 176 64 512 K6_3 LKf3
  --> g : GoodQ p 176 512 (0 + 1 + 1 + 1) Z3 K6_3 LKf3 LK
  replace g := g.up hp hZ3 44 256 2048 K6_4 LKf4
  --> g : GoodQ p 44 2048 (0 + 1 + 1 + 1 + 1) Z4 K6_4 LKf4 LK
  replace g := g.up hp hZ4 11 1024 8192 K6_5 LKf5
  --> g : GoodQ p 11 8192 (0 + 1 + 1 + 1 + 1 + 1) Z5 K6_5 LKf5 LK
  have hLK := g.top hp hV5_11 (top11_spec hp) (top6_spec hp) 4096 43644 43644 kh3 K6_in LS LKin
  --> hLK : Quad p (11 * 8192) 43644 43644 kh3 LS LK
  clear g
  have hLG := lag_spec hp hF hS3 hd2 hc2 hLM hLK LC LG
  --> hLG : ∀ e < 2, IsResidue p (Xint e) (LG e)
  exact ⟨hLG 0 (by decide), hLG 1 (by decide), hres, coefs_spec hp hc2 CC⟩
end LL
end

noncomputable section
namespace LL
open Finset Real
open Numerics (ka kb nst sJ sC sT sL sM sB sE se qlen qex lit NP NB nd xx wb mv eps den crude cb nb vb ub rb fb denr denl amp1 amp2 eta sqr)

/-! ## From the residues to the bounds -/

-- The proofs below hold whatever these sizes are.
attribute [local irreducible] Numerics.ka Numerics.kb Numerics.nst Numerics.sJ Numerics.sC Numerics.sT Numerics.sL Numerics.sM Numerics.sB
  Numerics.sE Numerics.se Numerics.NP Numerics.NB Numerics.nd Numerics.E0 Numerics.DIGITS Numerics.size Numerics.sqr Numerics.run Numerics.digit

def mixZ (j : ℕ) : ℕ → ℕ → ℤ
  | _, 0 => if Numerics.sign j = 0 then 0 else -1
  | i, n+1 => mixZ j (i+1) n * Numerics.prime i + Numerics.digit i j

lemma mixed_eq {p} (hp : Modulus p) (j i n) : (Numerics.mixed p j i n : ZMod p) = mixZ j i n ∧ Numerics.mixed p j i n < p := by
  induction n generalizing i with
  --> ⊢ ↑(Numerics.mixed p j i 0) = ↑(mixZ j i 0) ∧ Numerics.mixed p j i 0 < p
  | zero => rw [Numerics.mixed, if_pos rfl, mixZ]; /-> ⊢ ↑(if Numerics.sign j = 0 then 0 else p - 1) = ↑(if Numerics.sign j = 0 then 0 else -1) ∧ (if Numerics.sign j = 0 then 0 else p - 1) < p -/ split_ifs <;> simp [hp.neg, hp.pos]
  | succ n ih =>
    --> ih : ∀ (i : ℕ), ↑(Numerics.mixed p j i n) = ↑(mixZ j i n) ∧ Numerics.mixed p j i n < p
    --> ⊢ ↑(Numerics.mixed p j i (n + 1)) = ↑(mixZ j i (n + 1)) ∧ Numerics.mixed p j i (n + 1) < p
    rw [Numerics.mixed, if_neg (Nat.add_one_ne_zero n), Nat.add_sub_cancel, mixZ]
    --> ⊢ ↑((Numerics.mixed p j (i + 1) n * Numerics.prime i + Numerics.digit i j) % p) = ↑(mixZ j (i + 1) n * ↑(Numerics.prime i) + ↑(Numerics.digit i j)) ∧ (Numerics.mixed p j (i + 1) n * Numerics.prime i + Numerics.digit i j) % p < p
    exact ⟨by casts; rw [(ih _).1]; push_cast; rfl, Nat.mod_lt _ hp.pos⟩

lemma mixZ_bound (j i n) (h : ∀ l < i + n, Numerics.digit l j < Numerics.prime l) :
    -∏ l ∈ range n, (Numerics.prime (i + l) : ℤ) ≤ mixZ j i n ∧ mixZ j i n + 1 ≤ ∏ l ∈ range n, (Numerics.prime (i + l) : ℤ) := by
  induction n generalizing i with
  --> h : ∀ l < i + 0, Numerics.digit l j < Numerics.prime l
  --> ⊢ -∏ l ∈ range 0, ↑(Numerics.prime (i + l)) ≤ mixZ j i 0 ∧ mixZ j i 0 + 1 ≤ ∏ l ∈ range 0, ↑(Numerics.prime (i + l))
  | zero => rw [mixZ]; /-> ⊢ (… ≤ if Numerics.sign j = 0 then 0 else -1) ∧ (if Numerics.sign j = 0 then 0 else -1) + 1 ≤ … -/ split_ifs <;> simp
  | succ n ih =>
    --> ih : ∀ (i : ℕ), (∀ l < i + n, Numerics.digit l j < Numerics.prime l) → -∏ l ∈ range n, ↑(Numerics.prime (i + l)) ≤ mixZ j i n ∧ mixZ j i n + 1 ≤ ∏ l ∈ range n, ↑(Numerics.prime (i + l))
    --> h : ∀ l < i + (n + 1), Numerics.digit l j < Numerics.prime l
    --> ⊢ -∏ l ∈ range (n + 1), ↑(Numerics.prime (i + l)) ≤ mixZ j i (n + 1) ∧ mixZ j i (n + 1) + 1 ≤ ∏ l ∈ range (n + 1), ↑(Numerics.prime (i + l))
    obtain ⟨h1, h2⟩ := ih (i+1) fun l hl => h l (by omega)
    --> h1 : -∏ l ∈ range n, ↑(Numerics.prime (i + 1 + l)) ≤ mixZ j (i + 1) n
    --> h2 : mixZ j (i + 1) n + 1 ≤ ∏ l ∈ range n, ↑(Numerics.prime (i + 1 + l))
    have h3 := h i (by omega)
    --> h3 : Numerics.digit i j < Numerics.prime i
    simp only [add_assoc i, add_comm 1] at h1 h2
    --> h1 : -∏ x ∈ range n, ↑(Numerics.prime (i + (x + 1))) ≤ mixZ j (i + 1) n
    --> h2 : mixZ j (i + 1) n + 1 ≤ ∏ x ∈ range n, ↑(Numerics.prime (i + (x + 1)))
    rw [mixZ, prod_range_succ', add_zero]
    --> ⊢ -((∏ k ∈ range n, ↑(Numerics.prime (i + (k + 1)))) * ↑(Numerics.prime i)) ≤ mixZ j (i + 1) n * ↑(Numerics.prime i) + ↑(Numerics.digit i j) ∧ mixZ j (i + 1) n * ↑(Numerics.prime i) + ↑(Numerics.digit i j) + 1 ≤ (∏ k ∈ range n, ↑(Numerics.prime (i + (k + 1)))) * ↑(Numerics.prime i)
    constructor <;> nlinarith

lemma four_nonneg (p a b c d) : 0 ≤ Numerics.four p a b c d := by rw [Numerics.four]; /-> ⊢ 0 ≤ ↑(a % p) + 4294967296 * (↑(b % p) + 4294967296 * (↑(c % p) + 4294967296 * ↑(d % p))) -/ positivity

lemma four_inj {p a b c d a' b' c' d'} (hp : Modulus p) (r : Numerics.four p a b c d = Numerics.four p a' b' c' d') :
    (a : ZMod p) = a' ∧ (b : ZMod p) = b' ∧ (c : ZMod p) = c' ∧ (d : ZMod p) = d' := by
  have inj : ∀ W, p ≤ W → ∀ x y u v : ℕ, x % p + W * u = y % p + W * v → (x : ZMod p) = y ∧ u = v := by
    intro W hW x y u v h
    --> W : ℕ;  hW : p ≤ W;  x y u v : ℕ;  h : x % p + W * u = y % p + W * v
    have h1 := (Nat.div_mod_unique (hp.pos.trans_le hW)).2 ⟨h, (Nat.mod_lt x hp.pos).trans_le hW⟩
    --> h1 : (y % p + W * v) / W = u ∧ (y % p + W * v) % W = x % p
    have h2 := (Nat.div_mod_unique (d := v) (hp.pos.trans_le hW)).2 ⟨rfl, (Nat.mod_lt y hp.pos).trans_le hW⟩
    --> h2 : (y % p + W * v) / W = v ∧ (y % p + W * v) % W = y % p
    exact ⟨(ZMod.natCast_eq_natCast_iff' _ _ _).2 (h1.2.symm.trans h2.2), h1.1.symm.trans h2.1⟩
  rw [Numerics.four, Numerics.four] at r
  --> r : ↑(a % p) + 4294967296 * (↑(b % p) + 4294967296 * (↑(c % p) + 4294967296 * ↑(d % p))) = ↑(a' % p) + 4294967296 * (↑(b' % p) + 4294967296 * (↑(c' % p) + 4294967296 * ↑(d' % p)))
  norm_cast at r
  --> r : a % p + 4294967296 * (b % p + 4294967296 * (c % p + 4294967296 * (d % p))) = a' % p + 4294967296 * (b' % p + 4294967296 * (c' % p + 4294967296 * (d' % p)))
  obtain ⟨e0, r⟩ := inj _ hp.le _ _ _ _ r
  --> e0 : ↑a = ↑a'
  --> r : b % p + 4294967296 * (c % p + 4294967296 * (d % p)) = b' % p + 4294967296 * (c' % p + 4294967296 * (d' % p))
  obtain ⟨e1, r⟩ := inj _ hp.le _ _ _ _ r
  --> e1 : ↑b = ↑b';  r : c % p + 4294967296 * (d % p) = c' % p + 4294967296 * (d' % p)
  obtain ⟨e2, r⟩ := inj _ hp.le _ _ _ _ r
  --> e2 : ↑c = ↑c';  r : d % p = d' % p
  exact ⟨e0, e1, e2, (ZMod.natCast_eq_natCast_iff' _ _ _).2 r⟩

/-- The Chinese remainder theorem. -/
theorem crt (F : Facts) (R : ∀ p g, Modulus p → RunSpec p (Numerics.run p g)) {j} (hj : j < 4) {B : ℝ} (hB : |(Xint j : ℝ)| ≤ B)
    (h : Numerics.size (nd j) + B < Numerics.size NP) : |(Xint j : ℝ)| ≤ Numerics.size (nd j) := by
  obtain ⟨f1, -, -, -, -, -, f0, -, -, f2, f3, -⟩ := F
  --> f1 : ∀ i < NP, Numerics.prime (i + 1) < Numerics.prime i ∧ kb < Numerics.prime i ∧ Numerics.prime i < 2147483648 ∧ ∀ d < 46340, Numerics.prime i % (d + 2) ≠ 0
  --> f0 : 0 < ka ∧ 0 < kb ∧ 0 < nst ∧ 2 ≤ sJ nst ∧ sJ nst ≤ sJ (nst + 1) ∧ Numerics.NL < 512 * NB ∧ Numerics.NL < 100000 ∧ 16 * sC (nst + 1) * (2 * sT (nst + 1) + 1) < 512 * NB ∧ sJ nst + sJ nst ≤ sL nst
  --> f2 : ∀ j < 4, ∀ i < nd j, Numerics.digit i j < Numerics.prime i
  --> f3 : ∀ i < NP, Numerics.result i = Numerics.four (Numerics.prime i) (Numerics.mixed (Numerics.prime i) 0 0 (nd 0)) (Numerics.mixed (Numerics.prime i) 1 0 (nd 1)) (Numerics.mixed (Numerics.prime i) 2 0 (nd 2)) (Numerics.mixed (Numerics.prime i) 3 0 (nd 3))
  have hP : ∀ i < NP, (Numerics.prime i).Prime := fun i hi => by
    --> i : ℕ;  hi : i < NP  ⊢ Nat.Prime (Numerics.prime i)
    obtain ⟨-, a, b, c⟩ := f1 i hi
    --> a : kb < Numerics.prime i;  b : Numerics.prime i < 2147483648
    --> c : ∀ d < 46340, Numerics.prime i % (d + 2) ≠ 0
    refine Nat.prime_def_le_sqrt.2 ⟨by omega, fun m m2 hm d => ?_⟩
    --> m : ℕ;  m2 : 2 ≤ m;  hm : m ≤ (Numerics.prime i).sqrt;  d : m ∣ Numerics.prime i  ⊢ False
    have : (Numerics.prime i).sqrt < 46341 := Nat.sqrt_lt.2 (b.trans (by norm_num))
    exact c (m - 2) (by omega) (by rw [Nat.sub_add_cancel m2]; /-> ⊢ Numerics.prime i % m = 0 -/ exact Nat.mod_eq_zero_of_dvd d)
  have anti : ∀ i k, i < k → k < NP → Numerics.prime k < Numerics.prime i := by
    intro i k hik
    --> i k : ℕ;  hik : i < k
    induction k, hik using Nat.le_induction with
    --> ⊢ i.succ < NP → Numerics.prime i.succ < Numerics.prime i
    | base => exact fun h => (f1 i (by omega)).1
    --> hmn✝ : i.succ ≤ k;  ih : k < NP → Numerics.prime k < Numerics.prime i
    --> ⊢ k + 1 < NP → Numerics.prime (k + 1) < Numerics.prime i
    | succ k _ ih => exact fun h => (f1 k (by omega)).1.trans (ih (by omega))
  have dv : ∏ i ∈ range NP, (Numerics.prime i : ℤ) ∣ Xint j - mixZ j 0 (nd j) := by
    refine prod_dvd_of_coprime (fun i hi k hk ne => ?_) fun i hi => ?_
    --> i : ℕ;  hi : i ∈ ↑(range NP);  k : ℕ;  hk : k ∈ ↑(range NP);  ne : i ≠ k
    --> ⊢ Function.onFun IsCoprime (fun i => ↑(Numerics.prime i)) i k
    · rw [mem_coe, mem_range] at hi hk
      --> hi : i < NP;  hk : k < NP
      refine Nat.isCoprime_iff_coprime.2 ((Nat.coprime_primes (hP i hi) (hP k hk)).2 ?_)
      --> ⊢ Numerics.prime i ≠ Numerics.prime k
      rcases lt_or_gt_of_ne ne with h | h
      --> h : i < k
      exacts [(anti _ _ h hk).ne', (anti _ _ h hi).ne]
    --> i : ℕ;  hi : i ∈ range NP
    rw [mem_range] at hi
    --> hi : i < NP
    obtain ⟨-, a, b, -⟩ := f1 i hi
    --> a : kb < Numerics.prime i;  b : Numerics.prime i < 2147483648
    have e := f3 i hi
    --> e : Numerics.result i = Numerics.four (Numerics.prime i) (Numerics.mixed (Numerics.prime i) 0 0 (nd 0)) (Numerics.mixed (Numerics.prime i) 1 0 (nd 1)) (Numerics.mixed (Numerics.prime i) 2 0 (nd 2)) (Numerics.mixed (Numerics.prime i) 3 0 (nd 3))
    have pp := hP i hi
    --> pp : Nat.Prime (Numerics.prime i)
    rw [Numerics.result] at e
    --> e : Numerics.run (Numerics.prime i) (Numerics.gens i) = …
    generalize Numerics.prime i = p at a b e pp
    --> p : ℕ;  a : kb < p;  b : p < 2147483648
    --> e : Numerics.run p (Numerics.gens i) = Numerics.four p (Numerics.mixed p 0 0 (nd 0)) (Numerics.mixed p 1 0 (nd 1)) (Numerics.mixed p 2 0 (nd 2)) (Numerics.mixed p 3 0 (nd 3))
    --> pp : Nat.Prime p  ⊢ ↑p ∣ Xint j - mixZ j 0 (nd j)
    have hp : Modulus p := ⟨pp.pos, b.le.trans (by norm_num), (ZMod.isUnit_iff_coprime _ _).2 (Nat.coprime_of_lt_prime f0.2.1.ne' a pp).symm⟩
    rw [← ZMod.intCast_eq_intCast_iff_dvd_sub, ← (mixed_eq hp _ _ _).1]
    --> ⊢ ↑(Numerics.mixed p j 0 (nd j)) = ↑(Xint j)
    rcases (R p (Numerics.gens i) hp).eq with r | ⟨x0, x1, x2, x3, r, r0, r1, r2, r3⟩
    --> r : Numerics.run p (Numerics.gens i) = -1
    · have : (0:ℝ) ≤ -1 := by rw [← r, e]; /-> ⊢ 0 ≤ Numerics.four p (Numerics.mixed p 0 0 (nd 0)) (Numerics.mixed p 1 0 (nd 1)) (Numerics.mixed p 2 0 (nd 2)) (Numerics.mixed p 3 0 (nd 3)) -/ exact four_nonneg _ _ _ _ _
      linarith
    --> x0 x1 x2 x3 : ℕ;  r : Numerics.run p (Numerics.gens i) = Numerics.four p x0 x1 x2 x3
    --> r0 : IsResidue p (Xint 0) x0;  r1 : IsResidue p (Xint 1) x1;  r2 : IsResidue p (Xint 2) x2
    --> r3 : IsResidue p (Xint 3) x3
    obtain ⟨e0, e1, e2, r⟩ := four_inj hp (e.symm.trans r)
    --> e0 : ↑(Numerics.mixed p 0 0 (nd 0)) = ↑x0;  e1 : ↑(Numerics.mixed p 1 0 (nd 1)) = ↑x1
    --> e2 : ↑(Numerics.mixed p 2 0 (nd 2)) = ↑x2;  r : ↑(Numerics.mixed p 3 0 (nd 3)) = ↑x3
    interval_cases j
    --> hj : 0 < 4;  hB : |↑(Xint 0)| ≤ B;  h : Numerics.size (nd 0) + B < Numerics.size NP
    --> ⊢ ↑(Numerics.mixed p 0 0 (nd 0)) = ↑(Xint 0)
    exacts [e0.trans r0.eq, e1.trans r1.eq, e2.trans r2.eq, r.trans r3.eq]
  have m1 : |(mixZ j 0 (nd j) : ℝ)| ≤ Numerics.size (nd j) := by
    have := mixZ_bound j 0 (nd j) fun l hl => f2 j hj l (by omega)
    --> this : -∏ l ∈ range (nd j), ↑(Numerics.prime (0 + l)) ≤ mixZ j 0 (nd j) ∧ mixZ j 0 (nd j) + 1 ≤ ∏ l ∈ range (nd j), ↑(Numerics.prime (0 + l))
    simp only [zero_add] at this
    --> this : -∏ x ∈ range (nd j), ↑(Numerics.prime x) ≤ mixZ j 0 (nd j) ∧ mixZ j 0 (nd j) + 1 ≤ ∏ x ∈ range (nd j), ↑(Numerics.prime x)
    rw [Numerics.size]; /-> ⊢ |↑(mixZ j 0 (nd j))| ≤ ∏ i ∈ range (nd j), ↑(Numerics.prime i) -/ exact_mod_cast abs_le.2 ⟨this.1, (Int.add_one_le_iff.1 this.2).le⟩
  have m2 : |(Xint j : ℝ) - mixZ j 0 (nd j)| < Numerics.size NP := by linarith [abs_sub (Xint j : ℝ) (mixZ j 0 (nd j))]
  rw [Numerics.size] at m2
  --> m2 : |↑(Xint j) - ↑(mixZ j 0 (nd j))| < ∏ i ∈ range NP, ↑(Numerics.prime i)
  rwa [sub_eq_zero.1 (Int.eq_zero_of_abs_lt_dvd dv (by exact_mod_cast m2))]

lemma mv_eq (n) : mv n 0 = mvp n xx ∧ mv n 1 = mvq n xx := by
  induction n with
  --> ⊢ mv 0 0 = mvp 0 xx ∧ mv 0 1 = mvq 0 xx
  | zero => constructor <;> rw [mv] <;> simp
  --> ih : mv n 0 = mvp n xx ∧ mv n 1 = mvq n xx
  --> ⊢ mv (n + 1) 0 = mvp (n + 1) xx ∧ mv (n + 1) 1 = mvq (n + 1) xx
  | succ n ih => constructor <;> rw [mv] <;> simp [ih.1, ih.2, mvq_succ, mvp_succ]; /-> ⊢ mvp n xx + (xx + 1) * mvq n xx = mvq n xx + (mvp n xx + xx * mvq n xx) -/ ring

def hR (s n : ℕ) : ℝ := hint s n / 2 ^ se s
def AR (s m n : ℕ) : ℝ := kmat ka kb (sJ s) m n / (kb ^ sJ s * mv (sJ s) 0)
def cR (e m : ℕ) : ℝ := cint nst e m / den nst

lemma hk_real (M s) (c : ℕ → ℤ) (d : ℝ) : hk M (hR s) (fun m => c m / d) = fun n => (hk M (hint s) c n : ℤ) / (d * 2 ^ se s) := by
  ext n; simp only [hk, hR]; push_cast; rw [sum_div]; /-> n : ℕ  ⊢ ∑ j ∈ range M, ↑(hint s (n + j)) / 2 ^ se s * (↑(c j) / d) = ∑ i ∈ range M, ↑(hint s (n + i)) * ↑(c i) / (d * 2 ^ se s) -/ exact sum_congr rfl fun _ _ => by ring

lemma mul_real (s) (c : ℕ → ℤ) (d : ℝ) : mul (sJ s) (AR s) (fun m => c m / (d * 2 ^ se s)) =
    fun n => (mul (sJ s) (kmat ka kb (sJ s)) c n : ℤ) / (d * sqr s) := by
  ext n; simp only [mul, AR, sqr]; push_cast; rw [sum_div]; /-> n : ℕ  ⊢ ∑ n_1 ∈ range (sJ s), ↑(kmat ka kb (sJ s) n n_1) / (↑kb ^ sJ s * mv (sJ s) 0) * (↑(c n_1) / (d * 2 ^ se s)) = ∑ i ∈ range (sJ s), ↑(kmat ka kb (sJ s) n i) * ↑(c i) / (d * (2 ^ se s * (↑kb ^ sJ s * mv (sJ s) 0))) -/ exact sum_congr rfl fun _ _ => by ring

lemma dot_real (M) (u v : ℕ → ℤ) (a b : ℝ) : dot M (fun m => u m / a) (fun m => v m / b) = (dot M u v : ℤ) / (a * b) := by
  simp only [dot]; push_cast; rw [sum_div]; /-> ⊢ ∑ x ∈ range M, ↑(u x) / a * (↑(v x) / b) = ∑ i ∈ range M, ↑(u i) * ↑(v i) / (a * b) -/ exact sum_congr rfl fun _ _ => by ring

lemma coefZ_bound (k) : |coefZ k| ≤ 2 ^ (qex k + 464 * qlen k) := by
  have h1 : ∀ (R : ℕ) (x : ℕ → ℕ), (∀ l, x l < R) → ∀ n, pre R x n < R ^ n ∧ ∑ g ∈ range n, x g * R ^ g < R ^ n := by
    intro R x h n
    --> R : ℕ;  x : ℕ → ℕ;  h : ∀ (l : ℕ), x l < R;  n : ℕ
    induction n with
    --> ⊢ pre R x 0 < R ^ 0 ∧ ∑ g ∈ range 0, x g * R ^ g < R ^ 0
    | zero => simp
    --> ih : pre R x n < R ^ n ∧ ∑ g ∈ range n, x g * R ^ g < R ^ n
    --> ⊢ pre R x (n + 1) < R ^ (n + 1) ∧ ∑ g ∈ range (n + 1), x g * R ^ g < R ^ (n + 1)
    | succ n ih => rw [pre_succ, sum_range_succ, pow_succ]; have := h n; /-> this : x n < R  ⊢ pre R x n * R + x n < R ^ n * R ∧ ∑ x_1 ∈ range n, x x_1 * R ^ x_1 + x n * R ^ n < R ^ n * R -/ constructor <;> nlinarith [ih.1, ih.2, Nat.mul_le_mul_right (R ^ n) (Nat.succ_le_of_lt this)]
  have h2 : mant k < ((2 ^ 58) ^ 8) ^ qlen k := by
    rw [mant]; /-> ⊢ ∑ g ∈ range (qlen k), pre (2 ^ 58) (fun l => Numerics.qw (Numerics.qoff k + 8 * g + l) % 288230376151711744) 8 * ((2 ^ 58) ^ 8) ^ g < ((2 ^ 58) ^ 8) ^ qlen k -/ exact (h1 _ _ (fun g => (h1 _ _ (fun l => (Nat.mod_lt _ (by norm_num)).trans_le (by norm_num)) 8).1) _).2
  rw [← pow_mul, ← pow_mul, show 58 * (8 * qlen k) = 464 * qlen k by ring] at h2
  --> h2 : mant k < 2 ^ (464 * qlen k)
  calc _ = 2 ^ qex k * (mant k : ℤ) := by rw [coefZ]; /-> ⊢ |↑(mant k) * 2 ^ qex k * if Numerics.qsg k = 0 then 1 else -1| = 2 ^ qex k * ↑(mant k) -/ split_ifs <;> simp [abs_mul, mul_comm]
    _ ≤ _ := by rw [pow_add]; gcongr; /-> ⊢ ↑(mant k) ≤ 2 ^ (464 * qlen k) -/ exact_mod_cast h2.le

theorem moments_close (F : Facts) (R : ∀ p g, Modulus p → RunSpec p (Numerics.run p g)) {β : ℝ} (S : Sea √xx β) {m : ℕ → ℝ}
    (l0 : IsLit 0 1) (l1 : IsLit 1 (β ^ 2)) (l2 : IsLit 2 (2 * √xx * β / π / 16777216)) (hw : |2 * √xx * β / π / 16777216| ≤ 1)
    (lm : ∀ e < 2, IsLit (3 + e) (m e) ∧ |m e| ≤ 1) : ∀ e < 2,
    |lagr √xx β e (ev (sJ nst) (cR 0)) (ev (sJ nst) (cR e)) - 16777216 * m e| +
      (∑ e ∈ range 2, av √xx β fun x => resid √xx β e (ev (sJ nst) (cR e)) x ^ 2) / slack √xx 1 ≤ 1 / 10 ^ Numerics.DIGITS := by
  obtain ⟨-, -, -, -, -, -, ⟨a0, b0, n0, j2, jj, -, -, gl, jl⟩, f1, f2, -, -, f3, f4, f5, f7, f6, -⟩ := id F
  --> a0 : 0 < ka;  b0 : 0 < kb;  n0 : 0 < nst;  j2 : 2 ≤ sJ nst;  jj : sJ nst ≤ sJ (nst + 1)
  --> gl : 16 * sC (nst + 1) * (2 * sT (nst + 1) + 1) < 512 * NB;  jl : sJ nst + sJ nst ≤ sL nst
  --> f1 : ∀ s < nst + 1, 0 < sC (s + 1) ∧ sC (s + 1) * (2 * sT (s + 1)) ≤ Numerics.NG ∧ sJ (s + 1) + sJ s ≤ sL (s + 1) ∧ sL (s + 1) ≤ 256 * Numerics.NU
  --> f2 : ∀ s < nst + 1, ∀ i < 2 * sM s, qex (sB s + i) + 464 * qlen (sB s + i) ≤ sE s
  --> f3 : Numerics.size (nd 3) + 2 * (↑(sJ nst) * (crude nst * crude nst)) < Numerics.size NP
  --> f4 : Numerics.size (nd 2) + denr * (2 * (↑(sJ nst) * (rb * (↑(sJ nst) * ((wb + eps (nst + 1)) * rb))))) < Numerics.size NP
  --> f5 : ∀ e < 2, Numerics.size (nd e) + denl * (2 * fb + ↑(sJ nst) * (fb * cb) + ↑(sJ (nst + 1)) * (fb * vb (nst + 1)) + 16777220) < Numerics.size NP
  --> f7 : ↑(sJ nst) * (amp1 (sJ nst) * (eps nst * nb)) ≤ 1 ∧ 2 * (wb * eta (sJ nst)) ≤ Numerics.room ∧ Numerics.rn ≤ wb
  --> f6 : ∀ e < 2, Numerics.size (nd e) / denl + Numerics.rounding + Numerics.residual / Numerics.room < 1 / 10 ^ Numerics.DIGITS
  have x0 : 0 < xx := Real.sqrt_pos.1 S.l0
  have K : ∀ s, KerApp (√xx ^ 2) (sJ s) (AR s) (eta (sJ s)) (amp1 (sJ s)) (amp2 (sJ s)) := fun s => by
    --> s : ℕ  ⊢ KerApp (√xx ^ 2) (sJ s) (AR s) (eta (sJ s)) (amp1 (sJ s)) (amp2 (sJ s))
    unfold AR eta amp1 amp2 Numerics.rate; rw [sq_sqrt x0.le, (mv_eq _).1]; /-> ⊢ KerApp xx (sJ s) (fun m n => ↑(kmat ka kb (sJ s) m n) / (↑kb ^ sJ s * mvp (sJ s) xx)) (4 * (↑(sJ s) + 1) ^ 2 / (xx * mvp (sJ s) xx)) (4 * (↑(sJ s) + 1) ^ 4 * max 3 ((2 + xx + √(xx * xx + 4 * xx)) / 2) ^ (sJ s + 1) / mvp (sJ s) xx) ((2 + max 4 xx) ^ sJ s / mvp (sJ s) xx) -/ exact kerApp a0 b0 rfl _
  have H : ∀ s < nst + 1, HilApp √xx β (sL (s+1)) (hR (s+1)) (eps (s+1)) := fun s hs n hn => by
    --> s : ℕ;  hs : s < nst + 1;  n : ℕ;  hn : n < sL (s + 1)
    --> ⊢ |hR (s + 1) n - mom (√xx) β (fun x => 1) n| ≤ eps (s + 1)
    have := hint_approx F (by rw [abs_pow, abs_of_nonneg S.b0]; exact pow_le_one₀ S.b0 S.b1) hw l0 l1 l2 hs hn
    --> this : |↑(hint (s + 1) n) / 2 ^ se (s + 1) - 16777216 * (2 * √xx * β / π / 16777216) * (β ^ 2) ^ n / (2 * ↑n + 1)| ≤ eps (s + 1)
    rwa [mul_div_cancel₀ _ (by norm_num), ← mom_one] at this
  have HD := (H nst (by omega)).mono (f1 nst (by omega)).2.2.1
  --> HD : HilApp (√xx) β (sJ (nst + 1) + sJ nst) (hR (nst + 1)) (eps (nst + 1))
  have HN := HD.mono (Nat.add_le_add_right jj _)
  --> HN : HilApp (√xx) β (sJ nst + sJ nst) (hR (nst + 1)) (eps (nst + 1))
  have HR : HilApp √xx β (sJ nst + sJ nst) (hR nst) (eps nst) := by
    have := H (nst - 1) (by omega)
    --> this : HilApp (√xx) β (sL (nst - 1 + 1)) (hR (nst - 1 + 1)) (eps (nst - 1 + 1))
    rw [Nat.sub_add_cancel n0] at this; /-> this : HilApp (√xx) β (sL nst) (hR nst) (eps nst) -/ exact this.mono jl
  have q0 : ∀ s, 0 < sqr s := fun s => by have := mvp_pos x0.le (sJ s); rw [sqr, (mv_eq _).1]; /-> s : ℕ;  this : 0 < mvp (sJ s) xx  ⊢ 0 < 2 ^ se s * (↑kb ^ sJ s * mvp (sJ s) xx) -/ positivity
  have q1 : ∀ s, (sqint s : ℝ) = sqr s := fun s => by rw [sqint, sqr, (mv_eq _).1, xx, ← sint_top b0]; push_cast; /-> s : ℕ  ⊢ 2 ^ se s * ↑(sint ka kb (sJ s) 0) = 2 ^ se s * ↑(sint ka kb (sJ s) 0) -/ rfl
  have d01 : ∀ s, 0 < den s ∧ (dint s : ℝ) = den s := by
    intro s
    --> s : ℕ
    induction s with
    --> ⊢ 0 < den 0 ∧ ↑(dint 0) = den 0
    | zero => rw [Numerics.den, dint]; /-> ⊢ (0 < if 0 = 0 then 2 ^ Numerics.E0 else den (0 - 1) * sqr 0) ∧ ↑(2 ^ Numerics.E0) = if 0 = 0 then 2 ^ Numerics.E0 else den (0 - 1) * sqr 0 -/ simp
    --> ih : 0 < den s ∧ ↑(dint s) = den s  ⊢ 0 < den (s + 1) ∧ ↑(dint (s + 1)) = den (s + 1)
    | succ s ih => rw [Numerics.den, dint]; /-> ⊢ (0 < if s + 1 = 0 then 2 ^ Numerics.E0 else den (s + 1 - 1) * sqr (s + 1)) ∧ ↑(dint s * sqint (s + 1)) = if s + 1 = 0 then 2 ^ Numerics.E0 else den (s + 1 - 1) * sqr (s + 1) -/ simp [ih.1, ih.2, q0, q1]
  obtain ⟨d0, d1⟩ := d01 nst
  --> d0 : 0 < den nst;  d1 : ↑(dint nst) = den nst
  have qR := q0 nst
  --> qR : 0 < sqr nst
  have qD := q0 (nst+1)
  --> qD : 0 < sqr (nst + 1)
  have hq : ∀ s < nst + 1, ∀ e < 2, ∀ m, |(qint s e m : ℝ)| ≤ 2 ^ sE s := by
    intro s hs e he m
    --> lm : ∀ e < 2, IsLit (3 + e) (m✝ e) ∧ |m✝ e| ≤ 1;  s : ℕ;  hs : s < nst + 1;  e : ℕ;  he : e < 2
    --> m : ℕ
    rw [qint]; split_ifs with h
    --> h : m < sM s  ⊢ |↑(coefZ (sB s + 2 * m + e))| ≤ 2 ^ sE s
    · rw [add_assoc]; /-> ⊢ |↑(coefZ (sB s + (2 * m + e)))| ≤ 2 ^ sE s -/ exact_mod_cast (coefZ_bound _).trans (pow_le_pow_right₀ one_le_two (f2 s hs (2 * m + e) (by omega)))
    --> h : ¬m < sM s  ⊢ |↑0| ≤ 2 ^ sE s
    · simp
  have hcr : ∀ s < nst + 1, ∀ e < 2, ∀ m < sJ s, |(cint s e m : ℝ)| ≤ crude s := by
    intro s hs e he
    --> s : ℕ;  hs : s < nst + 1;  e : ℕ;  he : e < 2
    induction s with
    --> hs : 0 < nst + 1  ⊢ ∀ m < sJ 0, |↑(cint 0 e m)| ≤ crude 0
    | zero => intro m _; rw [cint, crude]; /-> lm : ∀ e < 2, IsLit (3 + e) (m✝ e) ∧ |m✝ e| ≤ 1;  m : ℕ;  a✝ : m < sJ 0  ⊢ |↑(qint 0 e m)| ≤ (if 0 = 0 then 0 else sqr 0 * (wb * (amp1 (sJ 0) * (↑(sJ (0 - 1)) * crude (0 - 1))) + ↑(sJ 0) * (amp2 (sJ 0) * (eps 0 * (↑(sJ (0 - 1)) * crude (0 - 1)))))) + 2 ^ sE 0 -/ simpa using hq 0 hs e he m
    | succ s ih =>
      --> ih : s < nst + 1 → ∀ m < sJ s, |↑(cint s e m)| ≤ crude s;  hs : s + 1 < nst + 1
      --> ⊢ ∀ m < sJ (s + 1), |↑(cint (s + 1) e m)| ≤ crude (s + 1)
      intro m hm
      --> lm : ∀ e < 2, IsLit (3 + e) (m✝ e) ∧ |m✝ e| ≤ 1;  m : ℕ;  hm : m < sJ (s + 1)
      have := (K (s+1)).size S ((H s (by omega)).mono (f1 s (by omega)).2.2.1) (c := fun m => cint s e m / 1) (by simpa using ih (by omega)) m hm
      --> this : |mul (sJ (s + 1)) (AR (s + 1)) (hk (sJ s) (hR (s + 1)) fun m => ↑(cint s e m) / 1) m| ≤ 2 * √xx / π * (amp1 (sJ (s + 1)) * (↑(sJ s) * crude s)) + ↑(sJ (s + 1)) * (amp2 (sJ (s + 1)) * (eps (s + 1) * (↑(sJ s) * crude s)))
      rw [hk_real, mul_real] at this
      --> this : |(fun n => ↑(mul (sJ (s + 1)) (kmat ka kb (sJ (s + 1))) (hk (sJ s) (hint (s + 1)) (cint s e)) n) / (1 * sqr (s + 1))) m| ≤ …
      simp only [one_mul, abs_div, abs_of_pos (q0 _), div_le_iff₀' (q0 _)] at this
      --> this : |↑(mul (sJ (s + 1)) (kmat ka kb (sJ (s + 1))) … m)| ≤ sqr (s + 1) * (… + …)
      rw [cint, crude, if_neg (Nat.add_one_ne_zero s), Nat.add_sub_cancel, Int.cast_add]
      --> ⊢ |↑(mul (sJ (s + 1)) (kmat ka kb (sJ (s + 1))) (hk (sJ s) (hint (s + 1)) (cint s e)) m) + ↑(qint (s + 1) e m)| ≤ sqr (s + 1) * (wb * (amp1 (sJ (s + 1)) * (↑(sJ s) * crude s)) + ↑(sJ (s + 1)) * (amp2 (sJ (s + 1)) * (eps (s + 1) * (↑(sJ s) * crude s)))) + 2 ^ sE (s + 1)
      exact (abs_add_le _ _).trans (add_le_add this (hq _ hs e he m))
  have two : ∀ (f : ℕ → ℝ) (B : ℝ), (∀ e < 2, |f e| ≤ B) → |∑ e ∈ range 2, f e| ≤ 2 * B := fun f B h => by
    --> f : ℕ → ℝ;  B : ℝ;  h : ∀ e < 2, |f e| ≤ B  ⊢ |∑ e ∈ range 2, f e| ≤ 2 * B
    simp only [sum_range_succ, sum_range_zero, zero_add]; /-> ⊢ |f 0 + f 1| ≤ 2 * B -/ linarith [h 0 two_pos, h 1 one_lt_two, abs_add_le (f 0) (f 1)]
  -- The coefficients are small.
  have X3 : (Xint 3 : ℝ) = ∑ e ∈ range 2, ∑ m ∈ range (sJ nst), (cint nst e m : ℝ) * cint nst e m := by simp [Xint, dot]
  have hc : ∀ e < 2, ∀ m < sJ nst, |cR e m| ≤ cb := by
    intro e he m hm
    --> lm : ∀ e < 2, IsLit (3 + e) (m✝ e) ∧ |m✝ e| ≤ 1;  e : ℕ;  he : e < 2;  m : ℕ;  hm : m < sJ nst
    have := crt F R (j := 3) (by omega) (by rw [X3]; exact two _ _ fun e he => sum_bound (hcr nst (by omega) e he) (hcr nst (by omega) e he)) f3
    --> this : |↑(Xint 3)| ≤ Numerics.size (nd 3)
    rw [cR, cb, abs_div, abs_of_pos d0]
    --> ⊢ |↑(cint nst e m)| / den nst ≤ √(Numerics.size (nd 3)) / den nst
    refine div_le_div_of_nonneg_right (abs_le_sqrt (le_trans ?_ ((le_abs_self _).trans this))) d0.le
    --> ⊢ ↑(cint nst e m) ^ 2 ≤ ↑(Xint 3)
    rw [X3, ← sum_product', sq]
    --> ⊢ ↑(cint nst e m) * ↑(cint nst e m) ≤ ∑ x ∈ range 2 ×ˢ range (sJ nst), ↑(cint nst x.1 x.2) * ↑(cint nst x.1 x.2)
    exact single_le_sum (f := fun x : ℕ × ℕ => (cint nst x.1 x.2 : ℝ) * cint nst x.1 x.2) (fun _ _ => mul_self_nonneg _) (a := (e, m)) (by simp [hm]; /-> ⊢ e ≤ 1 -/ omega)
  -- The residuals are small.
  obtain ⟨r, hr⟩ : ∃ r : ℕ → ℕ → ℝ, ∀ e, r e = fun m => rint e m / (den nst * sqr nst) := ⟨_, fun _ => rfl⟩
  have r1 : ∀ e m, r e m = mul (sJ nst) (AR nst) (hk (sJ nst) (hR nst) (cR e)) m - cR e m + if m = e then 1 else 0 := fun e m => by
    --> lm : ∀ e < 2, IsLit (3 + e) (m✝ e) ∧ |m✝ e| ≤ 1;  e m : ℕ
    --> ⊢ r e m = mul (sJ nst) (AR nst) (hk (sJ nst) (hR nst) (cR e)) m - cR e m + if m = e then 1 else 0
    unfold cR; rw [hk_real, mul_real, hr]; simp only [rint]
    --> ⊢ ↑(mul (sJ nst) (kmat ka kb (sJ nst)) (hk (sJ nst) (hint nst) (cint nst e)) m - sqint nst * cint nst e m + if m = e then dint nst * sqint nst else 0) / (den nst * sqr nst) = ↑(mul (sJ nst) (kmat ka kb (sJ nst)) (hk (sJ nst) (hint nst) (cint nst e)) m) / (den nst * sqr nst) - ↑(cint nst e m) / den nst + if m = e then 1 else 0
    split_ifs <;> push_cast [d1, q1] <;> field_simp; /-> h✝ : ¬m = e  ⊢ … - sqr nst * ↑(cint nst e m) + 0 = ↑(mul (sJ nst) (kmat ka kb (sJ nst)) (hk (sJ nst) (hint nst) (cint nst e)) m) - sqr nst * ↑(cint nst e m) + sqr nst * 0 * den nst -/ ring
  have r2 : ∀ e < 2, ∀ m < sJ nst, |r e m| ≤ rb := fun e he m hm => by
    --> lm : ∀ e < 2, IsLit (3 + e) (m✝ e) ∧ |m✝ e| ≤ 1;  e : ℕ;  he : e < 2;  m : ℕ;  hm : m < sJ nst
    --> ⊢ |r e m| ≤ rb
    rw [r1, rb, vb, wb, nb]
    --> ⊢ |mul (sJ nst) (AR nst) (hk (sJ nst) (hR nst) (cR e)) m - cR e m + if m = e then 1 else 0| ≤ 2 * √xx / π * (amp1 (sJ nst) * (↑(sJ nst) * cb)) + ↑(sJ nst) * (amp2 (sJ nst) * (eps nst * (↑(sJ nst) * cb))) + cb + 1
    exact (abs_add_le _ _).trans (add_le_add ((abs_sub _ _).trans (add_le_add ((K nst).size S HR (hc e he) m hm) (hc e he m hm))) (by split_ifs <;> simp))
  have dr0 : 0 < denr := by rw [denr]; /-> ⊢ 0 < (den nst * sqr nst) ^ 2 * 2 ^ se (nst + 1) -/ exact mul_pos (pow_pos (mul_pos d0 qR) 2) (pow_pos two_pos _)
  have X2 : (Xint 2 : ℝ) / denr = ∑ e ∈ range 2, dot (sJ nst) (r e) (hk (sJ nst) (hR (nst+1)) (r e)) := by
    simp only [hr, hk_real, dot_real, Xint, lt_irrefl, if_false, if_true, Int.cast_sum, sum_div, denr]
    --> ⊢ ∑ i ∈ range 2, ↑(dot (sJ nst) (rint i) (hk (sJ nst) (hint (nst + 1)) (rint i))) / ((den nst * sqr nst) ^ 2 * 2 ^ se (nst + 1)) = ∑ x ∈ range 2, ↑(dot (sJ nst) (rint x) (hk (sJ nst) (hint (nst + 1)) (rint x))) / (den nst * sqr nst * (den nst * sqr nst * 2 ^ se (nst + 1)))
    exact sum_congr rfl fun _ _ => by ring
  have r3 : (Xint 2 : ℝ) / denr ≤ Numerics.size (nd 2) / denr := by
    refine div_le_div_of_nonneg_right ((le_abs_self _).trans (crt F R (by omega) ?_ f4)) dr0.le
    --> ⊢ |↑(Xint 2)| ≤ denr * (2 * (↑(sJ nst) * (rb * (↑(sJ nst) * ((wb + eps (nst + 1)) * rb)))))
    rw [← div_le_iff₀' dr0, ← abs_of_pos dr0, ← abs_div, X2]
    --> ⊢ |∑ e ∈ range 2, dot (sJ nst) (r e) (hk (sJ nst) (hR (nst + 1)) (r e))| ≤ 2 * …
    exact two _ _ fun e he => sum_bound (r2 e he) (HN.size S (r2 e he))
  have r5 : (av √xx β fun x => ev (sJ nst) (r 0) x ^ 2) + (av √xx β fun x => ev (sJ nst) (r 1) x ^ 2) ≤ Numerics.rn := by
    have := fun e (he : e < 2) => (abs_le.1 (HN.pair (r2 e he) (r2 e he))).1
    --> this : ∀ e < 2, -(↑(sJ nst) * (rb * (eps (nst + 1) * (↑(sJ nst) * rb)))) ≤ dot (sJ nst) (r e) (hk (sJ nst) (hR (nst + 1)) (r e)) - av (√xx) β fun x => ev (sJ nst) (r e) x * ev (sJ nst) (r e) x
    rw [X2] at r3
    --> r3 : ∑ e ∈ range 2, dot (sJ nst) (r e) (hk (sJ nst) (hR (nst + 1)) (r e)) ≤ Numerics.size (nd 2) / denr
    simp only [sum_range_succ, sum_range_zero, Numerics.rn, sq] at r3 ⊢
    --> r3 : 0 + dot (sJ nst) (r 0) (hk (sJ nst) (hR (nst + 1)) (r 0)) + dot (sJ nst) (r 1) (hk (sJ nst) (hR (nst + 1)) (r 1)) ≤ Numerics.size (nd 2) / denr
    --> ⊢ ((av (√xx) β fun x => ev (sJ nst) (r 0) x * ev (sJ nst) (r 0) x) + av (√xx) β fun x => ev (sJ nst) (r 1) x * ev (sJ nst) (r 1) x) ≤ Numerics.size (nd 2) / denr + 2 * (eps (nst + 1) * (↑(sJ nst) * rb * (↑(sJ nst) * rb)))
    linarith only [r3, this 0 two_pos, this 1 one_lt_two]
  have sl : slack √xx 1 = Numerics.room := by rw [slack, mul_one, Numerics.room]
  have mass : ∀ e < 2, (av √xx β fun x => |ev (sJ nst) (cR e) x|) ≤ Numerics.mass := fun e he => by
    --> e : ℕ;  he : e < 2  ⊢ (av (√xx) β fun x => |ev (sJ nst) (cR e) x|) ≤ Numerics.mass
    rw [← sl, wb, nb] at f7
    --> f7 : ↑(sJ nst) * (amp1 (sJ nst) * (eps nst * (↑(sJ nst) * cb))) ≤ 1 ∧ 2 * (2 * √xx / π * eta (sJ nst)) ≤ slack (√xx) 1 ∧ Numerics.rn ≤ 2 * √xx / π
    rw [Numerics.mass, ← sl, wb]
    --> ⊢ (av (√xx) β fun x => |ev (sJ nst) (cR e) x|) ≤ 8 * (2 * √xx / π) / slack (√xx) 1
    refine mass_bound S (he.trans_le j2) (r1 e) ((K nst).err S HR (hc e he) le_rfl) f7.1 f7.2.1 (le_trans (le_trans ?_ r5) f7.2.2)
    --> ⊢ (av (√xx) β fun x => ev (sJ nst) (r e) x ^ 2) ≤ (av (√xx) β fun x => ev (sJ nst) (r 0) x ^ 2) + av (√xx) β fun x => ev (sJ nst) (r 1) x ^ 2
    interval_cases e <;> linarith only [S.sq (ev (sJ nst) (r 0)), S.sq (ev (sJ nst) (r 1))]
  have r4 : (∑ e ∈ range 2, av √xx β fun x => resid √xx β e (ev (sJ nst) (cR e)) x ^ 2) ≤ Numerics.residual := by
    have := fun e (he : e < 2) => resid_error S (he.trans_le j2) (r1 e) ((K nst).err S HR (hc e he) (mass e he))
    --> this : ∀ e < 2, (av (√xx) β fun x => resid (√xx) β e (ev (sJ nst) (cR e)) x ^ 2) ≤ (2 * av (√xx) β fun x => ev (sJ nst) (r e) x ^ 2) + 2 * (2 * √xx / π * (eta (sJ nst) * Numerics.mass + ↑(sJ nst) * (amp1 (sJ nst) * (eps nst * (↑(sJ nst) * cb)))) ^ 2)
    simp only [sum_range_succ, sum_range_zero, Numerics.residual, ub, wb, nb]
    --> ⊢ ((0 + av (√xx) β fun x => resid (√xx) β 0 (ev (sJ nst) (cR 0)) x ^ 2) + av (√xx) β fun x => resid (√xx) β 1 (ev (sJ nst) (cR 1)) x ^ 2) ≤ 2 * Numerics.rn + 4 * (2 * √xx / π * (eta (sJ nst) * Numerics.mass + ↑(sJ nst) * (amp1 (sJ nst) * (eps nst * (↑(sJ nst) * cb)))) ^ 2)
    linarith only [r5, this 0 two_pos, this 1 one_lt_two]
  -- The functional has the claimed value.
  intro e he
  --> e : ℕ;  he : e < 2
  have dl0 : 0 < denl := by rw [denl]; /-> ⊢ 0 < den nst ^ 2 * sqr (nst + 1) * 2 ^ se (nst + 1) -/ exact mul_pos (mul_pos (pow_pos d0 2) qD) (pow_pos two_pos _)
  have v1 := (K (nst+1)).size S HD (hc 0 two_pos)
  --> v1 : ∀ m < sJ (nst + 1), |mul (sJ (nst + 1)) (AR (nst + 1)) (hk (sJ nst) (hR (nst + 1)) (cR 0)) m| ≤ 2 * √xx / π * (amp1 (sJ (nst + 1)) * (↑(sJ nst) * cb)) + ↑(sJ (nst + 1)) * (amp2 (sJ (nst + 1)) * (eps (nst + 1) * (↑(sJ nst) * cb)))
  have e1 := lagr_error S HD (hc 0 two_pos) (hc e he) v1 ((K (nst+1)).err S HD (hc 0 two_pos) (mass 0 two_pos)) (e := e) (by omega) jj (mass e he)
  have s0 := HD.size S (hc 0 two_pos)
  --> s0 : ∀ n < sJ (nst + 1), |hk (sJ nst) (hR (nst + 1)) (cR 0) n| ≤ ↑(sJ nst) * ((2 * √xx / π + eps (nst + 1)) * cb)
  have s1 := HD.size S (hc e he)
  --> s1 : ∀ n < sJ (nst + 1), |hk (sJ nst) (hR (nst + 1)) (cR e) n| ≤ ↑(sJ nst) * ((2 * √xx / π + eps (nst + 1)) * cb)
  have s2 : |dot _ _ _| ≤ _ := sum_bound (hc 0 two_pos) (HN.size S (hc e he))
  --> s2 : |dot (sJ nst) (cR 0) (hk (sJ nst) (hR (nst + 1)) (cR e))| ≤ ↑(sJ nst) * (cb * (↑(sJ nst) * ((2 * √xx / π + eps (nst + 1)) * cb)))
  have s3 : |dot _ _ _| ≤ _ := sum_bound v1 s1
  --> s3 : |dot (sJ (nst + 1)) (mul (sJ (nst + 1)) (AR (nst + 1)) (hk (sJ nst) (hR (nst + 1)) (cR 0))) (hk (sJ nst) (hR (nst + 1)) (cR e))| ≤ ↑(sJ (nst + 1)) * ((2 * √xx / π * (amp1 (sJ (nst + 1)) * (↑(sJ nst) * cb)) + ↑(sJ (nst + 1)) * (amp2 (sJ (nst + 1)) * (eps (nst + 1) * (↑(sJ nst) * cb)))) * (↑(sJ nst) * ((2 * √xx / π + eps (nst + 1)) * cb)))
  have s4 := (abs_add_le _ _).trans (add_le_add ((abs_sub _ _).trans (add_le_add ((abs_add_le _ _).trans (add_le_add (s0 e (by omega)) (s1 0 (by omega)))) s2)) s3)
  generalize hL : hk (sJ nst) (hR (nst+1)) (cR 0) e + _ - _ + _ = L at e1 s4
  --> L : ℝ
  --> hL : hk (sJ nst) (hR (nst + 1)) (cR 0) e + hk (sJ nst) (hR (nst + 1)) (cR e) 0 - dot (sJ nst) (cR 0) (hk (sJ nst) (hR (nst + 1)) (cR e)) + dot (sJ (nst + 1)) (mul (sJ (nst + 1)) (AR (nst + 1)) (hk (sJ nst) (hR (nst + 1)) (cR 0))) (hk (sJ nst) (hR (nst + 1)) (cR e)) = L
  --> e1 : |lagr (√xx) β e (ev (sJ nst) (cR 0)) (ev (sJ nst) (cR e)) - L| ≤ eps (nst + 1) * (↑(sJ nst) * cb) * (2 + ↑(sJ nst) * cb + ↑(sJ (nst + 1)) * (2 * √xx / π * (amp1 (sJ (nst + 1)) * (↑(sJ nst) * cb)) + ↑(sJ (nst + 1)) * (amp2 (sJ (nst + 1)) * (eps (nst + 1) * (↑(sJ nst) * cb))))) + (eta (sJ (nst + 1)) * Numerics.mass + ↑(sJ (nst + 1)) * (amp1 (sJ (nst + 1)) * (eps (nst + 1) * (↑(sJ nst) * cb)))) * Numerics.mass
  --> s4 : |L| ≤ ↑(sJ nst) * ((2 * √xx / π + eps (nst + 1)) * cb) + ↑(sJ nst) * ((2 * √xx / π + eps (nst + 1)) * cb) + ↑(sJ nst) * (cb * (↑(sJ nst) * ((2 * √xx / π + eps (nst + 1)) * cb))) + ↑(sJ (nst + 1)) * ((2 * √xx / π * (amp1 (sJ (nst + 1)) * (↑(sJ nst) * cb)) + ↑(sJ (nst + 1)) * (amp2 (sJ (nst + 1)) * (eps (nst + 1) * (↑(sJ nst) * cb)))) * (↑(sJ nst) * ((2 * √xx / π + eps (nst + 1)) * cb)))
  have XL : (Xint e : ℝ) / denl = L - gint e / 2 ^ se (nst+1) := by
    rw [← hL, Xint, if_pos he]; unfold cR
    simp only [hk_real, mul_real, dot_real, fint, denl]; push_cast [d1, q1]; field_simp; ring
  have g1 : |gint e / 2 ^ se (nst+1) - 16777216 * m e| ≤ 4 / 2 ^ se (nst+1) := by
    have := (lm e he).1.approx F (by omega) _ gl.le
    --> this : |pre 16777216 (fun l => ↑(lit (3 + e) l)) (16 * sC (nst + 1) * (2 * sT (nst + 1) + 1)) - m e * 16777216 ^ (16 * sC (nst + 1) * (2 * sT (nst + 1) + 1))| ≤ 4
    rw [← two_pow_se (f1 nst (by omega)).1] at this
    --> this : |… - m e * (2 ^ se (nst + 1) * 16777216)| ≤ 4
    rw [div_sub' (by positivity), abs_div, abs_pow, abs_two]
    --> ⊢ |↑(gint e) - 2 ^ se (nst + 1) * (16777216 * m e)| / 2 ^ se (nst + 1) ≤ 4 / 2 ^ se (nst + 1)
    refine div_le_div_of_nonneg_right (le_trans (le_of_eq ?_) this) (by positivity)
    --> ⊢ … = |pre 16777216 (fun l => ↑(lit (3 + e) l)) (16 * sC (nst + 1) * (2 * sT (nst + 1) + 1)) - m e * (2 ^ se (nst + 1) * 16777216)|
    rw [gint]; push_cast; congr 2; /-> ⊢ 2 ^ se (nst + 1) * (16777216 * m e) = m e * (2 ^ se (nst + 1) * 16777216) -/ ring
  have g2 : |gint e / (2:ℝ) ^ se (nst+1)| ≤ 16777220 := by
    have h1 := abs_le.1 (g1.trans (div_le_self (by norm_num) (one_le_pow₀ one_le_two)))
    --> h1 : -4 ≤ ↑(gint e) / 2 ^ se (nst + 1) - 16777216 * m e ∧ ↑(gint e) / 2 ^ se (nst + 1) - 16777216 * m e ≤ 4
    have h2 := abs_le.1 (lm e he).2
    --> h2 : -1 ≤ m e ∧ m e ≤ 1
    rw [abs_le]; /-> ⊢ -16777220 ≤ ↑(gint e) / 2 ^ se (nst + 1) ∧ ↑(gint e) / 2 ^ se (nst + 1) ≤ 16777220 -/ constructor <;> linarith only [h1.1, h1.2, h2.1, h2.2]
  have e2 : |L - gint e / 2 ^ se (nst+1)| ≤ Numerics.size (nd e) / denl := by
    rw [← XL, abs_div, abs_of_pos dl0]
    --> ⊢ |↑(Xint e)| / denl ≤ Numerics.size (nd e) / denl
    refine div_le_div_of_nonneg_right (crt F R (by omega) ?_ (f5 e he)) dl0.le
    --> ⊢ |↑(Xint e)| ≤ denl * (2 * fb + ↑(sJ nst) * (fb * cb) + ↑(sJ (nst + 1)) * (fb * vb (nst + 1)) + 16777220)
    rw [← div_le_iff₀' dl0, ← abs_of_pos dl0, ← abs_div, XL, fb, vb, wb, nb]
    --> ⊢ |L - ↑(gint e) / 2 ^ se (nst + 1)| ≤ 2 * (↑(sJ nst) * ((2 * √xx / π + eps (nst + 1)) * cb)) + ↑(sJ nst) * (↑(sJ nst) * ((2 * √xx / π + eps (nst + 1)) * cb) * cb) + ↑(sJ (nst + 1)) * (↑(sJ nst) * ((2 * √xx / π + eps (nst + 1)) * cb) * (2 * √xx / π * (amp1 (sJ (nst + 1)) * (↑(sJ nst) * cb)) + ↑(sJ (nst + 1)) * (amp2 (sJ (nst + 1)) * (eps (nst + 1) * (↑(sJ nst) * cb))))) + 16777220
    linarith only [s4, g2, abs_sub L (gint e / 2 ^ se (nst+1))]
  have e3 := f6 e he
  --> e3 : Numerics.size (nd e) / denl + Numerics.rounding + Numerics.residual / Numerics.room < 1 / 10 ^ Numerics.DIGITS
  have e4 := div_le_div_of_nonneg_right r4 (slack_pos (c := √xx) (B := 1)).le
  --> e4 : (∑ e ∈ range 2, av (√xx) β fun x => resid (√xx) β e (ev (sJ nst) (cR e)) x ^ 2) / slack (√xx) 1 ≤ Numerics.residual / slack (√xx) 1
  rw [Numerics.rounding, vb, ub, wb, nb] at e3
  rw [sl] at e4 ⊢
  --> e4 : … / Numerics.room ≤ Numerics.residual / Numerics.room
  --> ⊢ … + … / Numerics.room ≤ 1 / 10 ^ Numerics.DIGITS
  linarith only [e1, e2, e3, e4, g1, abs_sub_le L (gint e / 2 ^ se (nst+1)) (16777216 * m e),
    abs_sub_le (lagr √xx β e (ev (sJ nst) (cR 0)) (ev (sJ nst) (cR e))) L (16777216 * m e)]

def ulp : ℚ := 1 / (16777216 ^ (512 * NB) : ℕ)
def valQ (big : ℕ → ℕ) (k : ℕ) : ℚ := (pre (16777216 ^ 512) (fun g => big (NB * k + g)) NB : ℕ) * ulp

/-- The remaining conditions, which are on rational numbers. -/
def Check (c x u P E δ one t w m0 m1 lo hi : ℚ) : Prop :=
  0 < c ∧ one = 1 ∧ 0 ≤ t ∧ t ≤ 1 ∧ c * c * t ≤ 16 * x ∧ 0 ≤ w + 4 * u ∧ w + 4 * u ≤ 1 ∧ 0 < P - E ∧
  ((w - 4 * u) * 16777216 * (P + E)) ^ 2 ≤ 4 * x * t ∧ 4 * x * t ≤ ((w + 4 * u) * 16777216 * (P - E)) ^ 2 ∧ |m0| ≤ 1 ∧ |m1| ≤ 1 ∧
  lo < c ^ 3 / (2 * x ^ 2) * (16777216 * m1 - δ) - 16 * (|1 - c / (2 * x) * (16777216 * m0)| + c / (2 * x) * δ) ∧
  c ^ 3 / (2 * x ^ 2) * (16777216 * m1 + δ) + 16 * (|1 - c / (2 * x) * (16777216 * m0)| + c / (2 * x) * δ) < hi

instance {c x u P E δ one t w m0 m1 lo hi} : Decidable (Check c x u P E δ one t w m0 m1 lo hi) := by unfold Check; infer_instance

theorem conclusion (R : ∀ p g, Modulus p → RunSpec p (Numerics.run p g)) (big : ℕ → ℕ) (hbig : ∀ i, Numerics.big i = big i)
    (c : ℚ) (hc : coupling = c) (K K' n1 d1 n2 d2 : ℕ)
    (h : 0 < K ∧ 0 < K' ∧ Check c (ka / kb) ulp (piQ K K') (piE K K') (1 / (10 ^ Numerics.DIGITS : ℕ)) (valQ big 0) (valQ big 1) (valQ big 2)
      (valQ big 3) (valQ big 4) (n1 / (10 ^ d1 : ℕ)) (n2 / (10 ^ d2 : ℕ))) (F : Facts) :
    Claim (OfScientific.ofScientific n1 true d1) ∧ ¬Claim (OfScientific.ofScientific n2 true d2) := by
  obtain ⟨k1, k2, h⟩ := h
  --> k1 : 0 < K;  k2 : 0 < K'
  --> h : Check c (↑ka / ↑kb) ulp (piQ K K') (piE K K') (1 / ↑(10 ^ Numerics.DIGITS)) (valQ big 0) (valQ big 1) (valQ big 2) (valQ big 3) (valQ big 4) (↑n1 / ↑(10 ^ d1)) (↑n2 / ↑(10 ^ d2))
  have hπ := abs_le.1 (pi_err k1 k2)
  --> hπ : -↑(piE K K') ≤ π - ↑(piQ K K') ∧ π - ↑(piQ K K') ≤ ↑(piE K K')
  obtain ⟨-, -, f1, -, -, -, ⟨a0, b0, -⟩, -⟩ := id F
  --> f1 : ∀ k < 5, ∀ g < NB, ∑ l ∈ range 512, ↑(lit k (512 * g + l)) * 16777216 ^ (511 - l) = Numerics.big (NB * k + g)
  --> a0 : 0 < ka;  b0 : 0 < kb
  have u0 : (0:ℝ) ≤ ulp := by rw [ulp]; /-> ⊢ 0 ≤ ↑(1 / ↑(16777216 ^ (512 * NB))) -/ positivity
  have L : ∀ k < 5, ∀ v : ℝ, |valQ big k - v| ≤ 4 * ulp → IsLit k v := by
    intro k hk v hv
    --> k : ℕ;  hk : k < 5;  v : ℝ;  hv : |↑(valQ big k) - v| ≤ 4 * ↑ulp
    have : (valQ big k : ℝ) = pre 16777216 (fun l => (lit k l : ℝ)) (512 * NB) * ulp := by
      rw [valQ, Rat.cast_mul, Rat.cast_natCast, pre_cast, Nat.cast_pow, Nat.cast_ofNat, ← pre_chunk]
      --> ⊢ pre (16777216 ^ 512) (fun l => ↑(big (NB * k + l))) NB * ↑ulp = pre (16777216 ^ 512) (fun k_1 => pre 16777216 (fun l => ↑(lit k (512 * k_1 + l))) 512) NB * ↑ulp
      exact congrArg (· * _) (pre_congr _ fun g hg => by rw [← hbig, ← f1 k hk g hg, pre])
    rw [this, ulp] at hv; push_cast at hv
    --> hv : |pre 16777216 (fun l => ↑(lit k l)) (512 * NB) * (1 / 16777216 ^ (512 * NB)) - v| ≤ 4 * (1 / 16777216 ^ (512 * NB))
    rwa [mul_one_div, mul_one_div, div_sub' (by positivity), abs_div, abs_pow, Nat.abs_ofNat, div_le_div_iff_of_pos_right (by positivity), mul_comm _ v] at hv
  have sci : ∀ n d : ℕ, (OfScientific.ofScientific n true d : ℝ) = n / 10 ^ d := fun n d => by
    --> n d : ℕ  ⊢ OfScientific.ofScientific n true d = ↑n / 10 ^ d
    rw [NNRatCast.ofScientific_eq_ite]; /-> ⊢ ↑(if true = true then NNRat.divNat n (10 ^ d) else ↑(n * 10 ^ d)) = ↑n / 10 ^ d -/ simp
  simp only [Check, ← Rat.cast_le (K := ℝ), ← Rat.cast_lt (K := ℝ)] at h
  generalize valQ big = V at h L
  --> V : ℕ → ℚ;  L : ∀ k < 5, ∀ (v : ℝ), |↑(V k) - v| ≤ 4 * ↑ulp → IsLit k v
  generalize ulp = u at h L u0
  --> u : ℚ;  L : ∀ k < 5, ∀ (v : ℝ), |↑(V k) - v| ≤ 4 * ↑u → IsLit k v;  u0 : 0 ≤ ↑u
  generalize piQ K K' = P at h hπ
  --> P : ℚ;  hπ : -↑(piE K K') ≤ π - ↑P ∧ π - ↑P ≤ ↑(piE K K')
  generalize piE K K' = E at h hπ
  --> E : ℚ;  hπ : -↑E ≤ π - ↑P ∧ π - ↑P ≤ ↑E
  push_cast at h
  rw [← hc, ← xx] at h
  obtain ⟨c0, one, t0, t1, hB, w0, w1, p0, w2, w3, m0, m1, lo, hi⟩ := h
  --> c0 : 0 < coupling;  one : V 0 = 1;  t0 : 0 ≤ ↑(V 1);  t1 : ↑(V 1) ≤ 1
  --> hB : coupling * coupling * ↑(V 1) ≤ 16 * xx;  w0 : 0 ≤ ↑(V 2) + 4 * ↑u;  w1 : ↑(V 2) + 4 * ↑u ≤ 1
  --> p0 : 0 < ↑P - ↑E;  w2 : ((↑(V 2) - 4 * ↑u) * 16777216 * (↑P + ↑E)) ^ 2 ≤ 4 * xx * ↑(V 1)
  --> w3 : 4 * xx * ↑(V 1) ≤ ((↑(V 2) + 4 * ↑u) * 16777216 * (↑P - ↑E)) ^ 2;  m0 : |↑(V 3)| ≤ 1
  --> m1 : |↑(V 4)| ≤ 1
  --> lo : ↑n1 / 10 ^ d1 < coupling ^ 3 / (2 * xx ^ 2) * (16777216 * ↑(V 4) - 1 / 10 ^ Numerics.DIGITS) - 16 * (|1 - coupling / (2 * xx) * (16777216 * ↑(V 3))| + coupling / (2 * xx) * (1 / 10 ^ Numerics.DIGITS))
  --> hi : coupling ^ 3 / (2 * xx ^ 2) * (16777216 * ↑(V 4) + 1 / 10 ^ Numerics.DIGITS) + 16 * (|1 - coupling / (2 * xx) * (16777216 * ↑(V 3))| + coupling / (2 * xx) * (1 / 10 ^ Numerics.DIGITS)) < ↑n2 / 10 ^ d2
  have x0 : 0 < xx := by rw [xx]; /-> ⊢ 0 < ↑ka / ↑kb -/ positivity
  have S : Sea √xx √(V 1 : ℝ) := ⟨sqrt_pos.2 x0, sqrt_nonneg _, sqrt_le_one.2 t1⟩
  have ex := sq_sqrt x0.le
  --> ex : √xx ^ 2 = xx
  have et := sq_sqrt t0
  --> et : √↑(V 1) ^ 2 = ↑(V 1)
  have e2 : (2 * √xx * √(V 1 : ℝ)) ^ 2 = 4 * xx * V 1 := by rw [mul_pow, mul_pow, ex, et]; /-> ⊢ 2 ^ 2 * xx * ↑(V 1) = 4 * xx * ↑(V 1) -/ norm_num
  have w4 : 2 * √xx * √(V 1 : ℝ) / π / 16777216 ≤ V 2 + 4 * u := by
    rw [div_le_iff₀ (by norm_num), div_le_iff₀ pi_pos]
    --> ⊢ 2 * √xx * √↑(V 1) ≤ (↑(V 2) + 4 * ↑u) * 16777216 * π
    exact (le_of_sq_le_sq (e2 ▸ w3) (by positivity)).trans (by gcongr; /-> ⊢ ↑P - ↑E ≤ π -/ linarith only [hπ.1])
  have w5 : V 2 - 4 * u ≤ 2 * √xx * √(V 1 : ℝ) / π / 16777216 := by
    have hP : π ≤ P + E := by linarith only [hπ.2]
    rw [le_div_iff₀ (by norm_num)]
    --> ⊢ (↑(V 2) - 4 * ↑u) * 16777216 ≤ 2 * √xx * √↑(V 1) / π
    exact ((le_div_iff₀ (pi_pos.trans_le hP)).2 (le_of_sq_le_sq (e2 ▸ w2) (by positivity))).trans (by gcongr)
  have L' : ∀ k < 5, IsLit k (V k) := fun k hk => L k hk _ (by simpa using u0)
  have M := moments_close F R S (m := fun e => V (3 + e)) (by simpa [one] using L' 0 (by omega)) (by rw [et]; /-> ⊢ IsLit 1 ↑(V 1) -/ exact L' 1 (by omega))
    (L 2 (by omega) _ (by rw [abs_le]; constructor <;> linarith only [w4, w5])) (by rw [abs_of_nonneg (by positivity)]; /-> ⊢ 2 * √xx * √↑(V 1) / π / 16777216 ≤ 1 -/ exact w4.trans w1)
    fun e he => ⟨L' _ (by omega), by interval_cases e; /-> e : ℕ;  he : 0 < 2  ⊢ |↑(V (3 + 0))| ≤ 1 -/ exacts [m0, m1]⟩
  --> M : ∀ e < 2, |lagr (√xx) (√↑(V 1)) e (ev (sJ nst) (cR 0)) (ev (sJ nst) (cR e)) - 16777216 * ↑(V (3 + e))| + (∑ e ∈ range 2, av √xx √↑(V 1) fun x => resid (√xx) (√↑(V 1)) e (ev (sJ nst) (cR e)) x ^ 2) / slack (√xx) 1 ≤ 1 / 10 ^ Numerics.DIGITS
  refine S.claim c0 (le_of_sq_le_sq ?_ (by norm_num)) (f := fun e => ev (sJ nst) (cR e)) (fun e => ev_cont _ _) M ?_ ?_
  --> ⊢ (coupling / √xx * √↑(V 1)) ^ 2 ≤ 4 ^ 2
  · rw [mul_pow, div_pow, ex, et, div_mul_eq_mul_div, div_le_iff₀ x0]; /-> ⊢ coupling ^ 2 * ↑(V 1) ≤ 4 ^ 2 * xx -/ linarith only [hB]
  --> ⊢ OfScientific.ofScientific n1 true d1 < coupling ^ 3 / (2 * (√xx ^ 2) ^ 2) * (16777216 * ↑(V (3 + 1)) - 1 / 10 ^ Numerics.DIGITS) - 16 * (|1 - coupling / (2 * √xx ^ 2) * (16777216 * ↑(V (3 + 0)))| + coupling / (2 * √xx ^ 2) * (1 / 10 ^ Numerics.DIGITS))
  · rw [sci, ex]; /-> ⊢ ↑n1 / 10 ^ d1 < coupling ^ 3 / (2 * xx ^ 2) * … - 16 * (|1 - coupling / (2 * xx) * (16777216 * ↑(V (3 + 0)))| + coupling / (2 * xx) * (1 / 10 ^ Numerics.DIGITS)) -/ exact lo
  --> ⊢ coupling ^ 3 / (2 * (√xx ^ 2) ^ 2) * (16777216 * ↑(V (3 + 1)) + 1 / 10 ^ Numerics.DIGITS) + 16 * (|1 - coupling / (2 * √xx ^ 2) * (16777216 * ↑(V (3 + 0)))| + coupling / (2 * √xx ^ 2) * (1 / 10 ^ Numerics.DIGITS)) < OfScientific.ofScientific n2 true d2
  · rw [sci, ex]; /-> ⊢ coupling ^ 3 / (2 * xx ^ 2) * … + 16 * (|1 - coupling / (2 * xx) * (16777216 * ↑(V (3 + 0)))| + coupling / (2 * xx) * (1 / 10 ^ Numerics.DIGITS)) < ↑n2 / 10 ^ d2 -/ exact hi

end LL
end
def LL.bigN (i : ℕ) : ℕ := (if i < 20 then (if i < 10 then (if i < 5 then (if i < 2 then (if i < 1 then 113916522526304337084593857931593200… (a table of numbers)

set_option linter.unusedSimpArgs false in
lemma LL.big_eq (i : ℕ) : Numerics.big i = LL.bigN i := by
  simp only [Numerics.big, LL.bigN, Nat.cast_ite, Nat.cast_ofNat, Nat.cast_zero, Nat.cast_one]

theorem main : Facts → Claim (1.352091138587909281662484…(24911 characters)) ∧ ¬Claim (1.352091138587909281662484…(24911 characters)) :=
  LL.conclusion LL.run_spec LL.bigN LL.big_eq (3 / 1) (by norm_num [coupling]) 10587 3113
    _ _ _ _ (by decide +kernel)
```
